# The closest approach in NeC: bounds proved in Lean

## Problem

I want rigorous lower and upper bounds on the distance of closest approach, in bohr, when an atom of neon and one of carbon collide head-on and adiabatically, with 67 hartree in their centre-of-mass frame. That is the least distance at which the pair's ground-state energy is at most 67 hartree above the sum of the two neutral atoms' own. The Hamiltonian is the nonrelativistic Coulomb one, with point nuclei clamped at each geometry, and the energy includes their repulsion.

## Result

The exact value is between 0.3178 and 0.345700001. The bounds differ by 8.1% of the upper one.

## The claim in Lean 4

```lean
import Mathlib

open MeasureTheory

abbrev Space := EuclideanSpace ℝ (Fin 3)

/-- `N` quantum particles: their masses, their potential energy, and a condition on their wave function. -/
structure Particles (N : ℕ) where
  mass : Fin N → ℝ
  potential : (Fin N → Space) → ℝ
  Allowed : ((Fin N → Space) → ℝ) → Prop

def Particles.IsState {N : ℕ} (S : Particles N) (ψ : (Fin N → Space) → ℝ) : Prop :=
  ContDiff ℝ (⊤ : ℕ∞) ψ ∧ HasCompactSupport ψ ∧ S.Allowed ψ ∧ ∫ x, ψ x ^ 2 = 1

noncomputable def kinetic {N : ℕ} (mass : Fin N → ℝ) (ψ : (Fin N → Space) → ℝ)
    (x : Fin N → Space) : ℝ :=
  ∑ i, ∑ k, fderiv ℝ ψ x (Pi.single i (EuclideanSpace.single k 1)) ^ 2 / (2 * mass i)

noncomputable def Particles.energy {N : ℕ} (S : Particles N) (ψ : (Fin N → Space) → ℝ) : ℝ :=
  ∫ x, (kinetic S.mass ψ x + S.potential x * ψ x ^ 2)

noncomputable def Particles.groundEnergy {N : ℕ} (S : Particles N) : ℝ :=
  sInf (S.energy '' {ψ | S.IsState ψ})

/-- The Pauli principle for electrons, of which the first `up` have spin up and the rest spin down. -/
def Pauli {N : ℕ} (up : ℕ) (ψ : (Fin N → Space) → ℝ) : Prop :=
  ∀ i j : Fin N, i ≠ j → (i.val < up ↔ j.val < up) → ∀ x, ψ (x ∘ Equiv.swap i j) = -ψ x

/-- The Coulomb energy of electrons at `x`, among nuclei given as (charge, position). -/
noncomputable def coulomb {N : ℕ} (nuclei : List (ℝ × Space)) (x : Fin N → Space) : ℝ :=
  ∑ i, ((∑ j ∈ Finset.Iio i, 1 / ‖x i - x j‖) - (nuclei.map fun n => n.1 / ‖x i - n.2‖).sum)

/-- The Coulomb repulsion of the nuclei, with each pair counted once. -/
noncomputable def nuclearRepulsion : List (ℝ × Space) → ℝ
  | [] => 0
  | n :: rest => (rest.map fun m => n.1 * m.1 / ‖n.2 - m.2‖).sum + nuclearRepulsion rest

/-- `N` electrons, `up` of them with spin up, among fixed nuclei. -/
noncomputable def molecule (N up : ℕ) (nuclei : List (ℝ × Space)) : Particles N where
  mass _ := 1
  potential x := coulomb nuclei x + nuclearRepulsion nuclei
  Allowed := Pauli up

/-- The same particles, with a further condition on their wave function. -/
def Particles.restrict {N : ℕ} (S : Particles N) (P : ((Fin N → Space) → ℝ) → Prop) : Particles N :=
  { S with Allowed := fun ψ => S.Allowed ψ ∧ P ψ }

/-- The same particles, with `V` added to their potential energy. -/
def Particles.perturb {N : ℕ} (S : Particles N) (V : (Fin N → Space) → ℝ) : Particles N :=
  { S with potential := fun x => S.potential x + V x }

/-- The energy levels, by the min-max principle. They are counted from 0, with multiplicity. -/
noncomputable def Particles.level {N : ℕ} (S : Particles N) (k : ℕ) : ℝ :=
  sInf {E | ∃ ψ : Fin (k + 1) → (Fin N → Space) → ℝ, ∀ c : Fin (k + 1) → ℝ, ∑ a, c a ^ 2 = 1 →
    S.IsState (∑ a, c a • ψ a) ∧ S.energy (∑ a, c a • ψ a) ≤ E}

noncomputable def mean {N : ℕ} (f ψ : (Fin N → Space) → ℝ) : ℝ :=
  ∫ x, f x * ψ x ^ 2

/-- The value of `A` in the ground state, or its least value if there are several: the lower limit of
`A ψ` as the energy of `ψ` tends to the lowest. -/
noncomputable def Particles.groundValue {N : ℕ} (S : Particles N) (A : ((Fin N → Space) → ℝ) → ℝ) : ℝ :=
  sSup {a | ∃ ε > 0, ∀ ψ, S.IsState ψ → S.energy ψ ≤ S.groundEnergy + ε → a ≤ A ψ}

noncomputable def curve (t : ℝ) : ℝ :=
  (molecule 16 8 [(10, !₂[0, 0, 0]), (6, !₂[0, 0, t])]).groundEnergy

noncomputable def quantity : ℝ :=
  sInf {t | 0 < t ∧ curve t ≤
    (molecule 10 5 [(10, 0)]).groundEnergy + (molecule 6 3 [(6, 0)]).groundEnergy + 67}

def Claim (bound : ℝ) : Prop :=
  bound ≤ quantity
```

## Numerical facts

These assertions were checked in ball arithmetic. The proof assumes them, as the proposition `Facts` about exact real numbers, with their definitions in the namespace `Numerics`. A body of `...` stands for an array in the certificate.

```python
bits = 320
def dDM() -> Nat: ...
DM = dDM()
def dDX() -> Nat: ...
DX = dDX()
def dNC() -> Nat: ...
NC = dNC()
def dKP() -> Nat: ...
KP = dKP()
def dDV() -> Nat: ...
DV = dDV()
def row(i: Nat, j: Nat) -> Nat: ...
def rowm(i: Nat) -> Nat: ...
def rowi(i: Nat) -> Nat: ...
def cnorm(i: Nat, j: Nat) -> Real: ...
def tri(d: Nat) -> Nat:
    return d * (d + 1) // 2
def tet(d: Nat) -> Nat:
    return d * (d + 1) * (d + 2) // 6
@table(tri(DX))
def dg(r: Nat) -> Nat:
    return 0 if r == 0 else (dg(r - 1) + 1 if tri(dg(r - 1) + 1) <= r else dg(r - 1))
@table(tri(DX))
def bb(r: Nat) -> Nat:
    return r - tri(dg(r))
@table(tri(DX))
def cc(r: Nat) -> Nat:
    return dg(r) - bb(r)
def ix(b: Nat, c: Nat) -> Nat:
    return tri(b + c) + b
def ad(r: Nat, t: Nat) -> Nat:
    return ix(bb(r) + bb(t), cc(r) + cc(t))
def df(a: Nat, b: Nat) -> Nat:
    return (a - b) + (b - a)
@table(DX, DX)
def ch(n: Nat, k: Nat) -> Real:
    return choose(n, k)
@table(3 * DX + 4, 3 * DX + 4)
def wal(p: Nat, q: Nat) -> Real:
    return (pi / 2 if q == 0 else (1 if q == 1 else (real(q) - 1) / q * wal(p, q - 2))) if p == 0 else (1 / (real(q) + 1) if p == 1 else (real(p) - 1) / (real(p) + q) * wal(p - 2, q))
@table(4, DX, DX)
def JJ(e: Nat, i: Nat, j: Nat) -> Real:
    return (1 - (-1) ** (j + 1)) / (real(j) + 1) / pi * 2.0 ** (j + 1 + e) * sum(ch(i, l) * (-1) ** l * wal(2 * l + j + e, 2 * (i - l) + j + 2) for l in range(i + 1))
def Rho1(t: Nat) -> Real:
    return (1 if t == 0 else 0) - (1.0 if t == 3 else 0) - (1.0 if t == 5 else 0)
@table(DM, tri(2 * DM))
def Rho(j: Nat, t: Nat) -> Real:
    return (1 if t == 0 else 0) if j == 0 else sum((Rho1(r) * Rho(j - 1, ix(bb(t) - bb(r), cc(t) - cc(r))) if bb(r) <= bb(t) and cc(r) <= cc(t) and dg(t) < dg(r) + (2 * (j - 1) + 1) else 0) for r in range(tri(3)))
@table(tri(DX))
def M0(r: Nat) -> Real:
    return JJ(2, cc(r), bb(r)) * (-1) ** (cc(r) + bb(r))
@table(tri(DX))
def MO(r: Nat) -> Real:
    return JJ(3, cc(r), bb(r)) * (-1) ** (cc(r) + bb(r)) / sqrt(2)
def MW(r: Nat) -> Real:
    return M0(r) + M0(ad(r, 1))
def MV(r: Nat) -> Real:
    return MW(r) + MW(ad(r, 1))
def S0r(m: Nat, r: Nat) -> Real:
    return sum(Rho(m, t) * M0(ad(r, t)) for t in range(tri(2 * m + 1)))
@table(DM, tri(2 * DM))
def S0t(m: Nat, r: Nat) -> Real:
    return S0r(m, r) if dg(r) + 2 * m < 2 * DM else 0
def S0(m: Nat, r: Nat) -> Real:
    return S0t(m, r) if dg(r) + 2 * m < 2 * DM else S0r(m, r)
def SOr(m: Nat, r: Nat) -> Real:
    return sum(Rho(m, t) * MO(ad(r, t)) for t in range(tri(2 * m + 1)))
@table(DV, tri(2 * DM))
def SOt(m: Nat, r: Nat) -> Real:
    return SOr(m, r) if dg(r) + 2 * m < 2 * DM else 0
def SO(m: Nat, r: Nat) -> Real:
    return SOt(m, r) if dg(r) + 2 * m < 2 * DM else SOr(m, r)
def SWr(m: Nat, r: Nat) -> Real:
    return sum(Rho(m, t) * MW(ad(r, t)) for t in range(tri(2 * m + 1)))
@table(DV, tri(2 * DM))
def SWt(m: Nat, r: Nat) -> Real:
    return SWr(m, r) if dg(r) + 2 * m < 2 * DM else 0
def SW(m: Nat, r: Nat) -> Real:
    return SWt(m, r) if dg(r) + 2 * m < 2 * DM else SWr(m, r)
def SVr(m: Nat, r: Nat) -> Real:
    return sum(Rho(m, t) * MV(ad(r, t)) for t in range(tri(2 * m + 1)))
@table(DV, tri(2 * DM))
def SVt(m: Nat, r: Nat) -> Real:
    return SVr(m, r) if dg(r) + 2 * m < 2 * DM else 0
def SV(m: Nat, r: Nat) -> Real:
    return SVt(m, r) if dg(r) + 2 * m < 2 * DM else SVr(m, r)
@table(DM, 2 * DM + 3, DM)
def geg(n: Nat, u: Nat, i: Nat) -> Real:
    return (-1) ** i * prod(u / 2 + k for k in range(n - i)) * 2.0 ** (n - 2 * i) / (factorial(i) * factorial(n - 2 * i)) if 2 * i <= n else 0
@table(tri(DM))
def cw(i: Nat) -> Nat:
    return dg(i) // 2 + 1
@table(tri(DM))
def cn(i: Nat) -> Nat:
    return (bb(i) // 2 + 1) * cw(i)
@table(tri(DM), (DM // 2 + 1) * (DM // 2 + 1))
def ci(i: Nat, j: Nat) -> Nat:
    return ix(bb(i) - 2 * (j // cw(i)), cc(i) + 2 * (j // cw(i)) - 2 * (j % cw(i)))
def gyy(m: Nat, i: Nat, u: Nat, v: Nat) -> Real:
    return sum(ch(u, k) * (-1) ** (u - k) * geg(cc(i), 2 * (bb(i) + m + 1), v - k) for k in range(min(u, v) + 1))
def Ccr(m: Nat, i: Nat, j: Nat) -> Real:
    return cnorm(m, i) * geg(bb(i), 2 * m + 1, j // cw(i)) * gyy(m, i, j // cw(i), j % cw(i))
@table(tet(DM), (DM // 2 + 1) * (DM // 2 + 1))
def Cct(u: Nat, j: Nat) -> Real:
    return Ccr(rowm(u), rowi(u), j) if j < cn(rowi(u)) else 0
def Cc(m: Nat, i: Nat, j: Nat) -> Real:
    return Cct(row(m, i), j) if rowm(row(m, i)) == m and rowi(row(m, i)) == i and j < cn(i) else Ccr(m, i, j)
def Cf(m: Nat, i: Nat, t: Nat) -> Real:
    return Cc(m, i, (bb(i) - bb(t)) // 2 * cw(i) + (dg(i) - dg(t)) // 2) if bb(t) <= bb(i) and dg(t) <= dg(i) and (bb(i) + bb(t)) % 2 == 0 and (dg(i) + dg(t)) % 2 == 0 else 0
assert all(dg(ci(i, j)) <= dg(i) for i in range(tri(DM)) for j in range(cn(i)))
def CSr(m: Nat, i: Nat, j: Nat) -> Real:
    return sum(Cc(m, i, t) * S0(m, ad(ci(i, t), j)) for t in range(cn(i)))
@table(tet(DM), tri(DM))
def CSt(u: Nat, j: Nat) -> Real:
    return CSr(rowm(u), rowi(u), j) if j < tri(dg(rowi(u)) + 1) else 0
def CS(m: Nat, i: Nat, j: Nat) -> Real:
    return CSt(row(m, i), j) if rowm(row(m, i)) == m and rowi(row(m, i)) == i and j < tri(dg(i) + 1) else CSr(m, i, j)
def CG(m: Nat, i: Nat, j: Nat) -> Real:
    return sum(Cc(m, j, t) * CS(m, i, ci(j, t)) for t in range(cn(j)))
assert all(psd(tri(DM - m), lambda i, j: (1.0 if i == j else 0) - (2 * CG(m, i, j) if j < i else (CG(m, i, j) if j == i else 0))) for m in range(DM))
@table(DV, tri(DV), tri(DV))
def gk(j: Nat, u: Nat, t: Nat) -> Real:
    return sum((Rho(j, r) * (1.0 if ix(bb(t) - bb(r), cc(t) - cc(r)) == u else 0) if bb(r) <= bb(t) and cc(r) <= cc(t) and dg(t) < dg(r) + (dg(u) + 1) else 0) for r in range(tri(2 * j + 1)))
def wl(n: Nat) -> Real:
    return 2 * real(n) / NC
@table(NC, KP)
def yp(n: Nat, k: Nat) -> Real:
    return (wl(n) + 1 / NC - 1) ** k
@table(KP)
def hp(k: Nat) -> Real:
    return (1 / NC) ** k
@table(NC)
def wm(n: Nat) -> Real:
    return wl(n) + 1 / NC
@table(NC)
def xm(n: Nat) -> Real:
    return sqrt(wl(n + 1) * (2 - wl(n)))
def wzz(z: Real) -> Real:
    return 2 / (1 + z ** 2)
def bnd(c: Real, e: Real, d: Real) -> Real:
    return c ** 2 / max(c * d, 4 * e)
def plo(a: Real, r: Real, b: Real, s: Real) -> Real:
    return a * b - abs(a) * s - r * (abs(b) + s)
assert 0 < NC
def dD_m() -> Nat: ...
D_m = dD_m()
def dDE_m() -> Nat: ...
DE_m = dDE_m()
def dL_m() -> Nat: ...
L_m = dL_m()
def dnE_m() -> Nat: ...
nE_m = dnE_m()
def dnI_m() -> Nat: ...
nI_m = dnI_m()
def dnn_m() -> Nat: ...
nn_m = dnn_m()
def dK_m() -> Nat: ...
K_m = dK_m()
def dtau_m() -> Real: ...
tau_m = dtau_m()
def dnuu_m() -> Real: ...
nuu_m = dnuu_m()
def deps_m() -> Real: ...
eps_m = deps_m()
def dMM_m() -> Real: ...
MM_m = dMM_m()
def dlz_m() -> Real: ...
lz_m = dlz_m()
def q_m(i: Nat) -> Nat: ...
def sz_m(i: Nat) -> Nat: ...
def ea_m(i: Nat, j: Nat) -> Nat: ...
def ei_m(i: Nat, j: Nat) -> Nat: ...
def po_m(i: Nat, j: Nat) -> Nat: ...
def tz_m(i: Nat) -> Nat: ...
def ta_m(i: Nat, j: Nat) -> Nat: ...
def ti_m(i: Nat, j: Nat) -> Nat: ...
def tp_m(i: Nat, j: Nat) -> Nat: ...
def xo_m(i: Nat) -> Nat: ...
def sh_m(i: Nat) -> Real: ...
def th_m(i: Nat) -> Real: ...
def la_m(i: Nat) -> Real: ...
def pk_m(i: Nat) -> Real: ...
def pd_m(i: Nat, j: Nat) -> Real: ...
def fd_m(i: Nat, j: Nat) -> Real: ...
def hc_m(i: Nat) -> Real: ...
def Z_m(i: Nat, j: Nat, k: Nat) -> Real: ...
def xd_m(i: Nat, j: Nat) -> Real: ...
def oc_m(i: Nat) -> Real: ...
def pq_m(i: Nat, j: Nat, k: Nat) -> Real: ...
Ne_m = real(16)
def Zn_m(A: Nat) -> Real:
    return 10 if A == 0 else 6
def zn_m(A: Nat) -> Real:
    return -0.25 if A == 0 else -0.25 + 0.3178 * tau_m
@table(nE_m)
def am_m(a: Nat) -> Nat:
    return df(q_m(a), 20)
def dF_m(b: Nat) -> Nat:
    return L_m - df(b, 40)
assert nI_m <= nE_m and DE_m <= D_m and D_m <= DM and 0 < L_m and L_m <= 20 and L_m <= DE_m and 0 < K_m
assert all(am_m(a) < L_m and 0 <= oc_m(a) for a in range(nE_m))
assert all(am_m(i) <= 1 for i in range(nI_m))
@table(nE_m, tri(DE_m))
def P_m(a: Nat, t: Nat) -> Real:
    return sum(pd_m(a, i) * Cf(am_m(a), i, t) for i in range(tri(DE_m - am_m(a)))) if dg(t) + am_m(a) < DE_m else 0
@table(81, tri(L_m), tri(L_m))
def F_m(b: Nat, k: Nat, t: Nat) -> Real:
    return fd_m(df(b, 40), k) * Cf(df(b, 40), k, t) if k < tri(dF_m(b)) else 0
assert all(psd(tri(dF_m(b)), lambda r, t: sum(sum(sum(sum((pk_m(n) * ch(n, i) * ch(i, j) * ch(n - i, l) / 2.0 ** i * gk(min(j, i - j), ix(l, n - i - l), r) * gk(min(j, i - j), ix(l, n - i - l), t) if b == 40 + j - (i - j) else 0) for l in range(n - i + 1)) for j in range(i + 1)) for i in range(n + 1)) for n in range(L_m)) - sum(F_m(b, k, r) * F_m(b, k, t) for k in range(tri(dF_m(b))))) for b in range(81))
@table(tri(L_m))
def H_m(t: Nat) -> Real:
    return sum(hc_m(k) * F_m(40, k, t) for k in range(tri(dF_m(40))))
p1_m = sum(pk_m(n) for n in range(L_m))
def uk_m(p: Nat) -> Nat:
    return K_m if p < 2 else L_m
@table(L_m + 3, KP)
def uc_m(p: Nat, c: Nat) -> Real:
    return pq_m(p, c, 0) + pq_m(p, c, 1) if p < 2 else ((pk_m(c) if c < L_m else 0) if p == 2 else (H_m(ix(p - 3, c)) if p - 3 + c < L_m else 0))
@table(L_m + 3, KP, KP)
def ut_m(p: Nat, c: Nat, k: Nat) -> Real:
    return uc_m(p, c) * ch(c, k)
def ty_m(p: Nat, n: Nat, k: Nat) -> Real:
    return sum(ut_m(p, c, k) * yp(n, c - k) for c in range(uk_m(p)))
@table(L_m + 3, NC)
def cv_m(p: Nat, n: Nat) -> Real:
    return ty_m(p, n, 0)
@table(L_m + 3, NC)
def cr_m(p: Nat, n: Nat) -> Real:
    return sum(abs(ty_m(p, n, k + 1)) * hp(k + 1) for k in range(uk_m(p) - 1))
assert all((cv_m(2, n) + cr_m(2, n)) * sqrt(4 - 2 * wl(n)) <= 1 for n in range(NC))
@table(NC)
def hr_m(n: Nat) -> Real:
    return cr_m(3, n) + sum(xm(n) ** (b + 1) * (abs(cv_m(b + 1 + 3, n)) + cr_m(b + 1 + 3, n)) for b in range(L_m - 1))
@table(nn_m)
def Ax_m(A: Nat) -> Real:
    return wzz(zn_m(A)) * zn_m(A)
@table(nn_m)
def Ay_m(A: Nat) -> Real:
    return wzz(zn_m(A)) - 1
@table(nn_m)
def Zs_m(A: Nat) -> Real:
    return Zn_m(A) * sqrt(wzz(zn_m(A)))
def dl_m(A: Nat, n: Nat) -> Real:
    return sqrt(max(0, 2 - 2 * (abs(Ax_m(A)) * (abs(xm(n))) + Ay_m(A) * (wm(n) - 1) + abs(Ay_m(A)) * (1 / NC))))
@table(NC)
def ec_m(n: Nat) -> Real:
    return (sqrt(wl(n)) + sqrt(wl(n + 1))) / 2 - cv_m(0, n) * wm(n) ** 2
@table(NC)
def er_m(n: Nat) -> Real:
    return (sqrt(wl(n + 1)) - sqrt(wl(n))) / 2 + (abs(cv_m(0, n)) * (1 / NC * (2 * wm(n) + 1 / NC)) + cr_m(0, n) * (abs(wm(n) ** 2) + 1 / NC * (2 * wm(n) + 1 / NC)))
assert all(0 < wl(n) or 0 < dl_m(A, n) for n in range(NC) for A in range(nn_m))
def ep_m(n: Nat) -> Real:
    return max(ec_m(n) + er_m(n), 0.000000001)
assert all(0 <= plo(ec_m(n), er_m(n), cv_m(3, n), hr_m(n)) + nuu_m + plo(-p1_m / 2, 0, wm(n), 1 / NC) + plo(-cv_m(1, n), cr_m(1, n), wm(n) ** 2, 1 / NC * (2 * wm(n) + 1 / NC)) - sum(bnd(ep_m(n) * Zs_m(A), eps_m * wl(n) ** 2, dl_m(A, n)) for A in range(nn_m)) for n in range(NC))
assert all(0 <= plo(cv_m(0, n), cr_m(0, n), cv_m(3, n), hr_m(n)) + cv_m(1, n) - cr_m(1, n) + MM_m - sum(bnd(max(cv_m(0, n) + cr_m(0, n), 0.000000001) * Zs_m(A), th_m(A), dl_m(A, n)) for A in range(nn_m)) for n in range(NC))
ka_m = tau_m / 2 - sum(eps_m * (8 / wzz(zn_m(A))) for A in range(nn_m))
kb_m = ka_m - sum(th_m(A) * (8 / wzz(zn_m(A))) for A in range(nn_m))
assert 0 < eps_m and 0 < lz_m and 0 <= kb_m and sum(sh_m(A) for A in range(nn_m)) == 1 and MM_m + lz_m + sum(la_m(A) for A in range(nn_m)) <= kb_m * ((real(D_m) + 1) ** 2 - 1 / 4)
assert all(0 < th_m(A) and 0 < la_m(A) and 0 < Zs_m(A) for A in range(nn_m))
def Xx_m(u: Nat, a: Nat, i: Nat, b: Nat, j: Nat) -> Real:
    return xd_m(u, xo_m(q_m(a) + q_m(i)) + tri(max(po_m(a, i), po_m(b, j))) + min(po_m(a, i), po_m(b, j)))
def X_m(u: Nat, a: Nat, i: Nat, b: Nat, j: Nat) -> Real:
    return Xx_m(u, a, i, b, j) if q_m(a) + q_m(i) == q_m(b) + q_m(j) else 0
def GG_m(u: Nat, a: Nat, i: Nat, v: Nat, b: Nat, j: Nat) -> Real:
    return (Xx_m(u, a, i, b, j) if u == v else 0) - (2 if u == v else -2) * sum(Z_m(k, a, i) * Z_m(k, b, j) for k in range(tri(dF_m(q_m(a) + q_m(i)))))
assert all(psd(2 * sz_m(b), lambda r, t: GG_m(r % 2, ea_m(b, r // 2), ei_m(b, r // 2), t % 2, ea_m(b, t // 2), ei_m(b, t // 2))) for b in range(81))
assert all(psd(tz_m(b), lambda r, t: Xx_m(0, ta_m(b, r), ti_m(b, t), ta_m(b, t), ti_m(b, r)) + Xx_m(1, ta_m(b, r), ti_m(b, t), ta_m(b, t), ti_m(b, r))) for b in range(81))
assert all(po_m(a, i) < sz_m(q_m(a) + q_m(i)) and ea_m(q_m(a) + q_m(i), po_m(a, i)) == a and ei_m(q_m(a) + q_m(i), po_m(a, i)) == i and tp_m(a, i) < tz_m(q_m(a) + 40 - q_m(i)) and ta_m(q_m(a) + 40 - q_m(i), tp_m(a, i)) == a and ti_m(q_m(a) + 40 - q_m(i), tp_m(a, i)) == i for a in range(nE_m) for i in range(nI_m))
def PV_mr(a: Nat, r: Nat) -> Real:
    return sum(P_m(a, t) * SV(am_m(a), ad(r, t)) for t in range(tri(DE_m - am_m(a))))
@table(nE_m, tri(DE_m))
def PV_mt(a: Nat, r: Nat) -> Real:
    return PV_mr(a, r) if dg(r) + am_m(a) < DE_m else 0
def PV_m(a: Nat, r: Nat) -> Real:
    return PV_mt(a, r) if dg(r) + am_m(a) < DE_m else PV_mr(a, r)
def PL_mr(a: Nat, r: Nat) -> Real:
    return sum(P_m(a, t) * S0(am_m(a), ad(r, t)) for t in range(tri(DE_m - am_m(a))))
@table(nE_m, tri(D_m))
def PL_mt(a: Nat, r: Nat) -> Real:
    return PL_mr(a, r) if dg(r) + am_m(a) < D_m else 0
def PL_m(a: Nat, r: Nat) -> Real:
    return PL_mt(a, r) if dg(r) + am_m(a) < D_m else PL_mr(a, r)
@table(nE_m, nE_m)
def Sg_m(a: Nat, b: Nat) -> Real:
    return sum(P_m(b, r) * PV_m(a, r) for r in range(tri(DE_m - am_m(a)))) if q_m(a) == q_m(b) else 0
@table(nE_m, nE_m)
def Mb_m(a: Nat, b: Nat) -> Real:
    return sum(sum(Sg_m(i, j) * (2 * X_m(0, a, i, b, j) + X_m(1, a, i, b, j)) for j in range(nI_m)) for i in range(nI_m)) + (sum(sum(Sg_m(c, d) * X_m(1, c, a, d, b) for d in range(nE_m)) for c in range(nE_m)) if a < nI_m and b < nI_m else 0) - (oc_m(a) if a == b else 0)
@table(nE_m, nI_m, tri(L_m))
def gz_m(a: Nat, i: Nat, t: Nat) -> Real:
    return sum(Z_m(k, a, i) * F_m(q_m(a) + q_m(i), k, t) for k in range(tri(dF_m(q_m(a) + q_m(i)))))
def jz_m(a: Nat, b: Nat) -> Nat:
    return (df(q_m(a) + q_m(b), 40) + am_m(b) - am_m(a)) // 2
@table(nE_m, nI_m, tri(L_m + 2))
def g1_m(a: Nat, i: Nat, t: Nat) -> Real:
    return sum((gz_m(a, i, r) * Rho(jz_m(a, i), ix(bb(t) - bb(r), cc(t) - cc(r))) if bb(r) <= bb(t) and cc(r) <= cc(t) and dg(t) < dg(r) + (2 * jz_m(a, i) + 1) else 0) for r in range(tri(dF_m(q_m(a) + q_m(i)))))
@table(nE_m, nI_m, tri(2 * L_m))
def g2_m(a: Nat, i: Nat, t: Nat) -> Real:
    return sum((gz_m(a, i, r) * Rho(jz_m(i, a), ix(bb(t) - bb(r), cc(t) - cc(r))) if bb(r) <= bb(t) and cc(r) <= cc(t) and dg(t) < dg(r) + (2 * jz_m(i, a) + 1) else 0) for r in range(tri(dF_m(q_m(a) + q_m(i)))))
def ze_mr(a: Nat, t: Nat) -> Real:
    return 2 * sum(sum((g1_m(a, i, r) * P_m(i, ix(bb(t) - bb(r), cc(t) - cc(r))) if bb(r) <= bb(t) and cc(r) <= cc(t) and dg(t) < dg(r) + (DE_m - am_m(i)) else 0) for r in range(tri(dF_m(q_m(a) + q_m(i)) + 2 * jz_m(a, i)))) for i in range(nI_m)) - (2 * sum(sum((g2_m(b, a, r) * P_m(b, ix(bb(t) - bb(r), cc(t) - cc(r))) if bb(r) <= bb(t) and cc(r) <= cc(t) and dg(t) < dg(r) + (DE_m - am_m(b)) else 0) for r in range(tri(dF_m(q_m(b) + q_m(a)) + 2 * jz_m(a, b)))) for b in range(nE_m)) if a < nI_m else 0)
@table(nE_m, tri(DE_m + L_m))
def ze_mt(a: Nat, t: Nat) -> Real:
    return ze_mr(a, t) if dg(t) + am_m(a) < DE_m + L_m else 0
def ze_m(a: Nat, t: Nat) -> Real:
    return ze_mt(a, t) if dg(t) + am_m(a) < DE_m + L_m else ze_mr(a, t)
def zO_mr(a: Nat, r: Nat) -> Real:
    return sum(ze_m(a, t) * SO(am_m(a), ad(r, t)) for t in range(tri(DE_m + L_m - am_m(a))))
@table(nE_m, tri(D_m))
def zO_mt(a: Nat, r: Nat) -> Real:
    return zO_mr(a, r) if dg(r) + am_m(a) < D_m else 0
def zO_m(a: Nat, r: Nat) -> Real:
    return zO_mt(a, r) if dg(r) + am_m(a) < D_m else zO_mr(a, r)
def zW_mr(a: Nat, r: Nat) -> Real:
    return sum(ze_m(a, t) * SW(am_m(a), ad(r, t)) for t in range(tri(DE_m + L_m - am_m(a))))
@table(nE_m, tri(DE_m + L_m))
def zW_mt(a: Nat, r: Nat) -> Real:
    return zW_mr(a, r) if dg(r) + am_m(a) < DE_m + L_m else 0
def zW_m(a: Nat, r: Nat) -> Real:
    return zW_mt(a, r) if dg(r) + am_m(a) < DE_m + L_m else zW_mr(a, r)
def zC_mr(a: Nat, i: Nat) -> Real:
    return sum(Cc(am_m(a), i, t) * zO_m(a, ci(i, t)) for t in range(cn(i)))
@table(nE_m, tri(D_m))
def zC_mt(a: Nat, i: Nat) -> Real:
    return zC_mr(a, i) if dg(i) + am_m(a) < D_m else 0
def zC_m(a: Nat, i: Nat) -> Real:
    return zC_mt(a, i) if dg(i) + am_m(a) < D_m else zC_mr(a, i)
def Nm_m(m: Nat) -> Real:
    return 1 if m == 0 else 1 / 2
@table(nE_m, nE_m)
def Mc_m(a: Nat, b: Nat) -> Real:
    return Mb_m(a, b) + Nm_m(am_m(a)) * (sum(ze_m(b, r) * zW_m(a, r) for r in range(tri(DE_m + L_m - am_m(a)))) - sum(zC_m(a, i) * zC_m(b, i) for i in range(tri(D_m - am_m(a))))) / (4 * lz_m) if am_m(a) == am_m(b) else 0
def Yv_mr(a: Nat, r: Nat) -> Real:
    return Nm_m(am_m(a)) * (zO_m(a, r) + sum((Mc_m(a, b) * PL_m(b, r) if am_m(b) == am_m(a) else 0) for b in range(nE_m)))
@table(nE_m, tri(D_m))
def Yv_mt(a: Nat, r: Nat) -> Real:
    return Yv_mr(a, r) if dg(r) + am_m(a) < D_m else 0
def Yv_m(a: Nat, r: Nat) -> Real:
    return Yv_mt(a, r) if dg(r) + am_m(a) < D_m else Yv_mr(a, r)
@table(2, tri(K_m + L_m))
def fl_m(p: Nat, t: Nat) -> Real:
    return uc_m(p, cc(t)) if bb(t) == 0 and cc(t) < K_m else 0
@table(tri(K_m + L_m))
def Qp_m(t: Nat) -> Real:
    return sum((fl_m(0, r) * H_m(ix(bb(t) - bb(r), cc(t) - cc(r))) if bb(r) <= bb(t) and cc(r) <= cc(t) and dg(t) < dg(r) + (L_m) else 0) for r in range(tri(K_m))) + fl_m(1, t)
@table(nn_m, DX, DX)
def r1_m(A: Nat, b: Nat, i: Nat) -> Real:
    return ch(b, i) * Ax_m(A) ** i * Ay_m(A) ** (b - i)
@table(nn_m, DX, DX)
def r2_m(A: Nat, c: Nat, l: Nat) -> Real:
    return ch(c, l) * Ay_m(A) ** l * (-Ax_m(A)) ** (c - l)
@table(nn_m, 3, tri(2 * (D_m + K_m + L_m)))
def Bm_m(A: Nat, e: Nat, r: Nat) -> Real:
    return sum(sum(r1_m(A, bb(r), i) * r2_m(A, cc(r), l) * JJ(2 - e, i + l, bb(r) - i + (cc(r) - l)) for l in range(cc(r) + 1)) for i in range(bb(r) + 1))
@table(nn_m, 2, tri(2 * D_m + K_m + L_m))
def Um_m(A: Nat, e: Nat, r: Nat) -> Real:
    return sh_m(A) * sum(Qp_m(t) * Bm_m(A, e, ad(r, t)) for t in range(tri(K_m + L_m))) - Zs_m(A) * sum(fl_m(0, t) * Bm_m(A, e + 1, ad(r, t)) for t in range(tri(K_m)))
@table(nn_m, tri(2 * D_m))
def U2_m(A: Nat, r: Nat) -> Real:
    return sh_m(A) * sum(Qp_m(t) * Um_m(A, 0, ad(r, t)) for t in range(tri(K_m + L_m))) - Zs_m(A) * sum(fl_m(0, t) * Um_m(A, 1, ad(r, t)) for t in range(tri(K_m)))
def SU_mr(A: Nat, m: Nat, r: Nat) -> Real:
    return sum(Rho(m, t) * Um_m(A, 0, ad(r, t)) for t in range(tri(2 * m + 1)))
@table(nn_m, D_m, tri(2 * D_m))
def SU_mt(A: Nat, m: Nat, r: Nat) -> Real:
    return SU_mr(A, m, r) if dg(r) + 2 * m < 2 * D_m else 0
def SU_m(A: Nat, m: Nat, r: Nat) -> Real:
    return SU_mt(A, m, r) if dg(r) + 2 * m < 2 * D_m else SU_mr(A, m, r)
def ST_mr(A: Nat, m: Nat, r: Nat) -> Real:
    return sum(Rho(m, t) * U2_m(A, ad(r, t)) for t in range(tri(2 * m + 1)))
@table(nn_m, D_m, tri(2 * D_m))
def ST_mt(A: Nat, m: Nat, r: Nat) -> Real:
    return ST_mr(A, m, r) if dg(r) + 2 * m < 2 * D_m else 0
def ST_m(A: Nat, m: Nat, r: Nat) -> Real:
    return ST_mt(A, m, r) if dg(r) + 2 * m < 2 * D_m else ST_mr(A, m, r)
def CU_mr(A: Nat, m: Nat, i: Nat, j: Nat) -> Real:
    return sum(Cc(m, j, t) * SU_m(A, m, ad(ci(j, t), i)) for t in range(cn(j)))
@table(nn_m, tet(D_m), tri(D_m))
def CU_mt(A: Nat, u: Nat, j: Nat) -> Real:
    return CU_mr(A, rowm(u), rowi(u), j) if dg(j) + rowm(u) < D_m else 0
def CU_m(A: Nat, m: Nat, i: Nat, j: Nat) -> Real:
    return CU_mt(A, row(m, i), j) if rowm(row(m, i)) == m and rowi(row(m, i)) == i and dg(j) + m < D_m else CU_mr(A, m, i, j)
def Gr_m(A: Nat, m: Nat, r: Nat, t: Nat) -> Real:
    return sum(CU_m(A, m, r, j) * CU_m(A, m, t, j) for j in range(tri(D_m - m)))
def Lm_m(m: Nat, r: Nat, t: Nat) -> Real:
    return ((real(m + bb(t) + cc(t)) + 1) ** 2 - 1 / 4) * S0(m, ad(r, t)) - bb(t) * (real(bb(t)) - 1) * S0(m, ad(r, ix(bb(t) - 2, cc(t)))) - cc(t) * (real(cc(t)) - 1) * S0(m, ad(r, ix(bb(t), cc(t) - 2)))
def Big_m(m: Nat, r: Nat, t: Nat) -> Real:
    return ka_m * Lm_m(m, r, t) + sum(SU_m(A, m, ad(r, t)) - (ST_m(A, m, ad(r, t)) - (2 * Gr_m(A, m, r, t) if t < r else (Gr_m(A, m, r, t) if t == r else 0))) / la_m(A) for A in range(nn_m)) - (sum((PL_m(a, r) * Yv_m(a, t) if am_m(a) == m else 0) for a in range(nE_m)) if m < L_m else 0)
assert all(psd(tri(D_m - m), lambda r, t: Big_m(m, r, t)) for m in range(D_m))
En_m = -Ne_m * nuu_m - sum(hc_m(k) ** 2 for k in range(tri(dF_m(40)))) / 2 - 2 * sum(oc_m(a) * Sg_m(a, a) for a in range(nE_m))
def dD_n() -> Nat: ...
D_n = dD_n()
def dDE_n() -> Nat: ...
DE_n = dDE_n()
def dL_n() -> Nat: ...
L_n = dL_n()
def dnE_n() -> Nat: ...
nE_n = dnE_n()
def dnI_n() -> Nat: ...
nI_n = dnI_n()
def dnn_n() -> Nat: ...
nn_n = dnn_n()
def dK_n() -> Nat: ...
K_n = dK_n()
def dtau_n() -> Real: ...
tau_n = dtau_n()
def dnuu_n() -> Real: ...
nuu_n = dnuu_n()
def deps_n() -> Real: ...
eps_n = deps_n()
def dMM_n() -> Real: ...
MM_n = dMM_n()
def dlz_n() -> Real: ...
lz_n = dlz_n()
def q_n(i: Nat) -> Nat: ...
def sz_n(i: Nat) -> Nat: ...
def ea_n(i: Nat, j: Nat) -> Nat: ...
def ei_n(i: Nat, j: Nat) -> Nat: ...
def po_n(i: Nat, j: Nat) -> Nat: ...
def tz_n(i: Nat) -> Nat: ...
def ta_n(i: Nat, j: Nat) -> Nat: ...
def ti_n(i: Nat, j: Nat) -> Nat: ...
def tp_n(i: Nat, j: Nat) -> Nat: ...
def xo_n(i: Nat) -> Nat: ...
def sh_n(i: Nat) -> Real: ...
def th_n(i: Nat) -> Real: ...
def la_n(i: Nat) -> Real: ...
def pk_n(i: Nat) -> Real: ...
def pd_n(i: Nat, j: Nat) -> Real: ...
def fd_n(i: Nat, j: Nat) -> Real: ...
def hc_n(i: Nat) -> Real: ...
def Z_n(i: Nat, j: Nat, k: Nat) -> Real: ...
def xd_n(i: Nat, j: Nat) -> Real: ...
def oc_n(i: Nat) -> Real: ...
def pq_n(i: Nat, j: Nat, k: Nat) -> Real: ...
Ne_n = real(10)
def Zn_n(A: Nat) -> Real:
    return 10
def zn_n(A: Nat) -> Real:
    return 0
@table(nE_n)
def am_n(a: Nat) -> Nat:
    return df(q_n(a), 20)
def dF_n(b: Nat) -> Nat:
    return L_n - df(b, 40)
assert nI_n <= nE_n and DE_n <= D_n and D_n <= DM and 0 < L_n and L_n <= 20 and L_n <= DE_n and 0 < K_n
assert all(am_n(a) < L_n and 0 <= oc_n(a) for a in range(nE_n))
assert all(am_n(i) <= 1 for i in range(nI_n))
@table(nE_n, tri(DE_n))
def P_n(a: Nat, t: Nat) -> Real:
    return sum(pd_n(a, i) * Cf(am_n(a), i, t) for i in range(tri(DE_n - am_n(a)))) if dg(t) + am_n(a) < DE_n else 0
@table(81, tri(L_n), tri(L_n))
def F_n(b: Nat, k: Nat, t: Nat) -> Real:
    return fd_n(df(b, 40), k) * Cf(df(b, 40), k, t) if k < tri(dF_n(b)) else 0
assert all(psd(tri(dF_n(b)), lambda r, t: sum(sum(sum(sum((pk_n(n) * ch(n, i) * ch(i, j) * ch(n - i, l) / 2.0 ** i * gk(min(j, i - j), ix(l, n - i - l), r) * gk(min(j, i - j), ix(l, n - i - l), t) if b == 40 + j - (i - j) else 0) for l in range(n - i + 1)) for j in range(i + 1)) for i in range(n + 1)) for n in range(L_n)) - sum(F_n(b, k, r) * F_n(b, k, t) for k in range(tri(dF_n(b))))) for b in range(81))
@table(tri(L_n))
def H_n(t: Nat) -> Real:
    return sum(hc_n(k) * F_n(40, k, t) for k in range(tri(dF_n(40))))
p1_n = sum(pk_n(n) for n in range(L_n))
def uk_n(p: Nat) -> Nat:
    return K_n if p < 2 else L_n
@table(L_n + 3, KP)
def uc_n(p: Nat, c: Nat) -> Real:
    return pq_n(p, c, 0) + pq_n(p, c, 1) if p < 2 else ((pk_n(c) if c < L_n else 0) if p == 2 else (H_n(ix(p - 3, c)) if p - 3 + c < L_n else 0))
@table(L_n + 3, KP, KP)
def ut_n(p: Nat, c: Nat, k: Nat) -> Real:
    return uc_n(p, c) * ch(c, k)
def ty_n(p: Nat, n: Nat, k: Nat) -> Real:
    return sum(ut_n(p, c, k) * yp(n, c - k) for c in range(uk_n(p)))
@table(L_n + 3, NC)
def cv_n(p: Nat, n: Nat) -> Real:
    return ty_n(p, n, 0)
@table(L_n + 3, NC)
def cr_n(p: Nat, n: Nat) -> Real:
    return sum(abs(ty_n(p, n, k + 1)) * hp(k + 1) for k in range(uk_n(p) - 1))
assert all((cv_n(2, n) + cr_n(2, n)) * sqrt(4 - 2 * wl(n)) <= 1 for n in range(NC))
@table(NC)
def hr_n(n: Nat) -> Real:
    return cr_n(3, n) + sum(xm(n) ** (b + 1) * (abs(cv_n(b + 1 + 3, n)) + cr_n(b + 1 + 3, n)) for b in range(L_n - 1))
@table(nn_n)
def Ax_n(A: Nat) -> Real:
    return wzz(zn_n(A)) * zn_n(A)
@table(nn_n)
def Ay_n(A: Nat) -> Real:
    return wzz(zn_n(A)) - 1
@table(nn_n)
def Zs_n(A: Nat) -> Real:
    return Zn_n(A) * sqrt(wzz(zn_n(A)))
def dl_n(A: Nat, n: Nat) -> Real:
    return sqrt(max(0, 2 - 2 * (abs(Ax_n(A)) * (abs(xm(n))) + Ay_n(A) * (wm(n) - 1) + abs(Ay_n(A)) * (1 / NC))))
@table(NC)
def ec_n(n: Nat) -> Real:
    return (sqrt(wl(n)) + sqrt(wl(n + 1))) / 2 - cv_n(0, n) * wm(n) ** 2
@table(NC)
def er_n(n: Nat) -> Real:
    return (sqrt(wl(n + 1)) - sqrt(wl(n))) / 2 + (abs(cv_n(0, n)) * (1 / NC * (2 * wm(n) + 1 / NC)) + cr_n(0, n) * (abs(wm(n) ** 2) + 1 / NC * (2 * wm(n) + 1 / NC)))
assert all(0 < wl(n) or 0 < dl_n(A, n) for n in range(NC) for A in range(nn_n))
def ep_n(n: Nat) -> Real:
    return max(ec_n(n) + er_n(n), 0.000000001)
assert all(0 <= plo(ec_n(n), er_n(n), cv_n(3, n), hr_n(n)) + nuu_n + plo(-p1_n / 2, 0, wm(n), 1 / NC) + plo(-cv_n(1, n), cr_n(1, n), wm(n) ** 2, 1 / NC * (2 * wm(n) + 1 / NC)) - sum(bnd(ep_n(n) * Zs_n(A), eps_n * wl(n) ** 2, dl_n(A, n)) for A in range(nn_n)) for n in range(NC))
assert all(0 <= plo(cv_n(0, n), cr_n(0, n), cv_n(3, n), hr_n(n)) + cv_n(1, n) - cr_n(1, n) + MM_n - sum(bnd(max(cv_n(0, n) + cr_n(0, n), 0.000000001) * Zs_n(A), th_n(A), dl_n(A, n)) for A in range(nn_n)) for n in range(NC))
ka_n = tau_n / 2 - sum(eps_n * (8 / wzz(zn_n(A))) for A in range(nn_n))
kb_n = ka_n - sum(th_n(A) * (8 / wzz(zn_n(A))) for A in range(nn_n))
assert 0 < eps_n and 0 < lz_n and 0 <= kb_n and sum(sh_n(A) for A in range(nn_n)) == 1 and MM_n + lz_n + sum(la_n(A) for A in range(nn_n)) <= kb_n * ((real(D_n) + 1) ** 2 - 1 / 4)
assert all(0 < th_n(A) and 0 < la_n(A) and 0 < Zs_n(A) for A in range(nn_n))
def Xx_n(u: Nat, a: Nat, i: Nat, b: Nat, j: Nat) -> Real:
    return xd_n(u, xo_n(q_n(a) + q_n(i)) + tri(max(po_n(a, i), po_n(b, j))) + min(po_n(a, i), po_n(b, j)))
def X_n(u: Nat, a: Nat, i: Nat, b: Nat, j: Nat) -> Real:
    return Xx_n(u, a, i, b, j) if q_n(a) + q_n(i) == q_n(b) + q_n(j) else 0
def GG_n(u: Nat, a: Nat, i: Nat, v: Nat, b: Nat, j: Nat) -> Real:
    return (Xx_n(u, a, i, b, j) if u == v else 0) - (2 if u == v else -2) * sum(Z_n(k, a, i) * Z_n(k, b, j) for k in range(tri(dF_n(q_n(a) + q_n(i)))))
assert all(psd(2 * sz_n(b), lambda r, t: GG_n(r % 2, ea_n(b, r // 2), ei_n(b, r // 2), t % 2, ea_n(b, t // 2), ei_n(b, t // 2))) for b in range(81))
assert all(psd(tz_n(b), lambda r, t: Xx_n(0, ta_n(b, r), ti_n(b, t), ta_n(b, t), ti_n(b, r)) + Xx_n(1, ta_n(b, r), ti_n(b, t), ta_n(b, t), ti_n(b, r))) for b in range(81))
assert all(po_n(a, i) < sz_n(q_n(a) + q_n(i)) and ea_n(q_n(a) + q_n(i), po_n(a, i)) == a and ei_n(q_n(a) + q_n(i), po_n(a, i)) == i and tp_n(a, i) < tz_n(q_n(a) + 40 - q_n(i)) and ta_n(q_n(a) + 40 - q_n(i), tp_n(a, i)) == a and ti_n(q_n(a) + 40 - q_n(i), tp_n(a, i)) == i for a in range(nE_n) for i in range(nI_n))
def PV_nr(a: Nat, r: Nat) -> Real:
    return sum(P_n(a, t) * SV(am_n(a), ad(r, t)) for t in range(tri(DE_n - am_n(a))))
@table(nE_n, tri(DE_n))
def PV_nt(a: Nat, r: Nat) -> Real:
    return PV_nr(a, r) if dg(r) + am_n(a) < DE_n else 0
def PV_n(a: Nat, r: Nat) -> Real:
    return PV_nt(a, r) if dg(r) + am_n(a) < DE_n else PV_nr(a, r)
def PL_nr(a: Nat, r: Nat) -> Real:
    return sum(P_n(a, t) * S0(am_n(a), ad(r, t)) for t in range(tri(DE_n - am_n(a))))
@table(nE_n, tri(D_n))
def PL_nt(a: Nat, r: Nat) -> Real:
    return PL_nr(a, r) if dg(r) + am_n(a) < D_n else 0
def PL_n(a: Nat, r: Nat) -> Real:
    return PL_nt(a, r) if dg(r) + am_n(a) < D_n else PL_nr(a, r)
@table(nE_n, nE_n)
def Sg_n(a: Nat, b: Nat) -> Real:
    return sum(P_n(b, r) * PV_n(a, r) for r in range(tri(DE_n - am_n(a)))) if q_n(a) == q_n(b) else 0
@table(nE_n, nE_n)
def Mb_n(a: Nat, b: Nat) -> Real:
    return sum(sum(Sg_n(i, j) * (2 * X_n(0, a, i, b, j) + X_n(1, a, i, b, j)) for j in range(nI_n)) for i in range(nI_n)) + (sum(sum(Sg_n(c, d) * X_n(1, c, a, d, b) for d in range(nE_n)) for c in range(nE_n)) if a < nI_n and b < nI_n else 0) - (oc_n(a) if a == b else 0)
@table(nE_n, nI_n, tri(L_n))
def gz_n(a: Nat, i: Nat, t: Nat) -> Real:
    return sum(Z_n(k, a, i) * F_n(q_n(a) + q_n(i), k, t) for k in range(tri(dF_n(q_n(a) + q_n(i)))))
def jz_n(a: Nat, b: Nat) -> Nat:
    return (df(q_n(a) + q_n(b), 40) + am_n(b) - am_n(a)) // 2
@table(nE_n, nI_n, tri(L_n + 2))
def g1_n(a: Nat, i: Nat, t: Nat) -> Real:
    return sum((gz_n(a, i, r) * Rho(jz_n(a, i), ix(bb(t) - bb(r), cc(t) - cc(r))) if bb(r) <= bb(t) and cc(r) <= cc(t) and dg(t) < dg(r) + (2 * jz_n(a, i) + 1) else 0) for r in range(tri(dF_n(q_n(a) + q_n(i)))))
@table(nE_n, nI_n, tri(2 * L_n))
def g2_n(a: Nat, i: Nat, t: Nat) -> Real:
    return sum((gz_n(a, i, r) * Rho(jz_n(i, a), ix(bb(t) - bb(r), cc(t) - cc(r))) if bb(r) <= bb(t) and cc(r) <= cc(t) and dg(t) < dg(r) + (2 * jz_n(i, a) + 1) else 0) for r in range(tri(dF_n(q_n(a) + q_n(i)))))
def ze_nr(a: Nat, t: Nat) -> Real:
    return 2 * sum(sum((g1_n(a, i, r) * P_n(i, ix(bb(t) - bb(r), cc(t) - cc(r))) if bb(r) <= bb(t) and cc(r) <= cc(t) and dg(t) < dg(r) + (DE_n - am_n(i)) else 0) for r in range(tri(dF_n(q_n(a) + q_n(i)) + 2 * jz_n(a, i)))) for i in range(nI_n)) - (2 * sum(sum((g2_n(b, a, r) * P_n(b, ix(bb(t) - bb(r), cc(t) - cc(r))) if bb(r) <= bb(t) and cc(r) <= cc(t) and dg(t) < dg(r) + (DE_n - am_n(b)) else 0) for r in range(tri(dF_n(q_n(b) + q_n(a)) + 2 * jz_n(a, b)))) for b in range(nE_n)) if a < nI_n else 0)
@table(nE_n, tri(DE_n + L_n))
def ze_nt(a: Nat, t: Nat) -> Real:
    return ze_nr(a, t) if dg(t) + am_n(a) < DE_n + L_n else 0
def ze_n(a: Nat, t: Nat) -> Real:
    return ze_nt(a, t) if dg(t) + am_n(a) < DE_n + L_n else ze_nr(a, t)
def zO_nr(a: Nat, r: Nat) -> Real:
    return sum(ze_n(a, t) * SO(am_n(a), ad(r, t)) for t in range(tri(DE_n + L_n - am_n(a))))
@table(nE_n, tri(D_n))
def zO_nt(a: Nat, r: Nat) -> Real:
    return zO_nr(a, r) if dg(r) + am_n(a) < D_n else 0
def zO_n(a: Nat, r: Nat) -> Real:
    return zO_nt(a, r) if dg(r) + am_n(a) < D_n else zO_nr(a, r)
def zW_nr(a: Nat, r: Nat) -> Real:
    return sum(ze_n(a, t) * SW(am_n(a), ad(r, t)) for t in range(tri(DE_n + L_n - am_n(a))))
@table(nE_n, tri(DE_n + L_n))
def zW_nt(a: Nat, r: Nat) -> Real:
    return zW_nr(a, r) if dg(r) + am_n(a) < DE_n + L_n else 0
def zW_n(a: Nat, r: Nat) -> Real:
    return zW_nt(a, r) if dg(r) + am_n(a) < DE_n + L_n else zW_nr(a, r)
def zC_nr(a: Nat, i: Nat) -> Real:
    return sum(Cc(am_n(a), i, t) * zO_n(a, ci(i, t)) for t in range(cn(i)))
@table(nE_n, tri(D_n))
def zC_nt(a: Nat, i: Nat) -> Real:
    return zC_nr(a, i) if dg(i) + am_n(a) < D_n else 0
def zC_n(a: Nat, i: Nat) -> Real:
    return zC_nt(a, i) if dg(i) + am_n(a) < D_n else zC_nr(a, i)
def Nm_n(m: Nat) -> Real:
    return 1 if m == 0 else 1 / 2
@table(nE_n, nE_n)
def Mc_n(a: Nat, b: Nat) -> Real:
    return Mb_n(a, b) + Nm_n(am_n(a)) * (sum(ze_n(b, r) * zW_n(a, r) for r in range(tri(DE_n + L_n - am_n(a)))) - sum(zC_n(a, i) * zC_n(b, i) for i in range(tri(D_n - am_n(a))))) / (4 * lz_n) if am_n(a) == am_n(b) else 0
def Yv_nr(a: Nat, r: Nat) -> Real:
    return Nm_n(am_n(a)) * (zO_n(a, r) + sum((Mc_n(a, b) * PL_n(b, r) if am_n(b) == am_n(a) else 0) for b in range(nE_n)))
@table(nE_n, tri(D_n))
def Yv_nt(a: Nat, r: Nat) -> Real:
    return Yv_nr(a, r) if dg(r) + am_n(a) < D_n else 0
def Yv_n(a: Nat, r: Nat) -> Real:
    return Yv_nt(a, r) if dg(r) + am_n(a) < D_n else Yv_nr(a, r)
@table(2, tri(K_n + L_n))
def fl_n(p: Nat, t: Nat) -> Real:
    return uc_n(p, cc(t)) if bb(t) == 0 and cc(t) < K_n else 0
@table(tri(K_n + L_n))
def Qp_n(t: Nat) -> Real:
    return sum((fl_n(0, r) * H_n(ix(bb(t) - bb(r), cc(t) - cc(r))) if bb(r) <= bb(t) and cc(r) <= cc(t) and dg(t) < dg(r) + (L_n) else 0) for r in range(tri(K_n))) + fl_n(1, t)
@table(nn_n, DX, DX)
def r1_n(A: Nat, b: Nat, i: Nat) -> Real:
    return ch(b, i) * Ax_n(A) ** i * Ay_n(A) ** (b - i)
@table(nn_n, DX, DX)
def r2_n(A: Nat, c: Nat, l: Nat) -> Real:
    return ch(c, l) * Ay_n(A) ** l * (-Ax_n(A)) ** (c - l)
@table(nn_n, 3, tri(2 * (D_n + K_n + L_n)))
def Bm_n(A: Nat, e: Nat, r: Nat) -> Real:
    return sum(sum(r1_n(A, bb(r), i) * r2_n(A, cc(r), l) * JJ(2 - e, i + l, bb(r) - i + (cc(r) - l)) for l in range(cc(r) + 1)) for i in range(bb(r) + 1))
@table(nn_n, 2, tri(2 * D_n + K_n + L_n))
def Um_n(A: Nat, e: Nat, r: Nat) -> Real:
    return sh_n(A) * sum(Qp_n(t) * Bm_n(A, e, ad(r, t)) for t in range(tri(K_n + L_n))) - Zs_n(A) * sum(fl_n(0, t) * Bm_n(A, e + 1, ad(r, t)) for t in range(tri(K_n)))
@table(nn_n, tri(2 * D_n))
def U2_n(A: Nat, r: Nat) -> Real:
    return sh_n(A) * sum(Qp_n(t) * Um_n(A, 0, ad(r, t)) for t in range(tri(K_n + L_n))) - Zs_n(A) * sum(fl_n(0, t) * Um_n(A, 1, ad(r, t)) for t in range(tri(K_n)))
def SU_nr(A: Nat, m: Nat, r: Nat) -> Real:
    return sum(Rho(m, t) * Um_n(A, 0, ad(r, t)) for t in range(tri(2 * m + 1)))
@table(nn_n, D_n, tri(2 * D_n))
def SU_nt(A: Nat, m: Nat, r: Nat) -> Real:
    return SU_nr(A, m, r) if dg(r) + 2 * m < 2 * D_n else 0
def SU_n(A: Nat, m: Nat, r: Nat) -> Real:
    return SU_nt(A, m, r) if dg(r) + 2 * m < 2 * D_n else SU_nr(A, m, r)
def ST_nr(A: Nat, m: Nat, r: Nat) -> Real:
    return sum(Rho(m, t) * U2_n(A, ad(r, t)) for t in range(tri(2 * m + 1)))
@table(nn_n, D_n, tri(2 * D_n))
def ST_nt(A: Nat, m: Nat, r: Nat) -> Real:
    return ST_nr(A, m, r) if dg(r) + 2 * m < 2 * D_n else 0
def ST_n(A: Nat, m: Nat, r: Nat) -> Real:
    return ST_nt(A, m, r) if dg(r) + 2 * m < 2 * D_n else ST_nr(A, m, r)
def CU_nr(A: Nat, m: Nat, i: Nat, j: Nat) -> Real:
    return sum(Cc(m, j, t) * SU_n(A, m, ad(ci(j, t), i)) for t in range(cn(j)))
@table(nn_n, tet(D_n), tri(D_n))
def CU_nt(A: Nat, u: Nat, j: Nat) -> Real:
    return CU_nr(A, rowm(u), rowi(u), j) if dg(j) + rowm(u) < D_n else 0
def CU_n(A: Nat, m: Nat, i: Nat, j: Nat) -> Real:
    return CU_nt(A, row(m, i), j) if rowm(row(m, i)) == m and rowi(row(m, i)) == i and dg(j) + m < D_n else CU_nr(A, m, i, j)
def Gr_n(A: Nat, m: Nat, r: Nat, t: Nat) -> Real:
    return sum(CU_n(A, m, r, j) * CU_n(A, m, t, j) for j in range(tri(D_n - m)))
def Lm_n(m: Nat, r: Nat, t: Nat) -> Real:
    return ((real(m + bb(t) + cc(t)) + 1) ** 2 - 1 / 4) * S0(m, ad(r, t)) - bb(t) * (real(bb(t)) - 1) * S0(m, ad(r, ix(bb(t) - 2, cc(t)))) - cc(t) * (real(cc(t)) - 1) * S0(m, ad(r, ix(bb(t), cc(t) - 2)))
def Big_n(m: Nat, r: Nat, t: Nat) -> Real:
    return ka_n * Lm_n(m, r, t) + sum(SU_n(A, m, ad(r, t)) - (ST_n(A, m, ad(r, t)) - (2 * Gr_n(A, m, r, t) if t < r else (Gr_n(A, m, r, t) if t == r else 0))) / la_n(A) for A in range(nn_n)) - (sum((PL_n(a, r) * Yv_n(a, t) if am_n(a) == m else 0) for a in range(nE_n)) if m < L_n else 0)
assert all(psd(tri(D_n - m), lambda r, t: Big_n(m, r, t)) for m in range(D_n))
En_n = -Ne_n * nuu_n - sum(hc_n(k) ** 2 for k in range(tri(dF_n(40)))) / 2 - 2 * sum(oc_n(a) * Sg_n(a, a) for a in range(nE_n))
def dD_c() -> Nat: ...
D_c = dD_c()
def dDE_c() -> Nat: ...
DE_c = dDE_c()
def dL_c() -> Nat: ...
L_c = dL_c()
def dnE_c() -> Nat: ...
nE_c = dnE_c()
def dnI_c() -> Nat: ...
nI_c = dnI_c()
def dnn_c() -> Nat: ...
nn_c = dnn_c()
def dK_c() -> Nat: ...
K_c = dK_c()
def dtau_c() -> Real: ...
tau_c = dtau_c()
def dnuu_c() -> Real: ...
nuu_c = dnuu_c()
def deps_c() -> Real: ...
eps_c = deps_c()
def dMM_c() -> Real: ...
MM_c = dMM_c()
def dlz_c() -> Real: ...
lz_c = dlz_c()
def q_c(i: Nat) -> Nat: ...
def sz_c(i: Nat) -> Nat: ...
def ea_c(i: Nat, j: Nat) -> Nat: ...
def ei_c(i: Nat, j: Nat) -> Nat: ...
def po_c(i: Nat, j: Nat) -> Nat: ...
def tz_c(i: Nat) -> Nat: ...
def ta_c(i: Nat, j: Nat) -> Nat: ...
def ti_c(i: Nat, j: Nat) -> Nat: ...
def tp_c(i: Nat, j: Nat) -> Nat: ...
def xo_c(i: Nat) -> Nat: ...
def sh_c(i: Nat) -> Real: ...
def th_c(i: Nat) -> Real: ...
def la_c(i: Nat) -> Real: ...
def pk_c(i: Nat) -> Real: ...
def pd_c(i: Nat, j: Nat) -> Real: ...
def fd_c(i: Nat, j: Nat) -> Real: ...
def hc_c(i: Nat) -> Real: ...
def Z_c(i: Nat, j: Nat, k: Nat) -> Real: ...
def xd_c(i: Nat, j: Nat) -> Real: ...
def oc_c(i: Nat) -> Real: ...
def pq_c(i: Nat, j: Nat, k: Nat) -> Real: ...
Ne_c = real(6)
def Zn_c(A: Nat) -> Real:
    return 6
def zn_c(A: Nat) -> Real:
    return 0
@table(nE_c)
def am_c(a: Nat) -> Nat:
    return df(q_c(a), 20)
def dF_c(b: Nat) -> Nat:
    return L_c - df(b, 40)
assert nI_c <= nE_c and DE_c <= D_c and D_c <= DM and 0 < L_c and L_c <= 20 and L_c <= DE_c and 0 < K_c
assert all(am_c(a) < L_c and 0 <= oc_c(a) for a in range(nE_c))
assert all(am_c(i) <= 1 for i in range(nI_c))
@table(nE_c, tri(DE_c))
def P_c(a: Nat, t: Nat) -> Real:
    return sum(pd_c(a, i) * Cf(am_c(a), i, t) for i in range(tri(DE_c - am_c(a)))) if dg(t) + am_c(a) < DE_c else 0
@table(81, tri(L_c), tri(L_c))
def F_c(b: Nat, k: Nat, t: Nat) -> Real:
    return fd_c(df(b, 40), k) * Cf(df(b, 40), k, t) if k < tri(dF_c(b)) else 0
assert all(psd(tri(dF_c(b)), lambda r, t: sum(sum(sum(sum((pk_c(n) * ch(n, i) * ch(i, j) * ch(n - i, l) / 2.0 ** i * gk(min(j, i - j), ix(l, n - i - l), r) * gk(min(j, i - j), ix(l, n - i - l), t) if b == 40 + j - (i - j) else 0) for l in range(n - i + 1)) for j in range(i + 1)) for i in range(n + 1)) for n in range(L_c)) - sum(F_c(b, k, r) * F_c(b, k, t) for k in range(tri(dF_c(b))))) for b in range(81))
@table(tri(L_c))
def H_c(t: Nat) -> Real:
    return sum(hc_c(k) * F_c(40, k, t) for k in range(tri(dF_c(40))))
p1_c = sum(pk_c(n) for n in range(L_c))
def uk_c(p: Nat) -> Nat:
    return K_c if p < 2 else L_c
@table(L_c + 3, KP)
def uc_c(p: Nat, c: Nat) -> Real:
    return pq_c(p, c, 0) + pq_c(p, c, 1) if p < 2 else ((pk_c(c) if c < L_c else 0) if p == 2 else (H_c(ix(p - 3, c)) if p - 3 + c < L_c else 0))
@table(L_c + 3, KP, KP)
def ut_c(p: Nat, c: Nat, k: Nat) -> Real:
    return uc_c(p, c) * ch(c, k)
def ty_c(p: Nat, n: Nat, k: Nat) -> Real:
    return sum(ut_c(p, c, k) * yp(n, c - k) for c in range(uk_c(p)))
@table(L_c + 3, NC)
def cv_c(p: Nat, n: Nat) -> Real:
    return ty_c(p, n, 0)
@table(L_c + 3, NC)
def cr_c(p: Nat, n: Nat) -> Real:
    return sum(abs(ty_c(p, n, k + 1)) * hp(k + 1) for k in range(uk_c(p) - 1))
assert all((cv_c(2, n) + cr_c(2, n)) * sqrt(4 - 2 * wl(n)) <= 1 for n in range(NC))
@table(NC)
def hr_c(n: Nat) -> Real:
    return cr_c(3, n) + sum(xm(n) ** (b + 1) * (abs(cv_c(b + 1 + 3, n)) + cr_c(b + 1 + 3, n)) for b in range(L_c - 1))
@table(nn_c)
def Ax_c(A: Nat) -> Real:
    return wzz(zn_c(A)) * zn_c(A)
@table(nn_c)
def Ay_c(A: Nat) -> Real:
    return wzz(zn_c(A)) - 1
@table(nn_c)
def Zs_c(A: Nat) -> Real:
    return Zn_c(A) * sqrt(wzz(zn_c(A)))
def dl_c(A: Nat, n: Nat) -> Real:
    return sqrt(max(0, 2 - 2 * (abs(Ax_c(A)) * (abs(xm(n))) + Ay_c(A) * (wm(n) - 1) + abs(Ay_c(A)) * (1 / NC))))
@table(NC)
def ec_c(n: Nat) -> Real:
    return (sqrt(wl(n)) + sqrt(wl(n + 1))) / 2 - cv_c(0, n) * wm(n) ** 2
@table(NC)
def er_c(n: Nat) -> Real:
    return (sqrt(wl(n + 1)) - sqrt(wl(n))) / 2 + (abs(cv_c(0, n)) * (1 / NC * (2 * wm(n) + 1 / NC)) + cr_c(0, n) * (abs(wm(n) ** 2) + 1 / NC * (2 * wm(n) + 1 / NC)))
assert all(0 < wl(n) or 0 < dl_c(A, n) for n in range(NC) for A in range(nn_c))
def ep_c(n: Nat) -> Real:
    return max(ec_c(n) + er_c(n), 0.000000001)
assert all(0 <= plo(ec_c(n), er_c(n), cv_c(3, n), hr_c(n)) + nuu_c + plo(-p1_c / 2, 0, wm(n), 1 / NC) + plo(-cv_c(1, n), cr_c(1, n), wm(n) ** 2, 1 / NC * (2 * wm(n) + 1 / NC)) - sum(bnd(ep_c(n) * Zs_c(A), eps_c * wl(n) ** 2, dl_c(A, n)) for A in range(nn_c)) for n in range(NC))
assert all(0 <= plo(cv_c(0, n), cr_c(0, n), cv_c(3, n), hr_c(n)) + cv_c(1, n) - cr_c(1, n) + MM_c - sum(bnd(max(cv_c(0, n) + cr_c(0, n), 0.000000001) * Zs_c(A), th_c(A), dl_c(A, n)) for A in range(nn_c)) for n in range(NC))
ka_c = tau_c / 2 - sum(eps_c * (8 / wzz(zn_c(A))) for A in range(nn_c))
kb_c = ka_c - sum(th_c(A) * (8 / wzz(zn_c(A))) for A in range(nn_c))
assert 0 < eps_c and 0 < lz_c and 0 <= kb_c and sum(sh_c(A) for A in range(nn_c)) == 1 and MM_c + lz_c + sum(la_c(A) for A in range(nn_c)) <= kb_c * ((real(D_c) + 1) ** 2 - 1 / 4)
assert all(0 < th_c(A) and 0 < la_c(A) and 0 < Zs_c(A) for A in range(nn_c))
def Xx_c(u: Nat, a: Nat, i: Nat, b: Nat, j: Nat) -> Real:
    return xd_c(u, xo_c(q_c(a) + q_c(i)) + tri(max(po_c(a, i), po_c(b, j))) + min(po_c(a, i), po_c(b, j)))
def X_c(u: Nat, a: Nat, i: Nat, b: Nat, j: Nat) -> Real:
    return Xx_c(u, a, i, b, j) if q_c(a) + q_c(i) == q_c(b) + q_c(j) else 0
def GG_c(u: Nat, a: Nat, i: Nat, v: Nat, b: Nat, j: Nat) -> Real:
    return (Xx_c(u, a, i, b, j) if u == v else 0) - (2 if u == v else -2) * sum(Z_c(k, a, i) * Z_c(k, b, j) for k in range(tri(dF_c(q_c(a) + q_c(i)))))
assert all(psd(2 * sz_c(b), lambda r, t: GG_c(r % 2, ea_c(b, r // 2), ei_c(b, r // 2), t % 2, ea_c(b, t // 2), ei_c(b, t // 2))) for b in range(81))
assert all(psd(tz_c(b), lambda r, t: Xx_c(0, ta_c(b, r), ti_c(b, t), ta_c(b, t), ti_c(b, r)) + Xx_c(1, ta_c(b, r), ti_c(b, t), ta_c(b, t), ti_c(b, r))) for b in range(81))
assert all(po_c(a, i) < sz_c(q_c(a) + q_c(i)) and ea_c(q_c(a) + q_c(i), po_c(a, i)) == a and ei_c(q_c(a) + q_c(i), po_c(a, i)) == i and tp_c(a, i) < tz_c(q_c(a) + 40 - q_c(i)) and ta_c(q_c(a) + 40 - q_c(i), tp_c(a, i)) == a and ti_c(q_c(a) + 40 - q_c(i), tp_c(a, i)) == i for a in range(nE_c) for i in range(nI_c))
def PV_cr(a: Nat, r: Nat) -> Real:
    return sum(P_c(a, t) * SV(am_c(a), ad(r, t)) for t in range(tri(DE_c - am_c(a))))
@table(nE_c, tri(DE_c))
def PV_ct(a: Nat, r: Nat) -> Real:
    return PV_cr(a, r) if dg(r) + am_c(a) < DE_c else 0
def PV_c(a: Nat, r: Nat) -> Real:
    return PV_ct(a, r) if dg(r) + am_c(a) < DE_c else PV_cr(a, r)
def PL_cr(a: Nat, r: Nat) -> Real:
    return sum(P_c(a, t) * S0(am_c(a), ad(r, t)) for t in range(tri(DE_c - am_c(a))))
@table(nE_c, tri(D_c))
def PL_ct(a: Nat, r: Nat) -> Real:
    return PL_cr(a, r) if dg(r) + am_c(a) < D_c else 0
def PL_c(a: Nat, r: Nat) -> Real:
    return PL_ct(a, r) if dg(r) + am_c(a) < D_c else PL_cr(a, r)
@table(nE_c, nE_c)
def Sg_c(a: Nat, b: Nat) -> Real:
    return sum(P_c(b, r) * PV_c(a, r) for r in range(tri(DE_c - am_c(a)))) if q_c(a) == q_c(b) else 0
@table(nE_c, nE_c)
def Mb_c(a: Nat, b: Nat) -> Real:
    return sum(sum(Sg_c(i, j) * (2 * X_c(0, a, i, b, j) + X_c(1, a, i, b, j)) for j in range(nI_c)) for i in range(nI_c)) + (sum(sum(Sg_c(c, d) * X_c(1, c, a, d, b) for d in range(nE_c)) for c in range(nE_c)) if a < nI_c and b < nI_c else 0) - (oc_c(a) if a == b else 0)
@table(nE_c, nI_c, tri(L_c))
def gz_c(a: Nat, i: Nat, t: Nat) -> Real:
    return sum(Z_c(k, a, i) * F_c(q_c(a) + q_c(i), k, t) for k in range(tri(dF_c(q_c(a) + q_c(i)))))
def jz_c(a: Nat, b: Nat) -> Nat:
    return (df(q_c(a) + q_c(b), 40) + am_c(b) - am_c(a)) // 2
@table(nE_c, nI_c, tri(L_c + 2))
def g1_c(a: Nat, i: Nat, t: Nat) -> Real:
    return sum((gz_c(a, i, r) * Rho(jz_c(a, i), ix(bb(t) - bb(r), cc(t) - cc(r))) if bb(r) <= bb(t) and cc(r) <= cc(t) and dg(t) < dg(r) + (2 * jz_c(a, i) + 1) else 0) for r in range(tri(dF_c(q_c(a) + q_c(i)))))
@table(nE_c, nI_c, tri(2 * L_c))
def g2_c(a: Nat, i: Nat, t: Nat) -> Real:
    return sum((gz_c(a, i, r) * Rho(jz_c(i, a), ix(bb(t) - bb(r), cc(t) - cc(r))) if bb(r) <= bb(t) and cc(r) <= cc(t) and dg(t) < dg(r) + (2 * jz_c(i, a) + 1) else 0) for r in range(tri(dF_c(q_c(a) + q_c(i)))))
def ze_cr(a: Nat, t: Nat) -> Real:
    return 2 * sum(sum((g1_c(a, i, r) * P_c(i, ix(bb(t) - bb(r), cc(t) - cc(r))) if bb(r) <= bb(t) and cc(r) <= cc(t) and dg(t) < dg(r) + (DE_c - am_c(i)) else 0) for r in range(tri(dF_c(q_c(a) + q_c(i)) + 2 * jz_c(a, i)))) for i in range(nI_c)) - (2 * sum(sum((g2_c(b, a, r) * P_c(b, ix(bb(t) - bb(r), cc(t) - cc(r))) if bb(r) <= bb(t) and cc(r) <= cc(t) and dg(t) < dg(r) + (DE_c - am_c(b)) else 0) for r in range(tri(dF_c(q_c(b) + q_c(a)) + 2 * jz_c(a, b)))) for b in range(nE_c)) if a < nI_c else 0)
@table(nE_c, tri(DE_c + L_c))
def ze_ct(a: Nat, t: Nat) -> Real:
    return ze_cr(a, t) if dg(t) + am_c(a) < DE_c + L_c else 0
def ze_c(a: Nat, t: Nat) -> Real:
    return ze_ct(a, t) if dg(t) + am_c(a) < DE_c + L_c else ze_cr(a, t)
def zO_cr(a: Nat, r: Nat) -> Real:
    return sum(ze_c(a, t) * SO(am_c(a), ad(r, t)) for t in range(tri(DE_c + L_c - am_c(a))))
@table(nE_c, tri(D_c))
def zO_ct(a: Nat, r: Nat) -> Real:
    return zO_cr(a, r) if dg(r) + am_c(a) < D_c else 0
def zO_c(a: Nat, r: Nat) -> Real:
    return zO_ct(a, r) if dg(r) + am_c(a) < D_c else zO_cr(a, r)
def zW_cr(a: Nat, r: Nat) -> Real:
    return sum(ze_c(a, t) * SW(am_c(a), ad(r, t)) for t in range(tri(DE_c + L_c - am_c(a))))
@table(nE_c, tri(DE_c + L_c))
def zW_ct(a: Nat, r: Nat) -> Real:
    return zW_cr(a, r) if dg(r) + am_c(a) < DE_c + L_c else 0
def zW_c(a: Nat, r: Nat) -> Real:
    return zW_ct(a, r) if dg(r) + am_c(a) < DE_c + L_c else zW_cr(a, r)
def zC_cr(a: Nat, i: Nat) -> Real:
    return sum(Cc(am_c(a), i, t) * zO_c(a, ci(i, t)) for t in range(cn(i)))
@table(nE_c, tri(D_c))
def zC_ct(a: Nat, i: Nat) -> Real:
    return zC_cr(a, i) if dg(i) + am_c(a) < D_c else 0
def zC_c(a: Nat, i: Nat) -> Real:
    return zC_ct(a, i) if dg(i) + am_c(a) < D_c else zC_cr(a, i)
def Nm_c(m: Nat) -> Real:
    return 1 if m == 0 else 1 / 2
@table(nE_c, nE_c)
def Mc_c(a: Nat, b: Nat) -> Real:
    return Mb_c(a, b) + Nm_c(am_c(a)) * (sum(ze_c(b, r) * zW_c(a, r) for r in range(tri(DE_c + L_c - am_c(a)))) - sum(zC_c(a, i) * zC_c(b, i) for i in range(tri(D_c - am_c(a))))) / (4 * lz_c) if am_c(a) == am_c(b) else 0
def Yv_cr(a: Nat, r: Nat) -> Real:
    return Nm_c(am_c(a)) * (zO_c(a, r) + sum((Mc_c(a, b) * PL_c(b, r) if am_c(b) == am_c(a) else 0) for b in range(nE_c)))
@table(nE_c, tri(D_c))
def Yv_ct(a: Nat, r: Nat) -> Real:
    return Yv_cr(a, r) if dg(r) + am_c(a) < D_c else 0
def Yv_c(a: Nat, r: Nat) -> Real:
    return Yv_ct(a, r) if dg(r) + am_c(a) < D_c else Yv_cr(a, r)
@table(2, tri(K_c + L_c))
def fl_c(p: Nat, t: Nat) -> Real:
    return uc_c(p, cc(t)) if bb(t) == 0 and cc(t) < K_c else 0
@table(tri(K_c + L_c))
def Qp_c(t: Nat) -> Real:
    return sum((fl_c(0, r) * H_c(ix(bb(t) - bb(r), cc(t) - cc(r))) if bb(r) <= bb(t) and cc(r) <= cc(t) and dg(t) < dg(r) + (L_c) else 0) for r in range(tri(K_c))) + fl_c(1, t)
@table(nn_c, DX, DX)
def r1_c(A: Nat, b: Nat, i: Nat) -> Real:
    return ch(b, i) * Ax_c(A) ** i * Ay_c(A) ** (b - i)
@table(nn_c, DX, DX)
def r2_c(A: Nat, c: Nat, l: Nat) -> Real:
    return ch(c, l) * Ay_c(A) ** l * (-Ax_c(A)) ** (c - l)
@table(nn_c, 3, tri(2 * (D_c + K_c + L_c)))
def Bm_c(A: Nat, e: Nat, r: Nat) -> Real:
    return sum(sum(r1_c(A, bb(r), i) * r2_c(A, cc(r), l) * JJ(2 - e, i + l, bb(r) - i + (cc(r) - l)) for l in range(cc(r) + 1)) for i in range(bb(r) + 1))
@table(nn_c, 2, tri(2 * D_c + K_c + L_c))
def Um_c(A: Nat, e: Nat, r: Nat) -> Real:
    return sh_c(A) * sum(Qp_c(t) * Bm_c(A, e, ad(r, t)) for t in range(tri(K_c + L_c))) - Zs_c(A) * sum(fl_c(0, t) * Bm_c(A, e + 1, ad(r, t)) for t in range(tri(K_c)))
@table(nn_c, tri(2 * D_c))
def U2_c(A: Nat, r: Nat) -> Real:
    return sh_c(A) * sum(Qp_c(t) * Um_c(A, 0, ad(r, t)) for t in range(tri(K_c + L_c))) - Zs_c(A) * sum(fl_c(0, t) * Um_c(A, 1, ad(r, t)) for t in range(tri(K_c)))
def SU_cr(A: Nat, m: Nat, r: Nat) -> Real:
    return sum(Rho(m, t) * Um_c(A, 0, ad(r, t)) for t in range(tri(2 * m + 1)))
@table(nn_c, D_c, tri(2 * D_c))
def SU_ct(A: Nat, m: Nat, r: Nat) -> Real:
    return SU_cr(A, m, r) if dg(r) + 2 * m < 2 * D_c else 0
def SU_c(A: Nat, m: Nat, r: Nat) -> Real:
    return SU_ct(A, m, r) if dg(r) + 2 * m < 2 * D_c else SU_cr(A, m, r)
def ST_cr(A: Nat, m: Nat, r: Nat) -> Real:
    return sum(Rho(m, t) * U2_c(A, ad(r, t)) for t in range(tri(2 * m + 1)))
@table(nn_c, D_c, tri(2 * D_c))
def ST_ct(A: Nat, m: Nat, r: Nat) -> Real:
    return ST_cr(A, m, r) if dg(r) + 2 * m < 2 * D_c else 0
def ST_c(A: Nat, m: Nat, r: Nat) -> Real:
    return ST_ct(A, m, r) if dg(r) + 2 * m < 2 * D_c else ST_cr(A, m, r)
def CU_cr(A: Nat, m: Nat, i: Nat, j: Nat) -> Real:
    return sum(Cc(m, j, t) * SU_c(A, m, ad(ci(j, t), i)) for t in range(cn(j)))
@table(nn_c, tet(D_c), tri(D_c))
def CU_ct(A: Nat, u: Nat, j: Nat) -> Real:
    return CU_cr(A, rowm(u), rowi(u), j) if dg(j) + rowm(u) < D_c else 0
def CU_c(A: Nat, m: Nat, i: Nat, j: Nat) -> Real:
    return CU_ct(A, row(m, i), j) if rowm(row(m, i)) == m and rowi(row(m, i)) == i and dg(j) + m < D_c else CU_cr(A, m, i, j)
def Gr_c(A: Nat, m: Nat, r: Nat, t: Nat) -> Real:
    return sum(CU_c(A, m, r, j) * CU_c(A, m, t, j) for j in range(tri(D_c - m)))
def Lm_c(m: Nat, r: Nat, t: Nat) -> Real:
    return ((real(m + bb(t) + cc(t)) + 1) ** 2 - 1 / 4) * S0(m, ad(r, t)) - bb(t) * (real(bb(t)) - 1) * S0(m, ad(r, ix(bb(t) - 2, cc(t)))) - cc(t) * (real(cc(t)) - 1) * S0(m, ad(r, ix(bb(t), cc(t) - 2)))
def Big_c(m: Nat, r: Nat, t: Nat) -> Real:
    return ka_c * Lm_c(m, r, t) + sum(SU_c(A, m, ad(r, t)) - (ST_c(A, m, ad(r, t)) - (2 * Gr_c(A, m, r, t) if t < r else (Gr_c(A, m, r, t) if t == r else 0))) / la_c(A) for A in range(nn_c)) - (sum((PL_c(a, r) * Yv_c(a, t) if am_c(a) == m else 0) for a in range(nE_c)) if m < L_c else 0)
assert all(psd(tri(D_c - m), lambda r, t: Big_c(m, r, t)) for m in range(D_c))
En_c = -Ne_c * nuu_c - sum(hc_c(k) ** 2 for k in range(tri(dF_c(40)))) / 2 - 2 * sum(oc_c(a) * Sg_c(a, a) for a in range(nE_c))
def dD_s() -> Nat: ...
D_s = dD_s()
def dDE_s() -> Nat: ...
DE_s = dDE_s()
def dL_s() -> Nat: ...
L_s = dL_s()
def dnE_s() -> Nat: ...
nE_s = dnE_s()
def dnI_s() -> Nat: ...
nI_s = dnI_s()
def dnn_s() -> Nat: ...
nn_s = dnn_s()
def dK_s() -> Nat: ...
K_s = dK_s()
def dtau_s() -> Real: ...
tau_s = dtau_s()
def dnuu_s() -> Real: ...
nuu_s = dnuu_s()
def deps_s() -> Real: ...
eps_s = deps_s()
def dMM_s() -> Real: ...
MM_s = dMM_s()
def dlz_s() -> Real: ...
lz_s = dlz_s()
def q_s(i: Nat) -> Nat: ...
def sz_s(i: Nat) -> Nat: ...
def ea_s(i: Nat, j: Nat) -> Nat: ...
def ei_s(i: Nat, j: Nat) -> Nat: ...
def po_s(i: Nat, j: Nat) -> Nat: ...
def tz_s(i: Nat) -> Nat: ...
def ta_s(i: Nat, j: Nat) -> Nat: ...
def ti_s(i: Nat, j: Nat) -> Nat: ...
def tp_s(i: Nat, j: Nat) -> Nat: ...
def xo_s(i: Nat) -> Nat: ...
def sh_s(i: Nat) -> Real: ...
def th_s(i: Nat) -> Real: ...
def la_s(i: Nat) -> Real: ...
def pk_s(i: Nat) -> Real: ...
def pd_s(i: Nat, j: Nat) -> Real: ...
def fd_s(i: Nat, j: Nat) -> Real: ...
def hc_s(i: Nat) -> Real: ...
def Z_s(i: Nat, j: Nat, k: Nat) -> Real: ...
def xd_s(i: Nat, j: Nat) -> Real: ...
def oc_s(i: Nat) -> Real: ...
def pq_s(i: Nat, j: Nat, k: Nat) -> Real: ...
Ne_s = real(16)
def Zn_s(A: Nat) -> Real:
    return 10 if A == 0 else 6
def zn_s(A: Nat) -> Real:
    return -0.25 if A == 0 else -0.25 + 0.17 * tau_s
@table(nE_s)
def am_s(a: Nat) -> Nat:
    return df(q_s(a), 20)
def dF_s(b: Nat) -> Nat:
    return L_s - df(b, 40)
assert nI_s <= nE_s and DE_s <= D_s and D_s <= DM and 0 < L_s and L_s <= 20 and L_s <= DE_s and 0 < K_s
assert all(am_s(a) < L_s and 0 <= oc_s(a) for a in range(nE_s))
assert all(am_s(i) <= 1 for i in range(nI_s))
@table(nE_s, tri(DE_s))
def P_s(a: Nat, t: Nat) -> Real:
    return sum(pd_s(a, i) * Cf(am_s(a), i, t) for i in range(tri(DE_s - am_s(a)))) if dg(t) + am_s(a) < DE_s else 0
@table(81, tri(L_s), tri(L_s))
def F_s(b: Nat, k: Nat, t: Nat) -> Real:
    return fd_s(df(b, 40), k) * Cf(df(b, 40), k, t) if k < tri(dF_s(b)) else 0
assert all(psd(tri(dF_s(b)), lambda r, t: sum(sum(sum(sum((pk_s(n) * ch(n, i) * ch(i, j) * ch(n - i, l) / 2.0 ** i * gk(min(j, i - j), ix(l, n - i - l), r) * gk(min(j, i - j), ix(l, n - i - l), t) if b == 40 + j - (i - j) else 0) for l in range(n - i + 1)) for j in range(i + 1)) for i in range(n + 1)) for n in range(L_s)) - sum(F_s(b, k, r) * F_s(b, k, t) for k in range(tri(dF_s(b))))) for b in range(81))
@table(tri(L_s))
def H_s(t: Nat) -> Real:
    return sum(hc_s(k) * F_s(40, k, t) for k in range(tri(dF_s(40))))
p1_s = sum(pk_s(n) for n in range(L_s))
def uk_s(p: Nat) -> Nat:
    return K_s if p < 2 else L_s
@table(L_s + 3, KP)
def uc_s(p: Nat, c: Nat) -> Real:
    return pq_s(p, c, 0) + pq_s(p, c, 1) if p < 2 else ((pk_s(c) if c < L_s else 0) if p == 2 else (H_s(ix(p - 3, c)) if p - 3 + c < L_s else 0))
@table(L_s + 3, KP, KP)
def ut_s(p: Nat, c: Nat, k: Nat) -> Real:
    return uc_s(p, c) * ch(c, k)
def ty_s(p: Nat, n: Nat, k: Nat) -> Real:
    return sum(ut_s(p, c, k) * yp(n, c - k) for c in range(uk_s(p)))
@table(L_s + 3, NC)
def cv_s(p: Nat, n: Nat) -> Real:
    return ty_s(p, n, 0)
@table(L_s + 3, NC)
def cr_s(p: Nat, n: Nat) -> Real:
    return sum(abs(ty_s(p, n, k + 1)) * hp(k + 1) for k in range(uk_s(p) - 1))
assert all((cv_s(2, n) + cr_s(2, n)) * sqrt(4 - 2 * wl(n)) <= 1 for n in range(NC))
@table(NC)
def hr_s(n: Nat) -> Real:
    return cr_s(3, n) + sum(xm(n) ** (b + 1) * (abs(cv_s(b + 1 + 3, n)) + cr_s(b + 1 + 3, n)) for b in range(L_s - 1))
@table(nn_s)
def Ax_s(A: Nat) -> Real:
    return wzz(zn_s(A)) * zn_s(A)
@table(nn_s)
def Ay_s(A: Nat) -> Real:
    return wzz(zn_s(A)) - 1
@table(nn_s)
def Zs_s(A: Nat) -> Real:
    return Zn_s(A) * sqrt(wzz(zn_s(A)))
def dl_s(A: Nat, n: Nat) -> Real:
    return sqrt(max(0, 2 - 2 * (abs(Ax_s(A)) * (abs(xm(n))) + Ay_s(A) * (wm(n) - 1) + abs(Ay_s(A)) * (1 / NC))))
@table(NC)
def ec_s(n: Nat) -> Real:
    return (sqrt(wl(n)) + sqrt(wl(n + 1))) / 2 - cv_s(0, n) * wm(n) ** 2
@table(NC)
def er_s(n: Nat) -> Real:
    return (sqrt(wl(n + 1)) - sqrt(wl(n))) / 2 + (abs(cv_s(0, n)) * (1 / NC * (2 * wm(n) + 1 / NC)) + cr_s(0, n) * (abs(wm(n) ** 2) + 1 / NC * (2 * wm(n) + 1 / NC)))
assert all(0 < wl(n) or 0 < dl_s(A, n) for n in range(NC) for A in range(nn_s))
def ep_s(n: Nat) -> Real:
    return max(ec_s(n) + er_s(n), 0.000000001)
assert all(0 <= plo(ec_s(n), er_s(n), cv_s(3, n), hr_s(n)) + nuu_s + plo(-p1_s / 2, 0, wm(n), 1 / NC) + plo(-cv_s(1, n), cr_s(1, n), wm(n) ** 2, 1 / NC * (2 * wm(n) + 1 / NC)) - sum(bnd(ep_s(n) * Zs_s(A), eps_s * wl(n) ** 2, dl_s(A, n)) for A in range(nn_s)) for n in range(NC))
assert all(0 <= plo(cv_s(0, n), cr_s(0, n), cv_s(3, n), hr_s(n)) + cv_s(1, n) - cr_s(1, n) + MM_s - sum(bnd(max(cv_s(0, n) + cr_s(0, n), 0.000000001) * Zs_s(A), th_s(A), dl_s(A, n)) for A in range(nn_s)) for n in range(NC))
ka_s = tau_s / 2 - sum(eps_s * (8 / wzz(zn_s(A))) for A in range(nn_s))
kb_s = ka_s - sum(th_s(A) * (8 / wzz(zn_s(A))) for A in range(nn_s))
assert 0 < eps_s and 0 < lz_s and 0 <= kb_s and sum(sh_s(A) for A in range(nn_s)) == 1 and MM_s + lz_s + sum(la_s(A) for A in range(nn_s)) <= kb_s * ((real(D_s) + 1) ** 2 - 1 / 4)
assert all(0 < th_s(A) and 0 < la_s(A) and 0 < Zs_s(A) for A in range(nn_s))
def Xx_s(u: Nat, a: Nat, i: Nat, b: Nat, j: Nat) -> Real:
    return xd_s(u, xo_s(q_s(a) + q_s(i)) + tri(max(po_s(a, i), po_s(b, j))) + min(po_s(a, i), po_s(b, j)))
def X_s(u: Nat, a: Nat, i: Nat, b: Nat, j: Nat) -> Real:
    return Xx_s(u, a, i, b, j) if q_s(a) + q_s(i) == q_s(b) + q_s(j) else 0
def GG_s(u: Nat, a: Nat, i: Nat, v: Nat, b: Nat, j: Nat) -> Real:
    return (Xx_s(u, a, i, b, j) if u == v else 0) - (2 if u == v else -2) * sum(Z_s(k, a, i) * Z_s(k, b, j) for k in range(tri(dF_s(q_s(a) + q_s(i)))))
assert all(psd(2 * sz_s(b), lambda r, t: GG_s(r % 2, ea_s(b, r // 2), ei_s(b, r // 2), t % 2, ea_s(b, t // 2), ei_s(b, t // 2))) for b in range(81))
assert all(psd(tz_s(b), lambda r, t: Xx_s(0, ta_s(b, r), ti_s(b, t), ta_s(b, t), ti_s(b, r)) + Xx_s(1, ta_s(b, r), ti_s(b, t), ta_s(b, t), ti_s(b, r))) for b in range(81))
assert all(po_s(a, i) < sz_s(q_s(a) + q_s(i)) and ea_s(q_s(a) + q_s(i), po_s(a, i)) == a and ei_s(q_s(a) + q_s(i), po_s(a, i)) == i and tp_s(a, i) < tz_s(q_s(a) + 40 - q_s(i)) and ta_s(q_s(a) + 40 - q_s(i), tp_s(a, i)) == a and ti_s(q_s(a) + 40 - q_s(i), tp_s(a, i)) == i for a in range(nE_s) for i in range(nI_s))
def PV_sr(a: Nat, r: Nat) -> Real:
    return sum(P_s(a, t) * SV(am_s(a), ad(r, t)) for t in range(tri(DE_s - am_s(a))))
@table(nE_s, tri(DE_s))
def PV_st(a: Nat, r: Nat) -> Real:
    return PV_sr(a, r) if dg(r) + am_s(a) < DE_s else 0
def PV_s(a: Nat, r: Nat) -> Real:
    return PV_st(a, r) if dg(r) + am_s(a) < DE_s else PV_sr(a, r)
def PL_sr(a: Nat, r: Nat) -> Real:
    return sum(P_s(a, t) * S0(am_s(a), ad(r, t)) for t in range(tri(DE_s - am_s(a))))
@table(nE_s, tri(D_s))
def PL_st(a: Nat, r: Nat) -> Real:
    return PL_sr(a, r) if dg(r) + am_s(a) < D_s else 0
def PL_s(a: Nat, r: Nat) -> Real:
    return PL_st(a, r) if dg(r) + am_s(a) < D_s else PL_sr(a, r)
@table(nE_s, nE_s)
def Sg_s(a: Nat, b: Nat) -> Real:
    return sum(P_s(b, r) * PV_s(a, r) for r in range(tri(DE_s - am_s(a)))) if q_s(a) == q_s(b) else 0
@table(nE_s, nE_s)
def Mb_s(a: Nat, b: Nat) -> Real:
    return sum(sum(Sg_s(i, j) * (2 * X_s(0, a, i, b, j) + X_s(1, a, i, b, j)) for j in range(nI_s)) for i in range(nI_s)) + (sum(sum(Sg_s(c, d) * X_s(1, c, a, d, b) for d in range(nE_s)) for c in range(nE_s)) if a < nI_s and b < nI_s else 0) - (oc_s(a) if a == b else 0)
@table(nE_s, nI_s, tri(L_s))
def gz_s(a: Nat, i: Nat, t: Nat) -> Real:
    return sum(Z_s(k, a, i) * F_s(q_s(a) + q_s(i), k, t) for k in range(tri(dF_s(q_s(a) + q_s(i)))))
def jz_s(a: Nat, b: Nat) -> Nat:
    return (df(q_s(a) + q_s(b), 40) + am_s(b) - am_s(a)) // 2
@table(nE_s, nI_s, tri(L_s + 2))
def g1_s(a: Nat, i: Nat, t: Nat) -> Real:
    return sum((gz_s(a, i, r) * Rho(jz_s(a, i), ix(bb(t) - bb(r), cc(t) - cc(r))) if bb(r) <= bb(t) and cc(r) <= cc(t) and dg(t) < dg(r) + (2 * jz_s(a, i) + 1) else 0) for r in range(tri(dF_s(q_s(a) + q_s(i)))))
@table(nE_s, nI_s, tri(2 * L_s))
def g2_s(a: Nat, i: Nat, t: Nat) -> Real:
    return sum((gz_s(a, i, r) * Rho(jz_s(i, a), ix(bb(t) - bb(r), cc(t) - cc(r))) if bb(r) <= bb(t) and cc(r) <= cc(t) and dg(t) < dg(r) + (2 * jz_s(i, a) + 1) else 0) for r in range(tri(dF_s(q_s(a) + q_s(i)))))
def ze_sr(a: Nat, t: Nat) -> Real:
    return 2 * sum(sum((g1_s(a, i, r) * P_s(i, ix(bb(t) - bb(r), cc(t) - cc(r))) if bb(r) <= bb(t) and cc(r) <= cc(t) and dg(t) < dg(r) + (DE_s - am_s(i)) else 0) for r in range(tri(dF_s(q_s(a) + q_s(i)) + 2 * jz_s(a, i)))) for i in range(nI_s)) - (2 * sum(sum((g2_s(b, a, r) * P_s(b, ix(bb(t) - bb(r), cc(t) - cc(r))) if bb(r) <= bb(t) and cc(r) <= cc(t) and dg(t) < dg(r) + (DE_s - am_s(b)) else 0) for r in range(tri(dF_s(q_s(b) + q_s(a)) + 2 * jz_s(a, b)))) for b in range(nE_s)) if a < nI_s else 0)
@table(nE_s, tri(DE_s + L_s))
def ze_st(a: Nat, t: Nat) -> Real:
    return ze_sr(a, t) if dg(t) + am_s(a) < DE_s + L_s else 0
def ze_s(a: Nat, t: Nat) -> Real:
    return ze_st(a, t) if dg(t) + am_s(a) < DE_s + L_s else ze_sr(a, t)
def zO_sr(a: Nat, r: Nat) -> Real:
    return sum(ze_s(a, t) * SO(am_s(a), ad(r, t)) for t in range(tri(DE_s + L_s - am_s(a))))
@table(nE_s, tri(D_s))
def zO_st(a: Nat, r: Nat) -> Real:
    return zO_sr(a, r) if dg(r) + am_s(a) < D_s else 0
def zO_s(a: Nat, r: Nat) -> Real:
    return zO_st(a, r) if dg(r) + am_s(a) < D_s else zO_sr(a, r)
def zW_sr(a: Nat, r: Nat) -> Real:
    return sum(ze_s(a, t) * SW(am_s(a), ad(r, t)) for t in range(tri(DE_s + L_s - am_s(a))))
@table(nE_s, tri(DE_s + L_s))
def zW_st(a: Nat, r: Nat) -> Real:
    return zW_sr(a, r) if dg(r) + am_s(a) < DE_s + L_s else 0
def zW_s(a: Nat, r: Nat) -> Real:
    return zW_st(a, r) if dg(r) + am_s(a) < DE_s + L_s else zW_sr(a, r)
def zC_sr(a: Nat, i: Nat) -> Real:
    return sum(Cc(am_s(a), i, t) * zO_s(a, ci(i, t)) for t in range(cn(i)))
@table(nE_s, tri(D_s))
def zC_st(a: Nat, i: Nat) -> Real:
    return zC_sr(a, i) if dg(i) + am_s(a) < D_s else 0
def zC_s(a: Nat, i: Nat) -> Real:
    return zC_st(a, i) if dg(i) + am_s(a) < D_s else zC_sr(a, i)
def Nm_s(m: Nat) -> Real:
    return 1 if m == 0 else 1 / 2
@table(nE_s, nE_s)
def Mc_s(a: Nat, b: Nat) -> Real:
    return Mb_s(a, b) + Nm_s(am_s(a)) * (sum(ze_s(b, r) * zW_s(a, r) for r in range(tri(DE_s + L_s - am_s(a)))) - sum(zC_s(a, i) * zC_s(b, i) for i in range(tri(D_s - am_s(a))))) / (4 * lz_s) if am_s(a) == am_s(b) else 0
def Yv_sr(a: Nat, r: Nat) -> Real:
    return Nm_s(am_s(a)) * (zO_s(a, r) + sum((Mc_s(a, b) * PL_s(b, r) if am_s(b) == am_s(a) else 0) for b in range(nE_s)))
@table(nE_s, tri(D_s))
def Yv_st(a: Nat, r: Nat) -> Real:
    return Yv_sr(a, r) if dg(r) + am_s(a) < D_s else 0
def Yv_s(a: Nat, r: Nat) -> Real:
    return Yv_st(a, r) if dg(r) + am_s(a) < D_s else Yv_sr(a, r)
@table(2, tri(K_s + L_s))
def fl_s(p: Nat, t: Nat) -> Real:
    return uc_s(p, cc(t)) if bb(t) == 0 and cc(t) < K_s else 0
@table(tri(K_s + L_s))
def Qp_s(t: Nat) -> Real:
    return sum((fl_s(0, r) * H_s(ix(bb(t) - bb(r), cc(t) - cc(r))) if bb(r) <= bb(t) and cc(r) <= cc(t) and dg(t) < dg(r) + (L_s) else 0) for r in range(tri(K_s))) + fl_s(1, t)
@table(nn_s, DX, DX)
def r1_s(A: Nat, b: Nat, i: Nat) -> Real:
    return ch(b, i) * Ax_s(A) ** i * Ay_s(A) ** (b - i)
@table(nn_s, DX, DX)
def r2_s(A: Nat, c: Nat, l: Nat) -> Real:
    return ch(c, l) * Ay_s(A) ** l * (-Ax_s(A)) ** (c - l)
@table(nn_s, 3, tri(2 * (D_s + K_s + L_s)))
def Bm_s(A: Nat, e: Nat, r: Nat) -> Real:
    return sum(sum(r1_s(A, bb(r), i) * r2_s(A, cc(r), l) * JJ(2 - e, i + l, bb(r) - i + (cc(r) - l)) for l in range(cc(r) + 1)) for i in range(bb(r) + 1))
@table(nn_s, 2, tri(2 * D_s + K_s + L_s))
def Um_s(A: Nat, e: Nat, r: Nat) -> Real:
    return sh_s(A) * sum(Qp_s(t) * Bm_s(A, e, ad(r, t)) for t in range(tri(K_s + L_s))) - Zs_s(A) * sum(fl_s(0, t) * Bm_s(A, e + 1, ad(r, t)) for t in range(tri(K_s)))
@table(nn_s, tri(2 * D_s))
def U2_s(A: Nat, r: Nat) -> Real:
    return sh_s(A) * sum(Qp_s(t) * Um_s(A, 0, ad(r, t)) for t in range(tri(K_s + L_s))) - Zs_s(A) * sum(fl_s(0, t) * Um_s(A, 1, ad(r, t)) for t in range(tri(K_s)))
def SU_sr(A: Nat, m: Nat, r: Nat) -> Real:
    return sum(Rho(m, t) * Um_s(A, 0, ad(r, t)) for t in range(tri(2 * m + 1)))
@table(nn_s, D_s, tri(2 * D_s))
def SU_st(A: Nat, m: Nat, r: Nat) -> Real:
    return SU_sr(A, m, r) if dg(r) + 2 * m < 2 * D_s else 0
def SU_s(A: Nat, m: Nat, r: Nat) -> Real:
    return SU_st(A, m, r) if dg(r) + 2 * m < 2 * D_s else SU_sr(A, m, r)
def ST_sr(A: Nat, m: Nat, r: Nat) -> Real:
    return sum(Rho(m, t) * U2_s(A, ad(r, t)) for t in range(tri(2 * m + 1)))
@table(nn_s, D_s, tri(2 * D_s))
def ST_st(A: Nat, m: Nat, r: Nat) -> Real:
    return ST_sr(A, m, r) if dg(r) + 2 * m < 2 * D_s else 0
def ST_s(A: Nat, m: Nat, r: Nat) -> Real:
    return ST_st(A, m, r) if dg(r) + 2 * m < 2 * D_s else ST_sr(A, m, r)
def CU_sr(A: Nat, m: Nat, i: Nat, j: Nat) -> Real:
    return sum(Cc(m, j, t) * SU_s(A, m, ad(ci(j, t), i)) for t in range(cn(j)))
@table(nn_s, tet(D_s), tri(D_s))
def CU_st(A: Nat, u: Nat, j: Nat) -> Real:
    return CU_sr(A, rowm(u), rowi(u), j) if dg(j) + rowm(u) < D_s else 0
def CU_s(A: Nat, m: Nat, i: Nat, j: Nat) -> Real:
    return CU_st(A, row(m, i), j) if rowm(row(m, i)) == m and rowi(row(m, i)) == i and dg(j) + m < D_s else CU_sr(A, m, i, j)
def Gr_s(A: Nat, m: Nat, r: Nat, t: Nat) -> Real:
    return sum(CU_s(A, m, r, j) * CU_s(A, m, t, j) for j in range(tri(D_s - m)))
def Lm_s(m: Nat, r: Nat, t: Nat) -> Real:
    return ((real(m + bb(t) + cc(t)) + 1) ** 2 - 1 / 4) * S0(m, ad(r, t)) - bb(t) * (real(bb(t)) - 1) * S0(m, ad(r, ix(bb(t) - 2, cc(t)))) - cc(t) * (real(cc(t)) - 1) * S0(m, ad(r, ix(bb(t), cc(t) - 2)))
def Big_s(m: Nat, r: Nat, t: Nat) -> Real:
    return ka_s * Lm_s(m, r, t) + sum(SU_s(A, m, ad(r, t)) - (ST_s(A, m, ad(r, t)) - (2 * Gr_s(A, m, r, t) if t < r else (Gr_s(A, m, r, t) if t == r else 0))) / la_s(A) for A in range(nn_s)) - (sum((PL_s(a, r) * Yv_s(a, t) if am_s(a) == m else 0) for a in range(nE_s)) if m < L_s else 0)
assert all(psd(tri(D_s - m), lambda r, t: Big_s(m, r, t)) for m in range(D_s))
En_s = -Ne_s * nuu_s - sum(hc_s(k) ** 2 for k in range(tri(dF_s(40)))) / 2 - 2 * sum(oc_s(a) * Sg_s(a, a) for a in range(nE_s))
def gn(i: Nat) -> Nat: ...
def gm(i: Nat) -> Nat: ...
def ga(i: Nat, j: Nat) -> Real: ...
def gc(i: Nat, j: Nat, k: Nat) -> Real: ...
def gv(i: Nat, j: Nat, k: Nat) -> Real: ...
def dGN() -> Nat: ...
GN = dGN()
def hU(s: Nat) -> Nat:
    return 5 if s == 0 else (3 if s == 1 else 8)
def hZ(s: Nat, A: Nat) -> Real:
    return (6 if s == 1 else 10) if A == 0 else (6 if s == 2 else 0)
def hz(A: Nat) -> Real:
    return 0 if A == 0 else 0.3457
@table(3, GN, GN)
def gp(s: Nat, a: Nat, b: Nat) -> Real:
    return ga(s, a) + ga(s, b)
@table(3, GN, GN, 3)
def gP(s: Nat, a: Nat, b: Nat, k: Nat) -> Real:
    return (ga(s, a) * gc(s, a, k) + ga(s, b) * gc(s, b, k)) / gp(s, a, b)
def gd(s: Nat, a: Nat, b: Nat) -> Real:
    return sum((gc(s, a, k) - gc(s, b, k)) ** 2 for k in range(3))
@table(3, GN, GN)
def gS(s: Nat, a: Nat, b: Nat) -> Real:
    return exp(-(ga(s, a) * ga(s, b) / gp(s, a, b)) * gd(s, a, b)) * sqrt(pi / gp(s, a, b)) ** 3
sqp = 2 / sqrt(pi)
def cou(p: Real, d: Real) -> Real:
    return erf(sqrt(p * d)) / sqrt(d) if 0.00000000000000000001 < min(p, d) else sqp * sqrt(p) * boys(0, p * d)
@table(3, GN, GN)
def gH(s: Nat, a: Nat, b: Nat) -> Real:
    return gS(s, a, b) * (ga(s, a) * ga(s, b) / gp(s, a, b) * (3 - 2 * (ga(s, a) * ga(s, b) / gp(s, a, b)) * gd(s, a, b)) - sum(hZ(s, A) * cou(gp(s, a, b), gP(s, a, b, 0) ** 2 + gP(s, a, b, 1) ** 2 + (gP(s, a, b, 2) - hz(A)) ** 2) for A in range(2)))
def eri(s: Nat, a: Nat, b: Nat, c: Nat, d: Nat) -> Real:
    return gS(s, a, b) * gS(s, c, d) * cou(gp(s, a, b) * gp(s, c, d) / (gp(s, a, b) + gp(s, c, d)), sum((gP(s, a, b, k) - gP(s, c, d, k)) ** 2 for k in range(3)))
@table(3, 9, GN)
def gs(s: Nat, i: Nat, c: Nat) -> Real:
    return gv(s, i, c) - sum(sum(sum(gv(s, i, a) * gS(s, a, b) * gs(s, j, b) for b in range(gn(s))) for a in range(gn(s))) / sum(sum(gs(s, j, a) * gS(s, a, b) * gs(s, j, b) for b in range(gn(s))) for a in range(gn(s))) * gs(s, j, c) for j in range(i))
@table(3, 9)
def gN(s: Nat, i: Nat) -> Real:
    return sum(sum(gs(s, i, a) * gS(s, a, b) * gs(s, i, b) for b in range(gn(s))) for a in range(gn(s)))
assert all(0 < ga(s, a) for s in range(3) for a in range(gn(s)))
assert all(0 < gN(s, i) for s in range(3) for i in range(9))
def go(i: Nat, j: Nat) -> Nat: ...
assert all(go(s, i) < 9 and (i == j or go(s, i) != go(s, j) or i // hU(s) != j // hU(s)) for s in range(3) for i in range(2 * hU(s)) for j in range(2 * hU(s)))
@table(3, 16, GN)
def gC(s: Nat, i: Nat, a: Nat) -> Real:
    return gs(s, go(s, i), a) / sqrt(gN(s, go(s, i)))
@table(3, GN, GN)
def gU(s: Nat, a: Nat, b: Nat) -> Real:
    return sum((gC(s, i, a) * gC(s, i, b) if i < hU(s) else 0) for i in range(2 * hU(s)))
@table(3, GN, GN)
def gW(s: Nat, a: Nat, b: Nat) -> Real:
    return sum((0 if i < hU(s) else gC(s, i, a) * gC(s, i, b)) for i in range(2 * hU(s)))
@table(3, GN, GN)
def gT(s: Nat, a: Nat, b: Nat) -> Real:
    return gU(s, a, b) + gW(s, a, b)
def gG(s: Nat, a: Nat, b: Nat, c: Nat, d: Nat) -> Real:
    return gT(s, a, b) * gT(s, c, d) - (gU(s, a, d) * gU(s, b, c) + gW(s, a, d) * gW(s, b, c) + gU(s, a, c) * gU(s, b, d) + gW(s, a, c) * gW(s, b, d)) / 2
def g3(s: Nat, a: Nat, b: Nat, c: Nat, d: Nat) -> Real:
    return eri(s, a, b, c, d) * gG(s, a, b, c, d)
def g4(s: Nat, a: Nat, b: Nat) -> Real:
    return sum(sum((2 * g3(s, a, b, c, d) if d < c else (g3(s, a, b, c, d) if d == c else 0)) for d in range(gn(s))) for c in range(gn(s)))
@table(3)
def EH(s: Nat) -> Real:
    return sum(sum(gT(s, a, b) * gH(s, a, b) for b in range(gn(s))) for a in range(gn(s))) + sum(sum((2 * g4(s, a, b) if b < a else (g4(s, a, b) if b == a else 0)) for b in range(gn(s))) for a in range(gn(s))) / 2
assert nn_n == 1 and nn_c == 1 and nn_m == 2 and nn_s == 2 and 0 < tau_n and 0 < tau_c and 0 < tau_m and 0 < tau_s
Emax = show(EH(0)) + show(EH(1)) + 67
assert show(EH(2) + 60 / 0.3457) <= show(show(En_n * tau_n) + show(En_c * tau_c) + 67)
assert show(Emax) < show(En_m * tau_m + 60 / 0.3178) and 0 <= show(En_s * tau_s + 60 / 0.17) and Emax < 0
```

The certificate's arrays, by value or by size: dD_n = 35; dDE_n = 29; dL_n = 12; dnE_n = 749; dnI_n = 5; dnn_n = 1; dK_n = 40; dtau_n = 2.564102564102564; dnuu_n = 0.18870851782015338; deps_n = 1e-06; dMM_n = 178.1562638008689; dlz_n = 0.16692960917332844; q_n: 749; xo_n: 81; sh_n = [1.0]; th_n = [0.034734673262238544]; la_n = [1302.859759789724, 0.16692960917332844]; pk_n: 12; pd_n: 749 × 435; fd_n: 12 × 78; hc_n: 78; Z_n: 78 × 749 × 5; xd_n: 2 × 290838; oc_n: 749; pq_n: 2 × 40 × 2; sz_n: 81; ea_n: 81 × 409; ei_n: 81 × 409; po_n: 749 × 5; tz_n: 81; ta_n: 81 × 409; ti_n: 81 × 409; tp_n: 749 × 5; dD_c = 31; dDE_c = 29; dL_c = 10; dnE_c = 528; dnI_c = 5; dnn_c = 1; dK_c = 38; dtau_c = 1.923076923076923; dnuu_c = 0.12684229976948602; deps_c = 1e-06; dMM_c = 94.98342620411967; dlz_c = 0.4697466556008019; q_c: 528; xo_c: 81; sh_c = [1.0]; th_c = [0.023449270951441163]; la_c = [792.8929665941279, 0.4697466556008019]; pk_c: 10; pd_c: 528 × 435; fd_c: 10 × 55; hc_c: 55; Z_c: 55 × 528 × 5; xd_c: 2 × 166496; oc_c: 528; pq_c: 2 × 40 × 2; sz_c: 81; ea_c: 81 × 328; ei_c: 81 × 328; po_c: 528 × 5; tz_c: 81; ta_c: 81 × 328; ti_c: 81 × 328; tp_c: 528 × 5; dD_m = 36; dDE_m = 29; dL_m = 11; dnE_m = 695; dnI_m = 9; dnn_m = 2; dK_m = 40; dtau_m = 2.127659574468085; dnuu_m = 0.15932888970352832; deps_m = 1e-06; dMM_m = 262.0367202536684; dlz_m = 0.3910689461335278; q_m: 695; xo_m: 81; ….

The calls to `show` printed:

```text
[-37.65877839125064982063872 +/- 2.00e-26]
[-128.5440639127545165700212 +/- 1.90e-23]
[-102.8766943031340741700956 +/- 2.43e-23]
[-38.87768299457663452863538 +/- 7.12e-25]
[-130.9905589226466185751555 +/- 4.30e-23]
[-102.8682419172232531037908 +/- 3.64e-23]
[-99.14393110237206096507956 +/- 1.30e-24]
[-99.20284230400516639065990 +/- 1.12e-24]
[16.86284115339788895114471 +/- 3.89e-24]
```

## Proof

Comments that start with `-->` or `/->` are Lean's own output: what is new in the first goal and its hypotheses before the next tactic, apart from very long entries. In them, … is a subterm that hasn't changed since that goal or hypothesis was last shown.

```lean
lemma S0_eq ( m r : ℕ) : Numerics.S0  m r=Numerics.S0r  m r := by
  unfold Numerics.S0; split
  --> h✝ : Numerics.dg r + 2 * m < 2 * Numerics.DM  ⊢ Numerics.S0t m r = Numerics.S0r m r
  · rename_i h; unfold Numerics.S0t; /-> h : Numerics.dg r + 2 * m < 2 * Numerics.DM  ⊢ (if Numerics.dg r + 2 * m < 2 * Numerics.DM then Numerics.S0r m r else 0) = Numerics.S0r m r -/ first | exact if_pos h | (rw [h.1,h.2.1]; exact if_pos h.2.2)
  --> h✝ : ¬Numerics.dg r + 2 * m < 2 * Numerics.DM  ⊢ Numerics.S0r m r = Numerics.S0r m r
  · rfl
lemma SO_eq ( m r : ℕ) : Numerics.SO  m r=Numerics.SOr  m r := by
  unfold Numerics.SO; split
  --> h✝ : Numerics.dg r + 2 * m < 2 * Numerics.DM  ⊢ Numerics.SOt m r = Numerics.SOr m r
  · rename_i h; unfold Numerics.SOt; /-> h : Numerics.dg r + 2 * m < 2 * Numerics.DM  ⊢ (if Numerics.dg r + 2 * m < 2 * Numerics.DM then Numerics.SOr m r else 0) = Numerics.SOr m r -/ first | exact if_pos h | (rw [h.1,h.2.1]; exact if_pos h.2.2)
  --> h✝ : ¬Numerics.dg r + 2 * m < 2 * Numerics.DM  ⊢ Numerics.SOr m r = Numerics.SOr m r
  · rfl
lemma SW_eq ( m r : ℕ) : Numerics.SW  m r=Numerics.SWr  m r := by
  unfold Numerics.SW; split
  --> h✝ : Numerics.dg r + 2 * m < 2 * Numerics.DM  ⊢ Numerics.SWt m r = Numerics.SWr m r
  · rename_i h; unfold Numerics.SWt; /-> h : Numerics.dg r + 2 * m < 2 * Numerics.DM  ⊢ (if Numerics.dg r + 2 * m < 2 * Numerics.DM then Numerics.SWr m r else 0) = Numerics.SWr m r -/ first | exact if_pos h | (rw [h.1,h.2.1]; exact if_pos h.2.2)
  --> h✝ : ¬Numerics.dg r + 2 * m < 2 * Numerics.DM  ⊢ Numerics.SWr m r = Numerics.SWr m r
  · rfl
lemma SV_eq ( m r : ℕ) : Numerics.SV  m r=Numerics.SVr  m r := by
  unfold Numerics.SV; split
  --> h✝ : Numerics.dg r + 2 * m < 2 * Numerics.DM  ⊢ Numerics.SVt m r = Numerics.SVr m r
  · rename_i h; unfold Numerics.SVt; /-> h : Numerics.dg r + 2 * m < 2 * Numerics.DM  ⊢ (if Numerics.dg r + 2 * m < 2 * Numerics.DM then Numerics.SVr m r else 0) = Numerics.SVr m r -/ first | exact if_pos h | (rw [h.1,h.2.1]; exact if_pos h.2.2)
  --> h✝ : ¬Numerics.dg r + 2 * m < 2 * Numerics.DM  ⊢ Numerics.SVr m r = Numerics.SVr m r
  · rfl
lemma Cc_eq ( m i j : ℕ) : Numerics.Cc  m i j=Numerics.Ccr  m i j := by
  unfold Numerics.Cc; split
  --> h✝ : Numerics.rowm (Numerics.row m i) = m ∧ Numerics.rowi (Numerics.row m i) = i ∧ j < Numerics.cn i
  --> ⊢ Numerics.Cct (Numerics.row m i) j = Numerics.Ccr m i j
  · rename_i h; unfold Numerics.Cct; /-> h : Numerics.rowm (Numerics.row m i) = m ∧ Numerics.rowi (Numerics.row m i) = i ∧ j < Numerics.cn i  ⊢ (if j < Numerics.cn (Numerics.rowi (Numerics.row m i)) then Numerics.Ccr (Numerics.rowm (Numerics.row m i)) (Numerics.rowi (Numerics.row m i)) j else 0) = Numerics.Ccr m i j -/ first | exact if_pos h | (rw [h.1,h.2.1]; exact if_pos h.2.2)
  --> h✝ : ¬(Numerics.rowm (Numerics.row m i) = m ∧ Numerics.rowi (Numerics.row m i) = i ∧ j < Numerics.cn i)
  --> ⊢ Numerics.Ccr m i j = Numerics.Ccr m i j
  · rfl
lemma CS_eq ( m i j : ℕ) : Numerics.CS  m i j=Numerics.CSr  m i j := by
  unfold Numerics.CS; split
  --> h✝ : Numerics.rowm (Numerics.row m i) = m ∧ Numerics.rowi (Numerics.row m i) = i ∧ j < Numerics.tri (Numerics.dg i + 1)
  --> ⊢ Numerics.CSt (Numerics.row m i) j = Numerics.CSr m i j
  · rename_i h; unfold Numerics.CSt; /-> h : Numerics.rowm (Numerics.row m i) = m ∧ Numerics.rowi (Numerics.row m i) = i ∧ j < Numerics.tri (Numerics.dg i + 1)  ⊢ (if j < Numerics.tri (Numerics.dg (Numerics.rowi (Numerics.row m i)) + 1) then Numerics.CSr (Numerics.rowm (Numerics.row m i)) (Numerics.rowi (Numerics.row m i)) j else 0) = Numerics.CSr m i j -/ first | exact if_pos h | (rw [h.1,h.2.1]; exact if_pos h.2.2)
  --> h✝ : ¬(Numerics.rowm (Numerics.row m i) = m ∧ Numerics.rowi (Numerics.row m i) = i ∧ j < Numerics.tri (Numerics.dg i + 1))
  --> ⊢ Numerics.CSr m i j = Numerics.CSr m i j
  · rfl
lemma PV_n_eq (a r : ℕ) : Numerics.PV_n a r=Numerics.PV_nr a r := by
  unfold Numerics.PV_n; split
  --> h✝ : Numerics.dg r + Numerics.am_n a < Numerics.DE_n  ⊢ Numerics.PV_nt a r = Numerics.PV_nr a r
  · rename_i h; unfold Numerics.PV_nt; /-> h : Numerics.dg r + Numerics.am_n a < Numerics.DE_n  ⊢ (if Numerics.dg r + Numerics.am_n a < Numerics.DE_n then Numerics.PV_nr a r else 0) = Numerics.PV_nr a r -/ first | exact if_pos h | (rw [h.1,h.2.1]; exact if_pos h.2.2)
  --> h✝ : ¬Numerics.dg r + Numerics.am_n a < Numerics.DE_n  ⊢ Numerics.PV_nr a r = Numerics.PV_nr a r
  · rfl
lemma PL_n_eq (a r : ℕ) : Numerics.PL_n a r=Numerics.PL_nr a r := by
  unfold Numerics.PL_n; split
  --> h✝ : Numerics.dg r + Numerics.am_n a < Numerics.D_n  ⊢ Numerics.PL_nt a r = Numerics.PL_nr a r
  · rename_i h; unfold Numerics.PL_nt; /-> h : Numerics.dg r + Numerics.am_n a < Numerics.D_n  ⊢ (if Numerics.dg r + Numerics.am_n a < Numerics.D_n then Numerics.PL_nr a r else 0) = Numerics.PL_nr a r -/ first | exact if_pos h | (rw [h.1,h.2.1]; exact if_pos h.2.2)
  --> h✝ : ¬Numerics.dg r + Numerics.am_n a < Numerics.D_n  ⊢ Numerics.PL_nr a r = Numerics.PL_nr a r
  · rfl
lemma ze_n_eq (a t : ℕ) : Numerics.ze_n a t=Numerics.ze_nr a t := by
  unfold Numerics.ze_n; split
  --> h✝ : Numerics.dg t + Numerics.am_n a < Numerics.DE_n + Numerics.L_n
  --> ⊢ Numerics.ze_nt a t = Numerics.ze_nr a t
  · rename_i h; unfold Numerics.ze_nt; /-> h : Numerics.dg t + Numerics.am_n a < Numerics.DE_n + Numerics.L_n  ⊢ (if Numerics.dg t + Numerics.am_n a < Numerics.DE_n + Numerics.L_n then Numerics.ze_nr a t else 0) = Numerics.ze_nr a t -/ first | exact if_pos h | (rw [h.1,h.2.1]; exact if_pos h.2.2)
  --> h✝ : ¬Numerics.dg t + Numerics.am_n a < Numerics.DE_n + Numerics.L_n
  --> ⊢ Numerics.ze_nr a t = Numerics.ze_nr a t
  · rfl
lemma zO_n_eq (a r : ℕ) : Numerics.zO_n a r=Numerics.zO_nr a r := by
  unfold Numerics.zO_n; split
  --> h✝ : Numerics.dg r + Numerics.am_n a < Numerics.D_n  ⊢ Numerics.zO_nt a r = Numerics.zO_nr a r
  · rename_i h; unfold Numerics.zO_nt; /-> h : Numerics.dg r + Numerics.am_n a < Numerics.D_n  ⊢ (if Numerics.dg r + Numerics.am_n a < Numerics.D_n then Numerics.zO_nr a r else 0) = Numerics.zO_nr a r -/ first | exact if_pos h | (rw [h.1,h.2.1]; exact if_pos h.2.2)
  --> h✝ : ¬Numerics.dg r + Numerics.am_n a < Numerics.D_n  ⊢ Numerics.zO_nr a r = Numerics.zO_nr a r
  · rfl
lemma zW_n_eq (a r : ℕ) : Numerics.zW_n a r=Numerics.zW_nr a r := by
  unfold Numerics.zW_n; split
  --> h✝ : Numerics.dg r + Numerics.am_n a < Numerics.DE_n + Numerics.L_n
  --> ⊢ Numerics.zW_nt a r = Numerics.zW_nr a r
  · rename_i h; unfold Numerics.zW_nt; /-> h : Numerics.dg r + Numerics.am_n a < Numerics.DE_n + Numerics.L_n  ⊢ (if Numerics.dg r + Numerics.am_n a < Numerics.DE_n + Numerics.L_n then Numerics.zW_nr a r else 0) = Numerics.zW_nr a r -/ first | exact if_pos h | (rw [h.1,h.2.1]; exact if_pos h.2.2)
  --> h✝ : ¬Numerics.dg r + Numerics.am_n a < Numerics.DE_n + Numerics.L_n
  --> ⊢ Numerics.zW_nr a r = Numerics.zW_nr a r
  · rfl
lemma zC_n_eq (a i : ℕ) : Numerics.zC_n a i=Numerics.zC_nr a i := by
  unfold Numerics.zC_n; split
  --> h✝ : Numerics.dg i + Numerics.am_n a < Numerics.D_n  ⊢ Numerics.zC_nt a i = Numerics.zC_nr a i
  · rename_i h; unfold Numerics.zC_nt; /-> h : Numerics.dg i + Numerics.am_n a < Numerics.D_n  ⊢ (if Numerics.dg i + Numerics.am_n a < Numerics.D_n then Numerics.zC_nr a i else 0) = Numerics.zC_nr a i -/ first | exact if_pos h | (rw [h.1,h.2.1]; exact if_pos h.2.2)
  --> h✝ : ¬Numerics.dg i + Numerics.am_n a < Numerics.D_n  ⊢ Numerics.zC_nr a i = Numerics.zC_nr a i
  · rfl
lemma Yv_n_eq (a r : ℕ) : Numerics.Yv_n a r=Numerics.Yv_nr a r := by
  unfold Numerics.Yv_n; split
  --> h✝ : Numerics.dg r + Numerics.am_n a < Numerics.D_n  ⊢ Numerics.Yv_nt a r = Numerics.Yv_nr a r
  · rename_i h; unfold Numerics.Yv_nt; /-> h : Numerics.dg r + Numerics.am_n a < Numerics.D_n  ⊢ (if Numerics.dg r + Numerics.am_n a < Numerics.D_n then Numerics.Yv_nr a r else 0) = Numerics.Yv_nr a r -/ first | exact if_pos h | (rw [h.1,h.2.1]; exact if_pos h.2.2)
  --> h✝ : ¬Numerics.dg r + Numerics.am_n a < Numerics.D_n  ⊢ Numerics.Yv_nr a r = Numerics.Yv_nr a r
  · rfl
lemma SU_n_eq (A m r : ℕ) : Numerics.SU_n A m r=Numerics.SU_nr A m r := by
  unfold Numerics.SU_n; split
  --> h✝ : Numerics.dg r + 2 * m < 2 * Numerics.D_n  ⊢ Numerics.SU_nt A m r = Numerics.SU_nr A m r
  · rename_i h; unfold Numerics.SU_nt; /-> h : Numerics.dg r + 2 * m < 2 * Numerics.D_n  ⊢ (if Numerics.dg r + 2 * m < 2 * Numerics.D_n then Numerics.SU_nr A m r else 0) = Numerics.SU_nr A m r -/ first | exact if_pos h | (rw [h.1,h.2.1]; exact if_pos h.2.2)
  --> h✝ : ¬Numerics.dg r + 2 * m < 2 * Numerics.D_n  ⊢ Numerics.SU_nr A m r = Numerics.SU_nr A m r
  · rfl
lemma ST_n_eq (A m r : ℕ) : Numerics.ST_n A m r=Numerics.ST_nr A m r := by
  unfold Numerics.ST_n; split
  --> h✝ : Numerics.dg r + 2 * m < 2 * Numerics.D_n  ⊢ Numerics.ST_nt A m r = Numerics.ST_nr A m r
  · rename_i h; unfold Numerics.ST_nt; /-> h : Numerics.dg r + 2 * m < 2 * Numerics.D_n  ⊢ (if Numerics.dg r + 2 * m < 2 * Numerics.D_n then Numerics.ST_nr A m r else 0) = Numerics.ST_nr A m r -/ first | exact if_pos h | (rw [h.1,h.2.1]; exact if_pos h.2.2)
  --> h✝ : ¬Numerics.dg r + 2 * m < 2 * Numerics.D_n  ⊢ Numerics.ST_nr A m r = Numerics.ST_nr A m r
  · rfl
lemma CU_n_eq (A m i j : ℕ) : Numerics.CU_n A m i j=Numerics.CU_nr A m i j := by
  unfold Numerics.CU_n; split
  --> h✝ : Numerics.rowm (Numerics.row m i) = m ∧ Numerics.rowi (Numerics.row m i) = i ∧ Numerics.dg j + m < Numerics.D_n
  --> ⊢ Numerics.CU_nt A (Numerics.row m i) j = Numerics.CU_nr A m i j
  · rename_i h; unfold Numerics.CU_nt; /-> h : Numerics.rowm (Numerics.row m i) = m ∧ Numerics.rowi (Numerics.row m i) = i ∧ Numerics.dg j + m < Numerics.D_n  ⊢ (if Numerics.dg j + Numerics.rowm (Numerics.row m i) < Numerics.D_n then Numerics.CU_nr A (Numerics.rowm (Numerics.row m i)) (Numerics.rowi (Numerics.row m i)) j else 0) = Numerics.CU_nr A m i j -/ first | exact if_pos h | (rw [h.1,h.2.1]; exact if_pos h.2.2)
  --> h✝ : ¬(Numerics.rowm (Numerics.row m i) = m ∧ Numerics.rowi (Numerics.row m i) = i ∧ Numerics.dg j + m < Numerics.D_n)
  --> ⊢ Numerics.CU_nr A m i j = Numerics.CU_nr A m i j
  · rfl
lemma PV_c_eq (a r : ℕ) : Numerics.PV_c a r=Numerics.PV_cr a r := by
  unfold Numerics.PV_c; split
  --> h✝ : Numerics.dg r + Numerics.am_c a < Numerics.DE_c  ⊢ Numerics.PV_ct a r = Numerics.PV_cr a r
  · rename_i h; unfold Numerics.PV_ct; /-> h : Numerics.dg r + Numerics.am_c a < Numerics.DE_c  ⊢ (if Numerics.dg r + Numerics.am_c a < Numerics.DE_c then Numerics.PV_cr a r else 0) = Numerics.PV_cr a r -/ first | exact if_pos h | (rw [h.1,h.2.1]; exact if_pos h.2.2)
  --> h✝ : ¬Numerics.dg r + Numerics.am_c a < Numerics.DE_c  ⊢ Numerics.PV_cr a r = Numerics.PV_cr a r
  · rfl
lemma PL_c_eq (a r : ℕ) : Numerics.PL_c a r=Numerics.PL_cr a r := …  -- left out, as it's much like another proof
lemma ze_c_eq (a t : ℕ) : Numerics.ze_c a t=Numerics.ze_cr a t := …  -- left out, as it's much like another proof
lemma zO_c_eq (a r : ℕ) : Numerics.zO_c a r=Numerics.zO_cr a r := …  -- left out, as it's much like another proof
lemma zW_c_eq (a r : ℕ) : Numerics.zW_c a r=Numerics.zW_cr a r := …  -- left out, as it's much like another proof
lemma zC_c_eq (a i : ℕ) : Numerics.zC_c a i=Numerics.zC_cr a i := …  -- left out, as it's much like another proof
lemma Yv_c_eq (a r : ℕ) : Numerics.Yv_c a r=Numerics.Yv_cr a r := …  -- left out, as it's much like another proof
lemma SU_c_eq (A m r : ℕ) : Numerics.SU_c A m r=Numerics.SU_cr A m r := by
  unfold Numerics.SU_c; split
  --> h✝ : Numerics.dg r + 2 * m < 2 * Numerics.D_c  ⊢ Numerics.SU_ct A m r = Numerics.SU_cr A m r
  · rename_i h; unfold Numerics.SU_ct; /-> h : Numerics.dg r + 2 * m < 2 * Numerics.D_c  ⊢ (if Numerics.dg r + 2 * m < 2 * Numerics.D_c then Numerics.SU_cr A m r else 0) = Numerics.SU_cr A m r -/ first | exact if_pos h | (rw [h.1,h.2.1]; exact if_pos h.2.2)
  --> h✝ : ¬Numerics.dg r + 2 * m < 2 * Numerics.D_c  ⊢ Numerics.SU_cr A m r = Numerics.SU_cr A m r
  · rfl
lemma ST_c_eq (A m r : ℕ) : Numerics.ST_c A m r=Numerics.ST_cr A m r := by
  unfold Numerics.ST_c; split
  --> h✝ : Numerics.dg r + 2 * m < 2 * Numerics.D_c  ⊢ Numerics.ST_ct A m r = Numerics.ST_cr A m r
  · rename_i h; unfold Numerics.ST_ct; /-> h : Numerics.dg r + 2 * m < 2 * Numerics.D_c  ⊢ (if Numerics.dg r + 2 * m < 2 * Numerics.D_c then Numerics.ST_cr A m r else 0) = Numerics.ST_cr A m r -/ first | exact if_pos h | (rw [h.1,h.2.1]; exact if_pos h.2.2)
  --> h✝ : ¬Numerics.dg r + 2 * m < 2 * Numerics.D_c  ⊢ Numerics.ST_cr A m r = Numerics.ST_cr A m r
  · rfl
lemma CU_c_eq (A m i j : ℕ) : Numerics.CU_c A m i j=Numerics.CU_cr A m i j := by
  unfold Numerics.CU_c; split
  --> h✝ : Numerics.rowm (Numerics.row m i) = m ∧ Numerics.rowi (Numerics.row m i) = i ∧ Numerics.dg j + m < Numerics.D_c
  --> ⊢ Numerics.CU_ct A (Numerics.row m i) j = Numerics.CU_cr A m i j
  · rename_i h; unfold Numerics.CU_ct; /-> h : Numerics.rowm (Numerics.row m i) = m ∧ Numerics.rowi (Numerics.row m i) = i ∧ Numerics.dg j + m < Numerics.D_c  ⊢ (if Numerics.dg j + Numerics.rowm (Numerics.row m i) < Numerics.D_c then Numerics.CU_cr A (Numerics.rowm (Numerics.row m i)) (Numerics.rowi (Numerics.row m i)) j else 0) = Numerics.CU_cr A m i j -/ first | exact if_pos h | (rw [h.1,h.2.1]; exact if_pos h.2.2)
  --> h✝ : ¬(Numerics.rowm (Numerics.row m i) = m ∧ Numerics.rowi (Numerics.row m i) = i ∧ Numerics.dg j + m < Numerics.D_c)
  --> ⊢ Numerics.CU_cr A m i j = Numerics.CU_cr A m i j
  · rfl
lemma PV_m_eq (a r : ℕ) : Numerics.PV_m a r=Numerics.PV_mr a r := …  -- left out, as it's much like another proof
lemma PL_m_eq (a r : ℕ) : Numerics.PL_m a r=Numerics.PL_mr a r := …  -- left out, as it's much like another proof
lemma ze_m_eq (a t : ℕ) : Numerics.ze_m a t=Numerics.ze_mr a t := …  -- left out, as it's much like another proof
lemma zO_m_eq (a r : ℕ) : Numerics.zO_m a r=Numerics.zO_mr a r := …  -- left out, as it's much like another proof
lemma zW_m_eq (a r : ℕ) : Numerics.zW_m a r=Numerics.zW_mr a r := …  -- left out, as it's much like another proof
lemma zC_m_eq (a i : ℕ) : Numerics.zC_m a i=Numerics.zC_mr a i := …  -- left out, as it's much like another proof
lemma Yv_m_eq (a r : ℕ) : Numerics.Yv_m a r=Numerics.Yv_mr a r := …  -- left out, as it's much like another proof
lemma SU_m_eq (A m r : ℕ) : Numerics.SU_m A m r=Numerics.SU_mr A m r := by
  unfold Numerics.SU_m; split
  --> h✝ : Numerics.dg r + 2 * m < 2 * Numerics.D_m  ⊢ Numerics.SU_mt A m r = Numerics.SU_mr A m r
  · rename_i h; unfold Numerics.SU_mt; /-> h : Numerics.dg r + 2 * m < 2 * Numerics.D_m  ⊢ (if Numerics.dg r + 2 * m < 2 * Numerics.D_m then Numerics.SU_mr A m r else 0) = Numerics.SU_mr A m r -/ first | exact if_pos h | (rw [h.1,h.2.1]; exact if_pos h.2.2)
  --> h✝ : ¬Numerics.dg r + 2 * m < 2 * Numerics.D_m  ⊢ Numerics.SU_mr A m r = Numerics.SU_mr A m r
  · rfl
lemma ST_m_eq (A m r : ℕ) : Numerics.ST_m A m r=Numerics.ST_mr A m r := by
  unfold Numerics.ST_m; split
  --> h✝ : Numerics.dg r + 2 * m < 2 * Numerics.D_m  ⊢ Numerics.ST_mt A m r = Numerics.ST_mr A m r
  · rename_i h; unfold Numerics.ST_mt; /-> h : Numerics.dg r + 2 * m < 2 * Numerics.D_m  ⊢ (if Numerics.dg r + 2 * m < 2 * Numerics.D_m then Numerics.ST_mr A m r else 0) = Numerics.ST_mr A m r -/ first | exact if_pos h | (rw [h.1,h.2.1]; exact if_pos h.2.2)
  --> h✝ : ¬Numerics.dg r + 2 * m < 2 * Numerics.D_m  ⊢ Numerics.ST_mr A m r = Numerics.ST_mr A m r
  · rfl
lemma CU_m_eq (A m i j : ℕ) : Numerics.CU_m A m i j=Numerics.CU_mr A m i j := by
  unfold Numerics.CU_m; split
  --> h✝ : Numerics.rowm (Numerics.row m i) = m ∧ Numerics.rowi (Numerics.row m i) = i ∧ Numerics.dg j + m < Numerics.D_m
  --> ⊢ Numerics.CU_mt A (Numerics.row m i) j = Numerics.CU_mr A m i j
  · rename_i h; unfold Numerics.CU_mt; /-> h : Numerics.rowm (Numerics.row m i) = m ∧ Numerics.rowi (Numerics.row m i) = i ∧ Numerics.dg j + m < Numerics.D_m  ⊢ (if Numerics.dg j + Numerics.rowm (Numerics.row m i) < Numerics.D_m then Numerics.CU_mr A (Numerics.rowm (Numerics.row m i)) (Numerics.rowi (Numerics.row m i)) j else 0) = Numerics.CU_mr A m i j -/ first | exact if_pos h | (rw [h.1,h.2.1]; exact if_pos h.2.2)
  --> h✝ : ¬(Numerics.rowm (Numerics.row m i) = m ∧ Numerics.rowi (Numerics.row m i) = i ∧ Numerics.dg j + m < Numerics.D_m)
  --> ⊢ Numerics.CU_mr A m i j = Numerics.CU_mr A m i j
  · rfl
lemma PV_s_eq (a r : ℕ) : Numerics.PV_s a r=Numerics.PV_sr a r := …  -- left out, as it's much like another proof
lemma PL_s_eq (a r : ℕ) : Numerics.PL_s a r=Numerics.PL_sr a r := …  -- left out, as it's much like another proof
lemma ze_s_eq (a t : ℕ) : Numerics.ze_s a t=Numerics.ze_sr a t := …  -- left out, as it's much like another proof
lemma zO_s_eq (a r : ℕ) : Numerics.zO_s a r=Numerics.zO_sr a r := …  -- left out, as it's much like another proof
lemma zW_s_eq (a r : ℕ) : Numerics.zW_s a r=Numerics.zW_sr a r := …  -- left out, as it's much like another proof
lemma zC_s_eq (a i : ℕ) : Numerics.zC_s a i=Numerics.zC_sr a i := …  -- left out, as it's much like another proof
lemma Yv_s_eq (a r : ℕ) : Numerics.Yv_s a r=Numerics.Yv_sr a r := …  -- left out, as it's much like another proof
lemma SU_s_eq (A m r : ℕ) : Numerics.SU_s A m r=Numerics.SU_sr A m r := by
  unfold Numerics.SU_s; split
  --> h✝ : Numerics.dg r + 2 * m < 2 * Numerics.D_s  ⊢ Numerics.SU_st A m r = Numerics.SU_sr A m r
  · rename_i h; unfold Numerics.SU_st; /-> h : Numerics.dg r + 2 * m < 2 * Numerics.D_s  ⊢ (if Numerics.dg r + 2 * m < 2 * Numerics.D_s then Numerics.SU_sr A m r else 0) = Numerics.SU_sr A m r -/ first | exact if_pos h | (rw [h.1,h.2.1]; exact if_pos h.2.2)
  --> h✝ : ¬Numerics.dg r + 2 * m < 2 * Numerics.D_s  ⊢ Numerics.SU_sr A m r = Numerics.SU_sr A m r
  · rfl
lemma ST_s_eq (A m r : ℕ) : Numerics.ST_s A m r=Numerics.ST_sr A m r := by
  unfold Numerics.ST_s; split
  --> h✝ : Numerics.dg r + 2 * m < 2 * Numerics.D_s  ⊢ Numerics.ST_st A m r = Numerics.ST_sr A m r
  · rename_i h; unfold Numerics.ST_st; /-> h : Numerics.dg r + 2 * m < 2 * Numerics.D_s  ⊢ (if Numerics.dg r + 2 * m < 2 * Numerics.D_s then Numerics.ST_sr A m r else 0) = Numerics.ST_sr A m r -/ first | exact if_pos h | (rw [h.1,h.2.1]; exact if_pos h.2.2)
  --> h✝ : ¬Numerics.dg r + 2 * m < 2 * Numerics.D_s  ⊢ Numerics.ST_sr A m r = Numerics.ST_sr A m r
  · rfl
lemma CU_s_eq (A m i j : ℕ) : Numerics.CU_s A m i j=Numerics.CU_sr A m i j := by
  unfold Numerics.CU_s; split
  --> h✝ : Numerics.rowm (Numerics.row m i) = m ∧ Numerics.rowi (Numerics.row m i) = i ∧ Numerics.dg j + m < Numerics.D_s
  --> ⊢ Numerics.CU_st A (Numerics.row m i) j = Numerics.CU_sr A m i j
  · rename_i h; unfold Numerics.CU_st; /-> h : Numerics.rowm (Numerics.row m i) = m ∧ Numerics.rowi (Numerics.row m i) = i ∧ Numerics.dg j + m < Numerics.D_s  ⊢ (if Numerics.dg j + Numerics.rowm (Numerics.row m i) < Numerics.D_s then Numerics.CU_sr A (Numerics.rowm (Numerics.row m i)) (Numerics.rowi (Numerics.row m i)) j else 0) = Numerics.CU_sr A m i j -/ first | exact if_pos h | (rw [h.1,h.2.1]; exact if_pos h.2.2)
  --> h✝ : ¬(Numerics.rowm (Numerics.row m i) = m ∧ Numerics.rowi (Numerics.row m i) = i ∧ Numerics.dg j + m < Numerics.D_s)
  --> ⊢ Numerics.CU_sr A m i j = Numerics.CU_sr A m i j
  · rfl

-- Left out here: 62 repetitive declarations (fa0_m, fa1_m, fa2_m, …, ff2).
section
open MeasureTheory Filter Topology
noncomputable section
def ww (x : Space) : ℝ := 2/(1+(x 0^2+x 1^2+x 2^2))
def om (x : Space) : ℝ := √(ww x)
def xx (x : Space) : ℝ := ww x*x 2
def yy (x : Space) : ℝ := ww x-1
lemma nsq (x : Space) : ‖x‖^2=x 0^2+x 1^2+x 2^2 := by simp [EuclideanSpace.norm_sq_eq,Fin.sum_univ_three]
lemma ww_pos (x) : 0<ww x := by unfold ww; positivity
lemma om_pos (x) : 0<om x := Real.sqrt_pos.2 (ww_pos x)
lemma om_sq (x) : om x^2=ww x := Real.sq_sqrt (ww_pos x).le
lemma ww_eq (x) : ww x*(1+(x 0^2+x 1^2+x 2^2))=2 := by unfold ww; /-> ⊢ 2 / … * (1 + (x.ofLp 0 ^ 2 + x.ofLp 1 ^ 2 + x.ofLp 2 ^ 2)) = 2 -/ field_simp
lemma ww_n (x) : ww x=2/(1+‖x‖^2) := by rw [nsq,ww]
lemma ww_le (x) : ww x≤2 := by rw [ww_n]; /-> ⊢ 2 / (1 + ‖x‖ ^ 2) ≤ 2 -/ exact div_le_self (by norm_num) (by simp)
lemma om_le (x) : om x≤2 := by nlinarith [om_sq x,ww_le x]
@[fun_prop] lemma ww_c : Continuous ww := by
  unfold ww; /-> ⊢ Continuous fun x => 2 / (1 + (x.ofLp 0 ^ 2 + x.ofLp 1 ^ 2 + x.ofLp 2 ^ 2)) -/ exact continuous_const.div (by fun_prop) fun x=>by positivity
@[fun_prop] lemma om_c : Continuous om := ww_c.sqrt
@[fun_prop] lemma xx_c : Continuous xx := by unfold xx; /-> ⊢ Continuous fun x => ww x * x.ofLp 2 -/ fun_prop
@[fun_prop] lemma yy_c : Continuous yy := by unfold yy; /-> ⊢ Continuous fun x => ww x - 1 -/ fun_prop
@[fun_prop] def BC {α E : Type} [TopologicalSpace α] [NormedCommRing E] (f : α→E) : Prop := Continuous f ∧ ∃ C, ∀ x, ‖f x‖≤C
section
variable {α E : Type} [TopologicalSpace α] [NormedCommRing E] {f g : α→E}
@[fun_prop] lemma BC.const (c : E) : BC fun _ : α=>c := ⟨continuous_const,_,fun _=>le_rfl⟩
@[fun_prop] lemma BC.add (h : BC f) (k : BC g) : BC fun x=>f x+g x := by
  obtain ⟨a,C,b⟩:=h; obtain ⟨c,D,d⟩:=k; /-> a : Continuous[inst✝¹, PseudoMetricSpace.toUniformSpace.toTopologicalSpace] f;  C : ℝ;  b : ∀ (x : α), ‖f x‖ ≤ C;  c : Continuous[inst✝¹, PseudoMetricSpace.toUniformSpace.toTopologicalSpace] g;  D : ℝ;  d : ∀ (x : α), ‖g x‖ ≤ D -/ exact ⟨a.add c,_,fun x=>norm_add_le_of_le (b x) (d x)⟩
@[fun_prop] lemma BC.mul (h : BC f) (k : BC g) : BC fun x=>f x*g x := by
  obtain ⟨a,C,b⟩:=h; obtain ⟨c,D,d⟩:=k; exact ⟨a.mul c,_,fun x=>norm_mul_le_of_le (b x) (d x)⟩
@[fun_prop] lemma BC.neg (h : BC f) : BC fun x=> -f x := by simpa using (BC.const (-1)).mul h
@[fun_prop] lemma BC.sub (h : BC f) (k : BC g) : BC fun x=>f x-g x := by simpa [sub_eq_add_neg] using h.add k.neg
@[fun_prop] lemma BC.pow (h : BC f) (n : ℕ) : BC fun x=>f x^n := by
  induction n with
  --> ⊢ BC fun x => f x ^ 0
  | zero => simpa using BC.const 1
  --> k : BC fun x => f x ^ n  ⊢ BC fun x => f x ^ (n + 1)
  | succ n k => simpa [pow_succ] using k.mul h
@[fun_prop] lemma BC.sum {ι : Type} (s : Finset ι) {f : ι→α→E} (h : ∀ i, BC (f i)) : BC fun x=>∑ i∈s, f i x := by
  classical
  induction s using Finset.induction with
  --> ⊢ BC fun x => ∑ i ∈ ∅, f i x
  | empty => simpa using BC.const 0
  --> a : ι;  n : a ∉ s;  k : BC fun x => ∑ i ∈ s, f i x  ⊢ BC fun x => ∑ i ∈ insert a s, f i x
  | insert a s n k => simpa [n] using (h a).add k
@[fun_prop] lemma BC.ofReal {f : α→ℝ} (h : BC f) : BC fun x=>(f x:ℂ) := ⟨Complex.continuous_ofReal.comp h.1,by simpa using h.2⟩
@[fun_prop] lemma BC.re {f : α→ℂ} (h : BC f) : BC fun x=>(f x).re := ⟨Complex.continuous_re.comp h.1,h.2.imp fun _ k x=>(Complex.abs_re_le_norm _).trans (k x)⟩
lemma BC.int [MeasurableSpace α] [OpensMeasurableSpace α] [SecondCountableTopology E] {μ : Measure α} [IsFiniteMeasure μ] (h : BC f) : Integrable f μ := by
  obtain ⟨a,C,b⟩:=h; /-> a : Continuous[inst✝⁵, PseudoMetricSpace.toUniformSpace.toTopologicalSpace] f;  C : ℝ;  b : ∀ (x : α), ‖f x‖ ≤ C -/ exact .of_bound a.aestronglyMeasurable C (.of_forall b)
lemma BC.imul [MeasurableSpace α] [OpensMeasurableSpace α] {μ : Measure α} {f W : α→ℝ} (k : Integrable W μ) (h : BC f) : Integrable (fun x=>W x*f x) μ := by
  obtain ⟨a,C,b⟩:=h; /-> a : Continuous[inst✝², _] f;  C : ℝ;  b : ∀ (x : α), ‖f x‖ ≤ C -/ exact k.mul_bdd a.aestronglyMeasurable (.of_forall b)
lemma BC.cs (h : Continuous f) (k : HasCompactSupport f) : BC f := ⟨h,h.bounded_above_of_compact_support k⟩
def BC.b (h : BC f) : BoundedContinuousFunction α E := .ofNormedAddCommGroup f h.1 _ h.2.choose_spec
@[simp] lemma BC.b_ap (h : BC f) (x) : h.b x=f x := rfl
lemma bcf (f : BoundedContinuousFunction α E) : BC fun x=>f x := ⟨f.continuous,_,f.norm_coe_le_norm⟩
end
macro "bi" : tactic => `(tactic| (intros; apply BC.int; fun_prop))
@[fun_prop] lemma om_b : BC om := ⟨om_c,2,fun x=>by simpa [abs_of_pos (om_pos x)] using om_le x⟩
@[fun_prop] lemma ww_b : BC ww := by simpa [om_sq] using om_b.pow 2
def Oo (n : ℕ) (f : Space→ℝ) : Prop := ∃ g, BC g ∧ ∀ x, f x=om x^n*g x
section
variable {n m : ℕ} {f g : Space→ℝ}
lemma Oo.of (h : BC fun x=>f x/om x^n) : Oo n f := ⟨_,h,fun x=>by have := om_pos x; /-> this : 0 < om x  ⊢ f x = om x ^ n * (f x / om x ^ n) -/ field_simp⟩
lemma Oo.bc (h : Oo n f) : BC f := by obtain ⟨g,a,b⟩:=h; rw [funext b]; /-> g : Space → ℝ;  a : BC g;  b : ∀ (x : Space), f x = om x ^ n * g x  ⊢ BC fun x => om x ^ n * g x -/ fun_prop
lemma BC.o (h : BC f) : Oo 0 f := ⟨f,h,by simp⟩
lemma Oo.eq (h : Oo n f) (k : ∀ x, g x=f x) : Oo n g := by rwa [funext k]
lemma Oo.mul (h : Oo n f) (k : Oo m g) : Oo (n+m) fun x=>f x*g x := by
  obtain ⟨_,a,b⟩:=h; obtain ⟨_,c,d⟩:=k; /-> a : BC w✝¹;  b : ∀ (x : Space), f x = om x ^ n * w✝¹ x;  c : BC w✝;  d : ∀ (x : Space), g x = om x ^ m * w✝ x -/ exact ⟨_,a.mul c,fun x=>by simp only [b,d]; /-> x : Space  ⊢ om x ^ n * w✝¹ x * (om x ^ m * w✝ x) = om x ^ (n + m) * (w✝¹ x * w✝ x) -/ ring⟩
lemma Oo.mb (h : Oo n f) (k : BC g) : Oo n fun x=>f x*g x := h.mul k.o
lemma Oo.add (h : Oo n f) (k : Oo n g) : Oo n fun x=>f x+g x := by
  obtain ⟨_,a,b⟩:=h; obtain ⟨_,c,d⟩:=k; /-> a : BC w✝¹;  b : ∀ (x : Space), f x = om x ^ n * w✝¹ x;  c : BC w✝;  d : ∀ (x : Space), g x = om x ^ n * w✝ x -/ exact ⟨_,a.add c,fun x=>by simp only [b,d]; /-> x : Space  ⊢ om x ^ n * w✝¹ x + om x ^ n * w✝ x = om x ^ n * (w✝¹ x + w✝ x) -/ ring⟩
lemma Oo.sub (h : Oo n f) (k : Oo n g) : Oo n fun x=>f x-g x := (h.add (k.mb (.const (-1)))).eq fun x=>by ring
lemma om_o : Oo 1 om := ⟨_,.const 1,by simp⟩
lemma ww_o : Oo 2 ww := ⟨_,.const 1,by simp [om_sq]⟩
lemma ox_b (k) : BC fun x=>om x*x k := ⟨by fun_prop,2,fun x=>by
  --> ⊢ ‖(fun x => om x * x.ofLp k) x‖ ≤ 2
  apply abs_le_of_sq_le_sq _ (by norm_num)
  --> ⊢ (fun x => om x * x.ofLp k) x ^ 2 ≤ 2 ^ 2
  have : x k^2≤1+‖x‖^2 := by have := pow_le_pow_left₀ (norm_nonneg _) (PiLp.norm_apply_le x k) 2; simp at this; /-> this : x.ofLp k ^ 2 ≤ ‖x‖ ^ 2 -/ linarith
  rw [nsq] at this; rw [mul_pow,om_sq]; /-> this : x.ofLp k ^ 2 ≤ 1 + (x.ofLp 0 ^ 2 + x.ofLp 1 ^ 2 + x.ofLp 2 ^ 2)  ⊢ ww x * x.ofLp k ^ 2 ≤ 2 ^ 2 -/ nlinarith [ww_eq x,ww_pos x]⟩
lemma wx_o (k) : Oo 1 fun x=>ww x*x k := ⟨_,ox_b k,fun x=>by simp only [←om_sq]; /-> ⊢ om x ^ 2 * x.ofLp k = om x ^ 1 * (om x * x.ofLp k) -/ ring⟩
@[fun_prop] lemma xx_b : BC xx := (wx_o 2).bc
@[fun_prop] lemma yy_b : BC yy := by unfold yy; /-> ⊢ BC fun x => ww x - 1 -/ fun_prop
lemma Oo.cs (h : Continuous f) (k : HasCompactSupport f) : Oo n f :=
  .of (.cs (h.div (by fun_prop) fun x=>(pow_pos (om_pos x) n).ne') (k.mono fun x=>by simp +contextual))
lemma Oo.int (h : Oo 4 f) : Integrable f := by
  obtain ⟨g,a,b⟩:=h; rw [funext b]; refine BC.imul ?_ a
  --> g : Space → ℝ;  a : BC g;  b : ∀ (x : Space), f x = om x ^ 4 * g x
  --> ⊢ Integrable (fun x => om x ^ 4) volume
  refine ((integrable_rpow_neg_one_add_norm_sq (E:=Space) (μ:=volume) (r:=4) (by simp; norm_num)).const_mul 4).congr (.of_forall fun x=>?_)
  --> x : Space  ⊢ (fun x => 4 * (1 + ‖x‖ ^ 2) ^ (-4 / 2)) x = (fun x => om x ^ 4) x
  simp only; rw [show om x^4=(om x^2)^2 by ring,om_sq,ww_n]; norm_num [Real.rpow_neg_ofNat]; field_simp; /-> ⊢ 4 = 2 ^ 2 -/ norm_num
end
abbrev ee (k : Fin 3) : Space := EuclideanSpace.single k 1
def PD {E : Type} [NormedAddCommGroup E] [NormedSpace ℝ E] (k : Fin 3) (f g : Space→E) : Prop := ∀ x, HasDerivAt (fun t:ℝ=>f (x+t•ee k)) (g x) 0
section
variable {E : Type} [RCLike E] {k : Fin 3} {f g f' g' : Space→E}
lemma PD.const (c : E) : PD k (fun _=>c) fun _=>0 := fun _=>hasDerivAt_const _ _
lemma PD.add (h : PD k f f') (j : PD k g g') : PD k (fun x=>f x+g x) fun x=>f' x+g' x := fun x=>(h x).add (j x)
lemma PD.sub (h : PD k f f') (j : PD k g g') : PD k (fun x=>f x-g x) fun x=>f' x-g' x := fun x=>(h x).sub (j x)
lemma PD.mul (h : PD k f f') (j : PD k g g') : PD k (fun x=>f x*g x) fun x=>f' x*g x+f x*g' x := fun x=>((h x).fun_mul (j x)).congr_deriv (by simp)
lemma PD.eq (h : PD k f f') (a : ∀ x, g x=f x) (b : ∀ x, g' x=f' x) : PD k g g' := by rwa [funext a,funext b]
lemma PD.inv {f f' : Space→ℝ} (h : PD k f f') (j : ∀ x, f x≠0) : PD k (fun x=>(f x)⁻¹) fun x=> -f' x/f x^2 := fun x=>((h x).fun_inv (j _)).congr_deriv (by simp)
lemma PD.co (i : Fin 3) : PD k (fun x=>x i) fun _=>if i=k then 1 else 0 := fun x=>by
  --> ⊢ HasDerivAt (fun t => (fun x => x.ofLp i) (x + t • ee k)) ((fun x => if i = k then 1 else 0) x) 0
  simp only [PiLp.add_apply,PiLp.smul_apply,smul_eq_mul]
  --> ⊢ HasDerivAt (fun t => x.ofLp i + t * (ee k).ofLp i) (if i = k then 1 else 0) 0
  exact (((hasDerivAt_id' 0).mul_const _).const_add _).congr_deriv (by simp)
lemma PD.ns (A : Space) : PD k (fun x=>‖x-A‖^2) fun x=>2*(x k-A k) := by
  have h i := (PD.co (k:=k) i).sub (.const (A i))
  --> h : ∀ (i : Fin 3), PD k (fun x => x.ofLp i - A.ofLp i) fun x => (if i = k then 1 else 0) - 0
  refine ((((h 0).mul (h 0)).add ((h 1).mul (h 1))).add ((h 2).mul (h 2))).eq (fun x=>by rw [nsq]; simp [sq]) fun x=>?_
  --> x : Space
  --> ⊢ 2 * (x.ofLp k - A.ofLp k) = ((if 0 = k then 1 else 0) - 0) * (x.ofLp 0 - A.ofLp 0) + (x.ofLp 0 - A.ofLp 0) * ((if 0 = k then 1 else 0) - 0) + (((if 1 = k then 1 else 0) - 0) * (x.ofLp 1 - A.ofLp 1) + (x.ofLp 1 - A.ofLp 1) * ((if 1 = k then 1 else 0) - 0)) + (((if 2 = k then 1 else 0) - 0) * (x.ofLp 2 - A.ofLp 2) + (x.ofLp 2 - A.ofLp 2) * ((if 2 = k then 1 else 0) - 0))
  fin_cases k <;> simp <;> ring
lemma ww_d : PD k ww fun x=> -ww x*(ww x*x k) :=
  ((PD.const 2).mul (((PD.const 1).add (PD.ns 0)).inv fun x=>by positivity)).eq (fun x=>by simp [ww_n,div_eq_mul_inv]) fun x=>by simp [ww_n]; /-> ⊢ -(2 / (1 + ‖x‖ ^ 2) * (2 / (1 + ‖x‖ ^ 2) * x.ofLp k)) = 2 * (-(2 * x.ofLp k) / (1 + ‖x‖ ^ 2) ^ 2) -/ field_simp
lemma om_d : PD k om fun x=> -om x*(ww x*x k)/2 := fun x=>((ww_d x).sqrt (ww_pos _).ne').congr_deriv (by
  --> ⊢ (fun x => -ww x * (ww x * x.ofLp k)) x / (2 * √(ww (x + 0 • ee k))) = (fun x => -om x * (ww x * x.ofLp k) / 2) x
  have := om_pos x
  --> this : 0 < om x
  simp only [zero_smul,add_zero]; rw [←om,←om_sq]; /-> ⊢ -om x ^ 2 * (om x ^ 2 * x.ofLp k) / (2 * om x) = -om x * (om x ^ 2 * x.ofLp k) / 2 -/ field_simp)
lemma PD.fd {f : Space→ℝ} (h : Differentiable ℝ f) : PD k f fun x=>fderiv ℝ f x (ee k) := fun x=>(h x).hasFDerivAt.hasLineDerivAt _
end
lemma ibp0 {k} {f g : Space→ℝ} (h : PD k f g) (a : Oo 3 f) (b : Oo 4 g) : ∫ x, g x=0 := by
  let e := (MeasurableEquiv.piFinSuccAbove (fun _:Fin 3=>ℝ) k).symm.trans (MeasurableEquiv.toLp 2 _)
  have m : MeasurePreserving e (volume.prod volume) volume := (PiLp.volume_preserving_toLp (Fin 3)).comp (volume_preserving_piFinSuccAbove (fun _:Fin 3=>ℝ) k).symm
  have I : Integrable (fun p=>g (e p)) (volume.prod volume) := m.integrable_comp_of_integrable b.int
  rw [←m.integral_comp',integral_prod_symm _ I]
  --> ⊢ ∫ (y : Fin 2 → ℝ) (x : ℝ), g (e (x, y)) = 0
  apply integral_eq_zero_of_ae
  --> ⊢ (fun a => ∫ (x : ℝ), g (e (x, a))) =ᵐ[volume] 0
  filter_upwards [I.prod_left_ae] with y hy
  --> y : Fin 2 → ℝ;  hy : Integrable (fun x => g (e (x, y))) volume  ⊢ ∫ (x : ℝ), g (e (x, y)) = 0 y
  have e1 (t s : ℝ) : e (t,y)+(s-t)•ee k=e (s,y) := by
    ext i; /-> i : Fin (2 + 1)  ⊢ (e (t, y) + (s - t) • ee k).ofLp i = (e (s, y)).ofLp i -/ induction i using k.succAboveCases <;> simp [e,Fin.insertNthEquiv]
  refine integral_eq_zero_of_hasDerivAt_of_integrable (f:=fun t=>f (e (t,y))) (fun t=>?_) hy ?_
  --> t : ℝ  ⊢ HasDerivAt (fun t => f (e (t, y))) (g (e (t, y))) t
  · have := HasDerivAt.comp_sub_const t t (f:=fun s:ℝ=>f (e (t,y)+s•ee k)) (by rw [sub_self]; /-> ⊢ HasDerivAt (fun s => f (e (t, y) + s • ee k)) ?m.246 0 -/ exact h _)
    --> this : HasDerivAt (fun x => f (e (t, y) + (x - t) • ee k)) (g (e (t, y))) t
    simpa only [e1] using this
  --> ⊢ Integrable (fun t => f (e (t, y))) volume
  · have : Continuous fun t=>e (t,y) := by rw [←funext (e1 0)]; /-> ⊢ Continuous fun x => e (0, y) + (x - 0) • ee k -/ fun_prop
    obtain ⟨u,c,d⟩:=a
    --> u : Space → ℝ;  c : BC u;  d : ∀ (x : Space), f x = om x ^ 3 * u x
    obtain ⟨c,C,c2⟩ := om_b.mul c
    --> c : Continuous fun x => om x * u x;  C : ℝ;  c2 : ∀ (x : Space), ‖(fun x => om x * u x) x‖ ≤ C
    have J : Integrable fun t=>ww (e (t,y)) := by
      refine (integrable_inv_one_add_sq.const_mul 2).mono' (ww_c.comp this).aestronglyMeasurable (.of_forall fun t=>?_)
      --> t : ℝ  ⊢ ‖ww (e (t, y))‖ ≤ 2 * (1 + t ^ 2)⁻¹
      rw [Real.norm_of_nonneg (ww_pos _).le,ww_n,←div_eq_mul_inv,←sq_abs t]
      --> ⊢ 2 / (1 + ‖e (t, y)‖ ^ 2) ≤ 2 / (1 + |t| ^ 2)
      gcongr
      --> ⊢ |t| ≤ ‖e (t, y)‖
      exact le_trans (by simp [e,Fin.insertNthEquiv]) (PiLp.norm_apply_le (e (t,y)) k)
    refine (BC.imul J ⟨c.comp this,C,fun t=>c2 _⟩).congr (.of_forall fun t=>?_)
    --> t : ℝ
    --> ⊢ (fun x => ww (e (x, y)) * ((fun x => om x * u x) ∘ fun t => e (t, y)) x) t = (fun t => f (e (t, y))) t
    simp only [d,Function.comp,←om_sq]; /-> ⊢ om (e (t, y)) ^ 2 * (om (e (t, y)) * u (e (t, y))) = om (e (t, y)) ^ 3 * u (e (t, y)) -/ ring
def dd (k : Fin 3) (f : Space→ℝ) (x : Space) : ℝ := lineDeriv ℝ f x (ee k)
lemma PD.dd {k f g} (h : PD k f g) : dd k f=g := funext fun x=>(h x).deriv
def Dec (f : Space→ℝ) : Prop := Oo 1 f ∧ ∀ k, PD k f (dd k f) ∧ Oo 2 (dd k f)
lemma Dec.of {f} {g : Fin 3→Space→ℝ} (a : Oo 1 f) (b : ∀ k, PD k f (g k)) (c : ∀ k, Oo 2 (g k)) : Dec f := ⟨a,fun k=>by rw [(b k).dd]; /-> ⊢ PD k f (g k) ∧ Oo 2 (g k) -/ exact ⟨b k,c k⟩⟩
lemma Dec.sub {f g} (a : Dec f) (b : Dec g) : Dec fun x=>f x-g x := .of (a.1.sub b.1) (fun k=>(a.2 k).1.sub (b.2 k).1) fun k=>(a.2 k).2.sub (b.2 k).2
lemma Dec.cs {f : Space→ℝ} (a : ContDiff ℝ (⊤:ℕ∞) f) (b : HasCompactSupport f) : Dec f :=
  .of (.cs a.continuous b) (fun k=>.fd (a.differentiable (by simp))) fun k=>.cs ((a.continuous_fderiv (by simp)).clm_apply continuous_const) (b.fderiv_apply ℝ _)
def Kf (f : Space→ℝ) : ℝ := ∫ x, ∑ k, dd k f x^2
lemma Kf_nn (f) : 0≤Kf f := by unfold Kf; /-> ⊢ 0 ≤ ∫ (x : Space), ∑ k, dd k f x ^ 2 -/ positivity
lemma Dec.int {f} (a : Dec f) : Integrable fun x=>∑ k, dd k f x^2 := integrable_finset_sum _ fun k _=>by simpa only [sq] using ((a.2 k).2.mul (a.2 k).2).int
lemma ibp {f g : Fin 3→Space→ℝ} (h : ∀ k, PD k (f k) (g k)) (a : ∀ k, Oo 3 (f k)) (b : ∀ k, Oo 4 (g k)) : Integrable (fun x=>∑ k, g k x) ∧ ∫ x, ∑ k, g k x=0 :=
  ⟨integrable_finset_sum _ fun k _=>(b k).int,by rw [integral_finset_sum _ fun k _=>(b k).int]; /-> ⊢ ∑ i, ∫ (a : Space), g i a = 0 -/ exact Finset.sum_eq_zero fun k _=>ibp0 (h k) (a k) (b k)⟩
lemma hardy0 {f} (a : Dec f) (A : Space) {e : ℝ} (he : 0<e) : Integrable (fun x=>f x^2/(‖x-A‖^2+e)) ∧ ∫ x, f x^2/(‖x-A‖^2+e)≤4*Kf f := by
  have p (x : Space) : 0<‖x-A‖^2+e := by positivity
  have r : Oo 2 fun x=>(‖x-A‖^2+e)⁻¹ := by
    refine .of ⟨(Continuous.inv₀ (by fun_prop) fun x=>(p x).ne').div (by fun_prop) fun x=>(pow_pos (om_pos x) 2).ne',1+(1+‖A‖^2)/e,fun x=>?_⟩
    --> x : Space  ⊢ ‖(fun x => (‖x - A‖ ^ 2 + e)⁻¹ / om x ^ 2) x‖ ≤ 1 + (1 + ‖A‖ ^ 2) / e
    simp only [om_sq,ww_n]; rw [Real.norm_of_nonneg (by positivity)]
    --> ⊢ (‖x - A‖ ^ 2 + e)⁻¹ / (2 / (1 + ‖x‖ ^ 2)) ≤ 1 + (1 + ‖A‖ ^ 2) / e
    have : ‖x‖^2≤2*‖x-A‖^2+2*‖A‖^2 := by nlinarith [norm_le_norm_sub_add x A,norm_nonneg x,sq_nonneg (‖x-A‖-‖A‖)]
    field_simp
    --> ⊢ e * (1 + ‖x‖ ^ 2) ≤ (‖x - A‖ ^ 2 + e) * 2 * (e + (1 + ‖A‖ ^ 2))
    nlinarith [mul_le_mul_of_nonneg_left this he.le,sq_nonneg (‖x-A‖*‖A‖),sq_nonneg ‖x-A‖]
  have g k : Oo 1 fun x=>(x k-A k)*(‖x-A‖^2+e)⁻¹ := by
    obtain ⟨u,b,c⟩:=r
    --> u : Space → ℝ;  b : BC u;  c : ∀ (x : Space), (fun x => (‖x - A‖ ^ 2 + e)⁻¹) x = om x ^ 2 * u x
    exact ⟨_,((ox_b k).sub (om_b.mul (.const (A k)))).mul b,fun x=>by simp only at c ⊢; rw [c]; /-> c : ∀ (x : Space), (‖x - A‖ ^ 2 + e)⁻¹ = om x ^ 2 * u x;  x : Space  ⊢ (x.ofLp k - A.ofLp k) * (om x ^ 2 * u x) = om x ^ 1 * ((om x * x.ofLp k - om x * A.ofLp k) * u x) -/ ring⟩
  have ff := a.1.mul a.1
  --> ff : Oo (1 + 1) fun x => f x * f x
  have I : Integrable (fun x=>f x^2/(‖x-A‖^2+e)) := ((ff.mul r).eq fun x=>by ring).int
  obtain ⟨i,z⟩ := ibp (fun k=>(((a.2 k).1.mul (a.2 k).1).mul (((PD.co k).sub (.const (A k))).mul (((PD.ns A).add (.const e)).inv fun x=>(p x).ne')))) (fun k=>ff.mul (g k))
    (fun k=>((((a.1.mul (a.2 k).2).mul (g k)).mb (.const 2)).add (ff.mul (r.sub (((g k).mul (g k)).mb (.const 2))))).eq fun x=>by simp; field_simp; /-> k : Fin 3;  x : Space  ⊢ f x * (dd k f x * (1 + 1) * (x.ofLp k - A.ofLp k) * (‖x - A‖ ^ 2 + e) + f x * (‖x - A‖ ^ 2 + e + -((x.ofLp k - A.ofLp k) ^ 2 * 2))) = f x * (dd k f x * (x.ofLp k - A.ofLp k) * (‖x - A‖ ^ 2 + e) * 2 + f x * (‖x - A‖ ^ 2 + e - (x.ofLp k - A.ofLp k) ^ 2 * 2)) -/ ring)
  --> i : Integrable (fun x => ∑ k, ((dd k f x * f x + f x * dd k f x) * ((x.ofLp k - A.ofLp k) * (‖x - A‖ ^ 2 + e)⁻¹) + f x * f x * (((if k = k then 1 else 0) - 0) * (‖x - A‖ ^ 2 + e)⁻¹ + (x.ofLp k - A.ofLp k) * (-(2 * (x.ofLp k - A.ofLp k) + 0) / (‖x - A‖ ^ 2 + e) ^ 2)))) volume
  --> z : ∫ (x : Space), ∑ k, ((dd k f x * f x + f x * dd k f x) * ((x.ofLp k - A.ofLp k) * (‖x - A‖ ^ 2 + e)⁻¹) + f x * f x * (((if k = k then 1 else 0) - 0) * (‖x - A‖ ^ 2 + e)⁻¹ + (x.ofLp k - A.ofLp k) * (-(2 * (x.ofLp k - A.ofLp k) + 0) / (‖x - A‖ ^ 2 + e) ^ 2))) = 0
  refine ⟨I,(integral_mono I ((a.int.const_mul 4).add (i.const_mul 2)) fun x=>?_).trans (by rw [integral_add' (a.int.const_mul 4) (i.const_mul 2),integral_const_mul,integral_const_mul,z]; /-> ⊢ (4 * ∫ (a : Space), ∑ k, dd k f a ^ 2) + 2 * 0 ≤ 4 * Kf f -/ simp [Kf])⟩
  --> x : Space
  --> ⊢ f x ^ 2 / (‖x - A‖ ^ 2 + e) ≤ ((fun x => 4 * ∑ k, dd k f x ^ 2) + fun x => 2 * ∑ k, ((dd k f x * f x + f x * dd k f x) * ((x.ofLp k - A.ofLp k) * (‖x - A‖ ^ 2 + e)⁻¹) + f x * f x * (((if k = k then 1 else 0) - 0) * (‖x - A‖ ^ 2 + e)⁻¹ + (x.ofLp k - A.ofLp k) * (-(2 * (x.ofLp k - A.ofLp k) + 0) / (‖x - A‖ ^ 2 + e) ^ 2)))) x
  simp only [Pi.add_apply,Fin.sum_univ_three,if_true]
  have : 0≤(∑ k, (2*dd k f x+f x*(x k-A k)/(‖x-A‖^2+e))^2)+5*e*(f x/(‖x-A‖^2+e))^2 := by positivity
  rw [←sub_nonneg]; refine this.trans_eq ?_
  have q := p x
  --> q : 0 < ‖x - A‖ ^ 2 + e  ⊢ (long)
  have : e=(‖x-A‖^2+e)-‖x-A‖^2 := by ring
  generalize ‖x-A‖^2+e=s at *
  --> s : ℝ;  this✝ : 0 ≤ ∑ k, (2 * dd k f x + f x * (x.ofLp k - A.ofLp k) / s) ^ 2 + 5 * e * (f x / s) ^ 2
  --> q : 0 < s;  this : e = s - ‖x - A‖ ^ 2  ⊢ (long)
  rw [this,nsq]; simp only [Fin.sum_univ_three,PiLp.sub_apply]; field_simp; ring
lemma hardy {f} (a : Dec f) (A : Space) : Integrable (fun x=>f x^2/‖x-A‖^2) ∧ ∫ x, f x^2/‖x-A‖^2≤4*Kf f := by
  have c := a.1.bc.1
  --> c : Continuous f
  have h (n:ℕ) := hardy0 a A (e:=1/(n+1)) (by positivity)
  --> h : ∀ (n : ℕ), Integrable (fun x => f x ^ 2 / (‖x - A‖ ^ 2 + 1 / (↑n + 1))) volume ∧ ∫ (x : Space), f x ^ 2 / (‖x - A‖ ^ 2 + 1 / (↑n + 1)) ≤ 4 * Kf f
  have t := lintegral_tendsto_of_tendsto_of_monotone (μ:=volume) (f:=fun (n:ℕ) x=>ENNReal.ofReal (f x^2/(‖x-A‖^2+1/(n+1)))) (F:=fun x=>ENNReal.ofReal (f x^2/‖x-A‖^2)) (fun n=>by fun_prop) (.of_forall fun x i j l=>by simp only; gcongr) (by
    --> ⊢ ∀ᵐ (x : Space), Tendsto (fun n => ENNReal.ofReal (f x ^ 2 / (‖x - A‖ ^ 2 + 1 / (↑n + 1)))) atTop (𝓝 (ENNReal.ofReal (f x ^ 2 / ‖x - A‖ ^ 2)))
    filter_upwards [volume.ae_ne A] with x hx
    --> x : Space;  hx : x ≠ A
    exact ENNReal.tendsto_ofReal (tendsto_const_nhds.div (by simpa using (tendsto_one_div_add_atTop_nhds_zero_nat (𝕜:=ℝ)).const_add (‖x-A‖^2)) (by simpa [sub_eq_zero])))
  --> t : Tendsto (fun n => ∫⁻ (x : Space), ENNReal.ofReal (f x ^ 2 / (‖x - A‖ ^ 2 + 1 / (↑n + 1)))) atTop (𝓝 (∫⁻ (x : Space), ENNReal.ofReal (f x ^ 2 / ‖x - A‖ ^ 2)))
  have l := le_of_tendsto' t (b:=ENNReal.ofReal (4*Kf f)) fun n=>by
    --> n : ℕ
    --> ⊢ ∫⁻ (x : Space), ENNReal.ofReal (f x ^ 2 / (‖x - A‖ ^ 2 + 1 / (↑n + 1))) ≤ ENNReal.ofReal (4 * Kf f)
    rw [←ofReal_integral_eq_lintegral_ofReal (h n).1 (.of_forall fun x=>by positivity)]; /-> ⊢ ENNReal.ofReal (∫ (x : Space), f x ^ 2 / (‖x - A‖ ^ 2 + 1 / (↑n + 1))) ≤ ENNReal.ofReal (4 * Kf f) -/ exact ENNReal.ofReal_le_ofReal (h n).2
  --> l : ∫⁻ (x : Space), ENNReal.ofReal (f x ^ 2 / ‖x - A‖ ^ 2) ≤ ENNReal.ofReal (4 * Kf f)
  have p : 0≤ᵐ[volume] fun x=>f x^2/‖x-A‖^2 := .of_forall fun x=>by positivity
  have m : AEStronglyMeasurable (fun x=>f x^2/‖x-A‖^2) volume := Measurable.aestronglyMeasurable (by fun_prop)
  refine ⟨⟨m,(hasFiniteIntegral_iff_ofReal p).2 (l.trans_lt ENNReal.ofReal_lt_top)⟩,?_⟩
  --> ⊢ ∫ (x : Space), f x ^ 2 / ‖x - A‖ ^ 2 ≤ 4 * Kf f
  rw [integral_eq_lintegral_of_nonneg_ae p m]; /-> ⊢ (∫⁻ (a : Space), ENNReal.ofReal (f a ^ 2 / ‖a - A‖ ^ 2)).toReal ≤ 4 * Kf f -/ exact ENNReal.toReal_le_of_le_ofReal (by linarith [Kf_nn f]) l
/-- density of the round measure -/
def c0 : ℝ := 1/(2*Real.pi^2)
lemma c0_pos : 0<c0 := by unfold c0; positivity
def nu : Measure Space := volume.withDensity fun x=>ENNReal.ofReal (c0*ww x^3)
lemma den_pos (x) : 0<c0*ww x^3 := mul_pos c0_pos (pow_pos (ww_pos x) 3)
lemma nu_int {E : Type} [NormedAddCommGroup E] [NormedSpace ℝ E] (f : Space→E) : ∫ x, f x ∂nu=∫ x, (c0*ww x^3)•f x := by
  rw [nu,integral_withDensity_eq_integral_toReal_smul (by fun_prop) (by simp)]; /-> ⊢ ∫ (x : Space), (ENNReal.ofReal (c0 * ww x ^ 3)).toReal • f x ∂volume = ∫ (x : Space), (c0 * ww x ^ 3) • f x -/ simp only [ENNReal.toReal_ofReal (den_pos _).le]
lemma nu_i (f : Space→ℝ) : ∫ x, f x ∂nu=c0*∫ x, ww x^3*f x := by simp [nu_int,mul_assoc,integral_const_mul]
lemma nu_I (f : Space→ℝ) : Integrable f nu↔Integrable fun x=>ww x^3*f x := by
  rw [nu,integrable_withDensity_iff_integrable_smul' (by fun_prop) (by simp)]; simp only [ENNReal.toReal_ofReal (den_pos _).le,smul_eq_mul,mul_assoc]
  --> ⊢ Integrable (fun x => c0 * (ww x ^ 3 * f x)) volume ↔ Integrable (fun x => ww x ^ 3 * f x) volume
  exact integrable_const_mul_iff c0_pos.ne'.isUnit _
instance : IsFiniteMeasure nu := isFiniteMeasure_withDensity_ofReal ((((ww_o.mul ww_o).mb (ww_b.mul (.const c0))).eq fun x=>by ring).int).2
lemma nu_ac : nu≪volume := withDensity_absolutelyContinuous _ _
def ax (z : ℝ) : Space := !₂[0,0,z]
def wz (z : ℝ) : ℝ := 2/(1+z^2)
lemma wz_pos (z) : 0<wz z := by unfold wz; /-> ⊢ 0 < 2 / (1 + z ^ 2) -/ positivity
def dS (a b : ℝ) (x : Space) : ℝ := √(2-2*(a*xx x+b*yy x))
def dz (z : ℝ) := dS (wz z*z) (wz z-1)
lemma dz_eq (z x) : dz z x=√(wz z)*om x*‖x-ax z‖ := by
  rw [←Real.sqrt_sq (norm_nonneg _),om,←Real.sqrt_mul (wz_pos z).le,←Real.sqrt_mul' _ (sq_nonneg _),dz,dS,nsq]
  --> ⊢ √(2 - 2 * (wz z * z * xx x + (wz z - 1) * yy x)) = √(wz z * ww x * ((x - ax z).ofLp 0 ^ 2 + (x - ax z).ofLp 1 ^ 2 + (x - ax z).ofLp 2 ^ 2))
  congr 1; simp [ax,xx,yy,ww,wz]; field_simp; /-> ⊢ (1 + z ^ 2) * (1 + (x.ofLp 0 ^ 2 + x.ofLp 1 ^ 2 + x.ofLp 2 ^ 2)) - (2 ^ 2 * z * x.ofLp 2 + (2 - (1 + z ^ 2)) * (2 - (1 + (x.ofLp 0 ^ 2 + x.ofLp 1 ^ 2 + x.ofLp 2 ^ 2)))) = 2 * (x.ofLp 0 ^ 2 + x.ofLp 1 ^ 2 + (x.ofLp 2 - z) ^ 2) -/ ring
def Dv (v : Space→ℝ) := Dec fun x=>om x*v x
def QQ (v : Space→ℝ) : ℝ := c0*Kf fun x=>om x*v x
lemma QQ_nn (v) : 0≤QQ v := mul_nonneg c0_pos.le (Kf_nn _)
lemma Dv.bc {v} (h : Dv v) : BC v := by
  obtain ⟨g,a,b⟩:=h.1; /-> g : Space → ℝ;  a : BC g;  b : ∀ (x : Space), (fun x => om x * v x) x = om x ^ 1 * g x -/ rwa [show v=g from funext fun x=>by simpa [(om_pos x).ne'] using b x]
lemma Dv.sub {f g} (a : Dv f) (b : Dv g) : Dv fun x=>f x-g x := by simpa only [Dv,mul_sub] using Dec.sub a b
lemma hardyS {v} (h : Dv v) (z) : Integrable (fun x=>(dz z x)⁻¹^2*v x^2) nu ∧ ∫ x, (dz z x)⁻¹^2*v x^2 ∂nu≤8/wz z*QQ v := by
  obtain ⟨a,b⟩ := hardy h (ax z)
  --> a : Integrable (fun x => (om x * v x) ^ 2 / ‖x - ax z‖ ^ 2) volume
  --> b : ∫ (x : Space), (om x * v x) ^ 2 / ‖x - ax z‖ ^ 2 ≤ 4 * Kf fun x => om x * v x
  have p := wz_pos z
  --> p : 0 < wz z
  have e x : ww x^3*((dz z x)⁻¹^2*v x^2)=(om x*v x)^2/‖x-ax z‖^2*(ww x*(wz z)⁻¹) := by
    have := ww_pos x
    --> this : 0 < ww x
    simp only [dz_eq,inv_pow,mul_pow,om_sq,Real.sq_sqrt p.le]; /-> ⊢ ww x ^ 3 * ((wz z * ww x * ‖x - ax z‖ ^ 2)⁻¹ * v x ^ 2) = ww x * v x ^ 2 / ‖x - ax z‖ ^ 2 * (ww x * (wz z)⁻¹) -/ field_simp
  rw [nu_I,nu_i]; simp only [e]
  --> ⊢ Integrable (fun x => (om x * v x) ^ 2 / ‖x - ax z‖ ^ 2 * (ww x * (wz z)⁻¹)) volume ∧ c0 * ∫ (x : Space), (om x * v x) ^ 2 / ‖x - ax z‖ ^ 2 * (ww x * (wz z)⁻¹) ≤ 8 / wz z * QQ v
  have i := BC.imul a (ww_b.mul (.const (wz z)⁻¹))
  --> i : Integrable (fun x => (om x * v x) ^ 2 / ‖x - ax z‖ ^ 2 * (ww x * (wz z)⁻¹)) volume
  refine ⟨i,?_⟩
  --> ⊢ c0 * ∫ (x : Space), (om x * v x) ^ 2 / ‖x - ax z‖ ^ 2 * (ww x * (wz z)⁻¹) ≤ 8 / wz z * QQ v
  have := integral_mono i (a.mul_const (2*(wz z)⁻¹)) fun x=>by simp only; gcongr; /-> x : Space  ⊢ ww x ≤ 2 -/ exact ww_le x
  --> this : ∫ (x : Space), (om x * v x) ^ 2 / ‖x - ax z‖ ^ 2 * (ww x * (wz z)⁻¹) ≤ ∫ (x : Space), (om x * v x) ^ 2 / ‖x - ax z‖ ^ 2 * (2 * (wz z)⁻¹)
  rw [integral_mul_const] at this
  --> this : … ≤ (∫ (a : Space), (om a * v a) ^ 2 / ‖a - ax z‖ ^ 2) * (2 * (wz z)⁻¹)
  have := mul_le_mul_of_nonneg_left (this.trans (mul_le_mul_of_nonneg_right b (by positivity))) c0_pos.le
  --> this : c0 * … ≤ c0 * ((4 * Kf fun x => om x * v x) * (2 * (wz z)⁻¹))
  exact this.trans_eq (by unfold QQ; /-> ⊢ c0 * ((4 * Kf fun x => om x * v x) * (2 * (wz z)⁻¹)) = 8 / wz z * (c0 * Kf fun x => om x * v x) -/ ring)
end
end

section
open MeasureTheory Filter Topology ComplexConjugate
set_option maxHeartbeats 1000000
noncomputable section
def zz (x : Space) : ℂ := ((ww x*x 0:ℝ):ℂ)+Complex.I*((ww x*x 1:ℝ):ℂ)
def rr (x : Space) : ℝ := 1-xx x^2-yy x^2
@[fun_prop] lemma zz_b : BC zz := (wx_o 0).bc.ofReal.add ((BC.const _).mul (wx_o 1).bc.ofReal)
@[fun_prop] lemma rr_b : BC rr := by unfold rr; /-> ⊢ BC fun x => 1 - xx x ^ 2 - yy x ^ 2 -/ fun_prop
lemma rr_eq (x) : rr x=(ww x*x 0)^2+(ww x*x 1)^2 := by unfold rr xx yy ww; field_simp; /-> ⊢ (1 + (x.ofLp 0 ^ 2 + x.ofLp 1 ^ 2 + x.ofLp 2 ^ 2)) ^ 2 - 2 ^ 2 * x.ofLp 2 ^ 2 - (2 - (1 + (x.ofLp 0 ^ 2 + x.ofLp 1 ^ 2 + x.ofLp 2 ^ 2))) ^ 2 = 2 ^ 2 * (x.ofLp 0 ^ 2 + x.ofLp 1 ^ 2) -/ ring
lemma zz_cj (x) : zz x*conj (zz x)=rr x := by rw [Complex.mul_conj,rr_eq]; congr 1; /-> ⊢ Complex.normSq (zz x) = (ww x * x.ofLp 0) ^ 2 + (ww x * x.ofLp 1) ^ 2 -/ simp [zz,Complex.normSq_apply,sq]
def XX (i : Fin 4) : Space→ℝ := ![fun x=>ww x*x 0,fun x=>ww x*x 1,xx,yy] i
lemma XX_b (i) : BC (XX i) := by fin_cases i; /-> ⊢ BC (XX ((fun i => i) ⟨0, ⋯⟩)) -/ exacts [(wx_o 0).bc,(wx_o 1).bc,xx_b,yy_b]
lemma XX_k (k : Fin 3) (x) : XX k.castSucc x=ww x*x k := by fin_cases k <;> rfl
section
open MvPolynomial
abbrev MP := MvPolynomial (Fin 4) ℂ
def ce (x : Space) : MP→+*ℂ := eval fun i=>(XX i x:ℂ)
@[simp] lemma ce_C (x c) : ce x (C c)=c := by simp [ce]
@[simp] lemma ce_X (x i) : ce x (X i)=XX i x := by simp [ce]
def pe (P : MP) (x : Space) : ℝ := (ce x P).re
@[fun_prop] lemma pe_b (P) : BC (pe P) := by
  apply BC.re
  --> ⊢ BC fun x => (ce x) P
  induction P using MvPolynomial.induction_on with
  --> a : ℂ  ⊢ BC fun x => (ce x) (C a)
  | C a => simpa using BC.const a
  --> p q : MvPolynomial (Fin 4) ℂ;  a : BC fun x => (ce x) p;  b : BC fun x => (ce x) q
  --> ⊢ BC fun x => (ce x) (p + q)
  | add p q a b => simpa using a.add b
  --> p : MvPolynomial (Fin 4) ℂ;  i : Fin 4;  a : BC fun x => (ce x) p  ⊢ BC fun x => (ce x) (p * X i)
  | mul_X p i a => simpa using a.mul (XX_b i).ofReal
def Eu (P : MP) : MP := X 0*pderiv 0 P+X 1*pderiv 1 P+X 2*pderiv 2 P+X 3*pderiv 3 P
def Bo (P : MP) : MP := Eu P+pderiv 3 P+C (1/2)*P
def Do (k : Fin 3) (P : MP) : MP := (1+X 3)*pderiv k.castSucc P-X k.castSucc*Bo P
def Lo (P : MP) : MP := Eu (Eu P)+C 2*Eu P+C (3/4)*P-∑ i, pderiv i (pderiv i P)
lemma ce_d (k P) : PD k (fun x=>(om x:ℂ)*ce x P) fun x=>om x*ce x (Do k P) := by
  have r {f g : Space→ℝ} (h : PD k f g) : PD k (fun x=>(f x:ℂ)) fun x=>(g x:ℂ) := fun x=>(h x).ofReal_comp
  induction P using MvPolynomial.induction_on with
  --> a : ℂ  ⊢ PD k (fun x => ↑(om x) * (ce x) (C a)) fun x => ↑(om x) * (ce x) (Do k (C a))
  | C a => exact ((r om_d).mul (.const a)).eq (by simp) fun x=>by simp [Do,Bo,Eu,XX_k]; /-> x : Space  ⊢ -(↑(om x) * (↑(ww x) * ↑(x.ofLp k) * (2⁻¹ * a))) = -(↑(om x) * (↑(ww x) * ↑(x.ofLp k))) / 2 * a -/ ring
  --> p q : MvPolynomial (Fin 4) ℂ
  --> a : PD k (fun x => ↑(om x) * (ce x) p) fun x => ↑(om x) * (ce x) (Do k p)
  --> b : PD k (fun x => ↑(om x) * (ce x) q) fun x => ↑(om x) * (ce x) (Do k q)
  --> ⊢ PD k (fun x => ↑(om x) * (ce x) (p + q)) fun x => ↑(om x) * (ce x) (Do k (p + q))
  | add p q a b => exact (a.add b).eq (by simp [mul_add]) fun x=>by simp [Do,Bo,Eu]; /-> x : Space  ⊢ (long) -/ ring
  | mul_X p i a =>
    --> p : MvPolynomial (Fin 4) ℂ;  i : Fin 4
    --> a : PD k (fun x => ↑(om x) * (ce x) p) fun x => ↑(om x) * (ce x) (Do k p)
    --> ⊢ PD k (fun x => ↑(om x) * (ce x) (p * X i)) fun x => ↑(om x) * (ce x) (Do k (p * X i))
    induction i using Fin.lastCases with
    --> ⊢ PD k (fun x => ↑(om x) * (ce x) (p * X (Fin.last 3))) fun x => ↑(om x) * (ce x) (Do k (p * X (Fin.last 3)))
    | last => exact (a.mul (r (ww_d.sub (.const 1)))).eq (by simp [XX,yy,mul_assoc]) fun x=>by fin_cases k <;> simp [Do,Bo,Eu,XX,xx,yy] <;> ring
    --> i : Fin 3
    --> ⊢ PD k (fun x => ↑(om x) * (ce x) (p * X i.castSucc)) fun x => ↑(om x) * (ce x) (Do k (p * X i.castSucc))
    | cast i => exact (a.mul (r (ww_d.mul (.co i)))).eq (by simp [XX_k,mul_assoc]) fun x=>by fin_cases k <;> fin_cases i <;> simp [Do,Bo,Eu,XX,xx,yy] <;> ring
lemma pe_d (k P) : PD k (fun x=>om x*pe P x) fun x=>om x*pe (Do k P) x := fun x=>by
  --> ⊢ HasDerivAt (fun t => (fun x => om x * pe P x) (x + t • ee k)) ((fun x => om x * pe (Do k P) x) x) 0
  simpa [pe,Function.comp_def] using Complex.reCLM.hasFDerivAt.comp_hasDerivAt 0 (ce_d k P x)
lemma pe_Do (k P x) : pe (Do k P) x=ww x*pe (pderiv k.castSucc P) x-ww x*x k*pe (Bo P) x := by
  simp [pe,Do,XX_k,show XX 3 x=ww x-1 from rfl]
lemma Do_o (k P) : Oo 1 (pe (Do k P)) := ((om_o.mb (om_b.mul (pe_b (pderiv k.castSucc P)))).sub ((wx_o k).mb (pe_b (Bo P)))).eq fun x=>by rw [pe_Do,←om_sq]; /-> ⊢ om x ^ 2 * pe ((pderiv k.castSucc) P) x - om x ^ 2 * x.ofLp k * pe (Bo P) x = om x * (om x * pe ((pderiv k.castSucc) P) x) - om x ^ 2 * x.ofLp k * pe (Bo P) x -/ ring
lemma pe_Dv (P) : Dv (pe P) := .of (om_o.mb (pe_b P)) (fun k=>pe_d k P) fun k=>om_o.mul (Do_o k P)
lemma DDo (k P) : Oo 3 fun x=>om x*pe (Do k (Do k P)) x := by
  have h := ((ww_d.mul (pe_d k (pderiv k.castSucc P))).sub ((ww_d.mul (.co k)).mul (pe_d k (Bo P)))).eq (g:=fun x=>om x*pe (Do k P) x) (fun x=>by rw [pe_Do]; ring) fun _=>rfl
  --> h : PD k (fun x => om x * pe (Do k P) x) fun x => -ww x * (ww x * x.ofLp k) * (om x * pe ((pderiv k.castSucc) P) x) + ww x * (om x * pe (Do k ((pderiv k.castSucc) P)) x) - ((-ww x * (ww x * x.ofLp k) * x.ofLp k + ww x * if k = k then 1 else 0) * (om x * pe (Bo P) x) + ww x * x.ofLp k * (om x * pe (Do k (Bo P)) x))
  have key : Oo 2 fun x=> -ww x*(ww x*x k)*x k+ww x*(if k=k then 1 else 0) := (ww_o.sub ((wx_o k).mul (wx_o k))).eq fun x=>by simp; /-> x : Space  ⊢ -(ww x * (ww x * x.ofLp k) * x.ofLp k) + ww x = ww x - ww x * x.ofLp k * (ww x * x.ofLp k) -/ ring
  rw [←(pe_d k (Do k P)).dd,h.dd]
  --> ⊢ Oo 3 fun x => -ww x * (ww x * x.ofLp k) * (om x * pe ((pderiv k.castSucc) P) x) + ww x * (om x * pe (Do k ((pderiv k.castSucc) P)) x) - ((-ww x * (ww x * x.ofLp k) * x.ofLp k + ww x * if k = k then 1 else 0) * (om x * pe (Bo P) x) + ww x * x.ofLp k * (om x * pe (Do k (Bo P)) x))
  have := (wx_o k).bc
  --> this : BC fun x => ww x * x.ofLp k
  exact ((((ww_o.mb this.neg).eq fun x=>by ring : Oo 2 fun x=> -ww x*(ww x*x k)).mul (om_o.mb (pe_b _))).add (ww_o.mul (om_o.mb (pe_b _)))).sub
    ((key.mul (om_o.mb (pe_b _))).add ((wx_o k).mul (om_o.mul (Do_o _ _))))
lemma pd_comm (i j : Fin 4) (P : MP) : pderiv i (pderiv j P)=pderiv j (pderiv i P) := …  -- left out, as it's much like another proof
lemma lap (P x) : ∑ k, pe (Do k (Do k P)) x= -ww x^2*pe (Lo P) x := by
  simp [Fin.sum_univ_three,Fin.sum_univ_four,Do,Lo,Bo,Eu,pe,pd_comm 1 0,pd_comm 2 0,pd_comm 3 0,pd_comm 2 1,pd_comm 3 1,pd_comm 3 2]
  have h : XX 0 x^2=1-XX 1 x^2-XX 2 x^2-XX 3 x^2 := by have := rr_eq x; simp [XX,rr] at *; /-> this : 1 - xx x ^ 2 - yy x ^ 2 = (ww x * x.ofLp 0) ^ 2 + (ww x * x.ofLp 1) ^ 2  ⊢ (ww x * x.ofLp 0) ^ 2 = 1 - (ww x * x.ofLp 1) ^ 2 - xx x ^ 2 - yy x ^ 2 -/ linarith
  rw [show ww x=1+XX 3 x by simp [XX,yy]]
  have h3 : XX 0 x^3=XX 0 x*XX 0 x^2 := by ring
  have h4 : XX 0 x^4=(XX 0 x^2)^2 := by ring
  ring_nf; simp only [h3,h4,h]; ring
def Lap (u l : Space→ℝ) : Prop := ∃ P, u=pe P ∧ l=pe (Lo P)
lemma Lap.dv {u l} (h : Lap u l) : Dv u := by obtain ⟨P,rfl,rfl⟩:=h; /-> P : MP  ⊢ Dv (pe P) -/ exact pe_Dv P
lemma Lap.add {u l v m} (h : Lap u l) (k : Lap v m) : Lap (u+v) (l+m) := by
  obtain ⟨P,rfl,rfl⟩:=h; obtain ⟨Q,rfl,rfl⟩:=k
  --> P Q : MP  ⊢ Lap (pe P + pe Q) (pe (Lo P) + pe (Lo Q))
  refine ⟨P+Q,by ext; simp [pe],?_⟩
  --> ⊢ pe (Lo P) + pe (Lo Q) = pe (Lo (P + Q))
  rw [show Lo (P+Q)=Lo P+Lo Q by simp only [Lo,Eu,map_add,mul_add,Finset.sum_add_distrib]; ring]; ext; /-> x✝ : Space  ⊢ (pe (Lo P) + pe (Lo Q)) x✝ = pe (Lo P + Lo Q) x✝ -/ simp [pe]
lemma Eu_C (c P) : Eu (C c*P)=C c*Eu P := by simp only [Eu,pderiv_C_mul]; /-> ⊢ X 0 * (C c * (pderiv 0) P) + X 1 * (C c * (pderiv 1) P) + X 2 * (C c * (pderiv 2) P) + X 3 * (C c * (pderiv 3) P) = C c * (X 0 * (pderiv 0) P + X 1 * (pderiv 1) P + X 2 * (pderiv 2) P + X 3 * (pderiv 3) P) -/ ring
lemma Lap.smul {u l} (h : Lap u l) (c : ℝ) : Lap (c•u) (c•l) := by
  obtain ⟨P,rfl,rfl⟩:=h
  --> P : MP  ⊢ Lap (c • pe P) (c • pe (Lo P))
  refine ⟨C (c:ℂ)*P,by ext; simp [pe],?_⟩
  --> ⊢ c • pe (Lo P) = pe (Lo (C ↑c * P))
  rw [show Lo (C (c:ℂ)*P)=C (c:ℂ)*Lo P by simp only [Lo,Eu_C,pderiv_C_mul,←Finset.mul_sum]; ring]; ext; /-> x✝ : Space  ⊢ (c • pe (Lo P)) x✝ = pe (C ↑c * Lo P) x✝ -/ simp [pe]
lemma Lap.zero : Lap 0 0 := by simpa using Lap.smul ⟨0,rfl,rfl⟩ 0
lemma Lap.sum {ι} (s : Finset ι) {u l : ι→Space→ℝ} (h : ∀ i, Lap (u i) (l i)) : Lap (fun x=>∑ i∈s, u i x) fun x=>∑ i∈s, l i x := by
  classical
  induction s using Finset.induction with
  --> ⊢ Lap (fun x => ∑ i ∈ ∅, u i x) fun x => ∑ i ∈ ∅, l i x
  | empty => exact Lap.zero
  --> a : ι;  n : a ∉ s;  k : Lap (fun x => ∑ i ∈ s, u i x) fun x => ∑ i ∈ s, l i x
  --> ⊢ Lap (fun x => ∑ i ∈ insert a s, u i x) fun x => ∑ i ∈ insert a s, l i x
  | insert a s n k => simp only [Finset.sum_insert n]; /-> ⊢ Lap (fun x => u a x + ∑ i ∈ s, u i x) fun x => l a x + ∑ i ∈ s, l i x -/ exact (h a).add k
lemma Lap.q {u l v} (h : Lap u l) (a : Dv v) (z : ∫ x, (v x-u x)*l x ∂nu=0) : QQ v=QQ (fun x=>v x-u x)+∫ x, u x*l x ∂nu := by
  obtain ⟨P,rfl,rfl⟩:=h
  --> P : MP;  z : ∫ (x : Space), (v x - pe P x) * pe (Lo P) x ∂nu = 0
  --> ⊢ QQ v = (QQ fun x => v x - pe P x) + ∫ (x : Space), pe P x * pe (Lo P) x ∂nu
  have b := a.sub (pe_Dv P)
  --> b : Dv fun x => v x - pe P x
  have vb := a.bc
  --> vb : BC v
  have d k : dd k (fun x=>om x*(v x-pe P x))=_ := (((a.2 k).1.sub (pe_d k P)).eq (fun x=>by ring) fun _=>rfl).dd
  --> d : ∀ (k : Fin 3), (dd k fun x => om x * (v x - pe P x)) = fun x => dd k (fun x => om x * v x) x - om x * pe (Do k P) x
  obtain ⟨i,e⟩ := ibp (fun k=>((a.2 k).1.add (b.2 k).1).mul (pe_d k (Do k P))) (fun k=>(a.1.add b.1).mul (om_o.mul (Do_o _ _))) fun k=>(((a.2 k).2.add (b.2 k).2).mul (om_o.mul (Do_o _ _))).add ((a.1.add b.1).mul (DDo k P))
  --> i : Integrable (fun x => ∑ k, ((dd k (fun x => om x * v x) x + dd k (fun x => om x * (fun x => v x - pe P x) x) x) * (om x * pe (Do k P) x) + (om x * v x + om x * (fun x => v x - pe P x) x) * (om x * pe (Do k (Do k P)) x))) volume
  --> e : ∫ (x : Space), ∑ k, ((dd k (fun x => om x * v x) x + dd k (fun x => om x * (fun x => v x - pe P x) x) x) * (om x * pe (Do k P) x) + (om x * v x + om x * (fun x => v x - pe P x) x) * (om x * pe (Do k (Do k P)) x)) = 0
  have : ∫ x, pe P x*pe (Lo P) x ∂nu=∫ x, pe P x*pe (Lo P) x+2*((v x-pe P x)*pe (Lo P) x) ∂nu := by
    rw [integral_add (by bi) (by bi),integral_const_mul,z]; /-> ⊢ ∫ (x : Space), pe P x * pe (Lo P) x ∂nu = ∫ (a : Space), pe P a * pe (Lo P) a ∂nu + 2 * 0 -/ simp
  rw [this,nu_i,QQ,QQ,←mul_add]; congr 1
  --> ⊢ (Kf fun x => om x * v x) = (Kf fun x => om x * (v x - pe P x)) + ∫ (x : Space), ww x ^ 3 * (pe P x * pe (Lo P) x + 2 * ((v x - pe P x) * pe (Lo P) x))
  rw [Kf,Kf,←integral_add b.int ((nu_I _).1 (by bi))]
  --> ⊢ ∫ (x : Space), ∑ k, dd k (fun x => om x * v x) x ^ 2 = ∫ (a : Space), ∑ k, dd k (fun x => om x * (fun x => v x - pe P x) x) a ^ 2 + ww a ^ 3 * (pe P a * pe (Lo P) a + 2 * ((v a - pe P a) * pe (Lo P) a))
  refine (sub_zero _).symm.trans ?_
  --> ⊢ (∫ (x : Space), …) - 0 = …
  rw [←e,←integral_sub a.int i]; congr 1; ext x
  --> x : Space
  --> ⊢ … - ∑ k, ((dd k (fun x => om x * v x) x + dd k … x) * (om x * pe (Do k P) x) + (om x * v x + om x * (fun x => v x - pe P x) x) * (om x * pe (Do k (Do k P)) x)) = ∑ k, dd k (fun x => om x * (fun x => v x - pe P x) x) x ^ 2 + ww x ^ 3 * (pe P x * pe (Lo P) x + 2 * ((v x - pe P x) * pe (Lo P) x))
  have := lap P x
  --> this : ∑ k, pe (Do k (Do k P)) x = -ww x ^ 2 * pe (Lo P) x
  simp only [d,Fin.sum_univ_three,←om_sq] at this ⊢
  --> this : pe (Do 0 (Do 0 P)) x + pe (Do 1 (Do 1 P)) x + pe (Do 2 (Do 2 P)) x = -(om x ^ 2) ^ 2 * pe (Lo P) x
  --> ⊢ (long)
  linear_combination (-om x^2*(2*v x-pe P x))*this
def bm (s : ℂ) (m b c : ℕ) (x : Space) : ℝ := (s*zz x^m).re*(xx x^b*yy x^c)
@[fun_prop] lemma bm_b (s m b c) : BC (bm s m b c) := (BC.re (by fun_prop)).mul (by fun_prop)
def lamb (n : ℕ) : ℝ := (n+1)^2-1/4
lemma lap_bm (s m b c) : Lap (bm s m b c) fun x=>lamb (m+b+c)*bm s m b c x-b*(b-1)*bm s m (b-2) c x-c*(c-1)*bm s m b (c-2) x := by
  have e : Eu (C s*(X 0+C Complex.I*X 1)^m*X 2^b*X 3^c)=C ((m+b+c:ℕ):ℂ)*(C s*(X 0+C Complex.I*X 1)^m*X 2^b*X 3^c) := by
    simp [Eu]; /-> ⊢ X 0 * (X 3 ^ c * (X 2 ^ b * (C s * (↑m * (X 0 + C Complex.I * X 1) ^ (m - 1))))) + X 1 * (X 3 ^ c * (X 2 ^ b * (C s * (↑m * ((X 0 + C Complex.I * X 1) ^ (m - 1) * C Complex.I))))) + X 2 * (X 3 ^ c * (C s * (X 0 + C Complex.I * X 1) ^ m * (↑b * X 2 ^ (b - 1)))) + X 3 * (… * (↑c * X 3 ^ (c - 1))) = (↑m + ↑b + ↑c) * … -/ cases m <;> cases b <;> cases c <;> simp <;> ring
  have z x : (XX 0 x:ℂ)+Complex.I*XX 1 x=zz x := rfl
  have r s m b c x : bm s m b c x=(s*zz x^m*(XX 2 x)^b*(XX 3 x)^c).re := by simp only [←Complex.ofReal_pow,Complex.re_mul_ofReal,bm]; rw [mul_assoc]; /-> ⊢ (s * zz x ^ m).re * (xx x ^ b * yy x ^ c) = (s * zz x ^ m).re * (XX 2 x ^ b * XX 3 x ^ c) -/ rfl
  refine ⟨C s*(X 0+C Complex.I*X 1)^m*X 2^b*X 3^c,by ext; simp only [r,pe,map_mul,map_pow,map_add,ce_C,ce_X,z],?_⟩
  --> ⊢ (fun x => …) = pe (Lo (C s * (X 0 + C Complex.I * X 1) ^ m * X 2 ^ b * X 3 ^ c))
  ext x
  --> x : Space
  --> ⊢ lamb (m + b + c) * bm s m b c x - ↑b * (↑b - 1) * bm s m (b - 2) c x - ↑c * (↑c - 1) * bm s m b (c - 2) x = pe (Lo (C s * (X 0 + C Complex.I * X 1) ^ m * X 2 ^ b * X 3 ^ c)) x
  have n (b : ℕ) : (b:ℝ)*(b-1)=b*(b-1:ℕ) := by cases b <;> simp
  simp only [r,n,←Complex.re_ofReal_mul,←Complex.sub_re,pe,Lo,e,Eu_C]; congr 1
  simp [Fin.sum_univ_four,z,lamb,Nat.sub_sub]; ring_nf; simp only [Complex.I_sq]; ring
end
def PP (n : ℕ) : Submodule ℝ (Space→ℝ) := .span ℝ {f | ∃ s m b c, m+b+c<n ∧ f=bm s m b c}
lemma bm_mem {n} (s m b c) (h : m+b+c<n) : bm s m b c∈PP n := Submodule.subset_span ⟨s,m,b,c,h,rfl⟩
lemma PP_mono : Monotone PP := fun _ _ h=>Submodule.span_mono fun _ ⟨s,m,b,c,k,e⟩=>⟨s,m,b,c,by omega,e⟩
lemma PP_b {n u} (h : u∈PP n) : BC u := by
  induction h using Submodule.span_induction with
  --> h : x✝ ∈ {f | ∃ s m b c, m + b + c < n ∧ f = bm s m b c}  ⊢ BC x✝
  | mem _ h => obtain ⟨s,m,b,c,_,rfl⟩:=h; /-> s : ℂ;  m b c : ℕ;  left✝ : m + b + c < n  ⊢ BC (bm s m b c) -/ fun_prop
  --> ⊢ BC 0
  | zero => exact .const 0
  --> hx✝ : x✝ ∈ Submodule.span ℝ {f | ∃ s m b c, m + b + c < n ∧ f = bm s m b c}
  --> hy✝ : y✝ ∈ Submodule.span ℝ {f | ∃ s m b c, m + b + c < n ∧ f = bm s m b c};  a : BC x✝;  b : BC y✝
  --> ⊢ BC (x✝ + y✝)
  | add _ _ _ _ a b => exact a.add b
  --> c : ℝ;  hx✝ : x✝ ∈ Submodule.span ℝ {f | ∃ s m b c, m + b + c < n ∧ f = bm s m b c};  a : BC x✝
  --> ⊢ BC (c • x✝)
  | smul c _ _ a => exact (BC.const c).mul a
lemma PP_lap {n u} (h : u∈PP (n+1)) : ∃ l∈PP n, Lap u (lamb n•u+l) := by
  induction h using Submodule.span_induction with
  | mem _ h =>
    --> h : x✝ ∈ {f | ∃ s m b c, m + b + c < n + 1 ∧ f = bm s m b c}  ⊢ ∃ l ∈ PP n, Lap x✝ (lamb n • x✝ + l)
    obtain ⟨s,m,b,c,h,rfl⟩:=h
    --> s : ℂ;  m b c : ℕ;  h : m + b + c < n + 1  ⊢ ∃ l ∈ PP n, Lap (bm s m b c) (lamb n • bm s m b c + l)
    refine ⟨(lamb (m+b+c)-lamb n)•bm s m b c-((b:ℝ)*(b-1))•bm s m (b-2) c-((c:ℝ)*(c-1))•bm s m b (c-2),sub_mem (sub_mem ?_ ?_) ?_,by convert lap_bm s m b c using 1; ext; simp; /-> x✝ : Space  ⊢ lamb n * bm s m b c x✝ + ((lamb (m + b + c) - lamb n) * bm s m b c x✝ - ↑b * (↑b - 1) * bm s m (b - 2) c x✝ - ↑c * (↑c - 1) * bm s m b (c - 2) x✝) = lamb (m + b + c) * bm s m b c x✝ - ↑b * (↑b - 1) * bm s m (b - 2) c x✝ - ↑c * (↑c - 1) * bm s m b (c - 2) x✝ -/ ring⟩
    --> ⊢ (lamb (m + b + c) - lamb n) • bm s m b c ∈ PP n
    · by_cases e : m+b+c=n; simp [e]; /-> e : ¬m + b + c = n -/ exact Submodule.smul_mem _ _ (bm_mem _ _ _ _ (by omega))
    --> ⊢ (↑b * (↑b - 1)) • bm s m (b - 2) c ∈ PP n
    · by_cases e : b=0; simp [e]; /-> e : ¬b = 0 -/ exact Submodule.smul_mem _ _ (bm_mem _ _ _ _ (by omega))
    --> ⊢ (↑c * (↑c - 1)) • bm s m b (c - 2) ∈ PP n
    · by_cases e : c=0; simp [e]; /-> e : ¬c = 0 -/ exact Submodule.smul_mem _ _ (bm_mem _ _ _ _ (by omega))
  --> ⊢ ∃ l ∈ PP n, Lap 0 (lamb n • 0 + l)
  | zero => exact ⟨0,zero_mem _,by simpa using Lap.zero⟩
  --> hx✝ : x✝ ∈ Submodule.span ℝ {f | ∃ s m b c, m + b + c < n + 1 ∧ f = bm s m b c}
  --> hy✝ : y✝ ∈ Submodule.span ℝ {f | ∃ s m b c, m + b + c < n + 1 ∧ f = bm s m b c}
  --> a : ∃ l ∈ PP n, Lap x✝ (lamb n • x✝ + l);  b : ∃ l ∈ PP n, Lap y✝ (lamb n • y✝ + l)
  --> ⊢ ∃ l ∈ PP n, Lap (x✝ + y✝) (lamb n • (x✝ + y✝) + l)
  | add _ _ _ _ a b => obtain ⟨_,a,c⟩:=a; obtain ⟨_,b,d⟩:=b; /-> a : w✝¹ ∈ PP n;  c : Lap x✝ (lamb n • x✝ + w✝¹);  b : w✝ ∈ PP n;  d : Lap y✝ (lamb n • y✝ + w✝) -/ exact ⟨_,add_mem a b,by convert c.add d using 1; /-> ⊢ lamb n • (x✝ + y✝) + (w✝¹ + w✝) = lamb n • x✝ + w✝¹ + (lamb n • y✝ + w✝) -/ module⟩
  --> c : ℝ;  hx✝ : x✝ ∈ Submodule.span ℝ {f | ∃ s m b c, m + b + c < n + 1 ∧ f = bm s m b c}
  --> a : ∃ l ∈ PP n, Lap x✝ (lamb n • x✝ + l)  ⊢ ∃ l ∈ PP n, Lap (c • x✝) (lamb n • c • x✝ + l)
  | smul c _ _ a => obtain ⟨_,a,b⟩:=a; /-> a : w✝ ∈ PP n;  b : Lap x✝ (lamb n • x✝ + w✝) -/ exact ⟨_,Submodule.smul_mem _ c a,by convert b.smul c using 1; /-> ⊢ lamb n • c • x✝ + c • w✝ = c • (lamb n • x✝ + w✝) -/ module⟩
def Perp (n : ℕ) (d : Space→ℝ) : Prop := ∀ p∈PP n, ∫ x, d x*p x ∂nu=0
lemma bm_split (s m b c) : bm s m b c=s.re•bm 1 m b c+s.im•bm Complex.I m b c := by ext; simp [bm]; /-> x✝ : Space  ⊢ (s.re * (zz x✝ ^ m).re - s.im * (zz x✝ ^ m).im) * (xx x✝ ^ b * yy x✝ ^ c) = s.re * ((zz x✝ ^ m).re * (xx x✝ ^ b * yy x✝ ^ c)) + -(s.im * ((zz x✝ ^ m).im * (xx x✝ ^ b * yy x✝ ^ c))) -/ ring
instance (n) : FiniteDimensional ℝ (PP n) := by
  let f (p : Fin 2×Fin n×Fin n×Fin n) := bm (![1,Complex.I] p.1) p.2.1 p.2.2.1 p.2.2.2
  have := FiniteDimensional.span_of_finite ℝ (Set.finite_range f)
  --> this : FiniteDimensional ℝ ↥(Submodule.span ℝ (Set.range f))
  refine Submodule.finiteDimensional_of_le (S₂:=.span ℝ (Set.range f)) (Submodule.span_le.2 ?_)
  --> ⊢ {f | ∃ s m b c, m + b + c < n ∧ f = bm s m b c} ⊆ ↑(Submodule.span ℝ (Set.range f))
  rintro _ ⟨s,m,b,c,h,rfl⟩; rw [bm_split]
  --> s : ℂ;  m b c : ℕ;  h : m + b + c < n
  --> ⊢ s.re • bm 1 m b c + s.im • bm Complex.I m b c ∈ ↑(Submodule.span ℝ (Set.range f))
  exact add_mem (Submodule.smul_mem _ _ (Submodule.subset_span ⟨(0,⟨m,by omega⟩,⟨b,by omega⟩,⟨c,by omega⟩),rfl⟩)) (Submodule.smul_mem _ _ (Submodule.subset_span ⟨(1,⟨m,by omega⟩,⟨b,by omega⟩,⟨c,by omega⟩),rfl⟩))
lemma projP (n) {v : Space→ℝ} (h : BC v) : ∃ u∈PP n, Perp n fun x=>v x-u x := by
  let T := BoundedContinuousFunction.toLp (E:=ℝ) 2 nu ℝ
  let S : PP n→ₗ[ℝ] BoundedContinuousFunction Space ℝ := ⟨⟨fun u=>(PP_b u.2).b,fun _ _=>rfl⟩,fun _ _=>rfl⟩
  obtain ⟨_,⟨u,rfl⟩,o⟩ := Submodule.HasOrthogonalProjection.exists_orthogonal (K:=LinearMap.range (T.toLinearMap∘ₗS)) (T h.b)
  --> u : ↥(PP n);  o : T h.b - (↑T ∘ₗ S) u ∈ (↑T ∘ₗ S).rangeᗮ
  refine ⟨u,u.2,fun p hp=>?_⟩
  --> p : Space → ℝ;  hp : p ∈ PP n  ⊢ ∫ (x : Space), (fun x => v x - ↑u x) x * p x ∂nu = 0
  have : inner ℝ (T (S ⟨p,hp⟩)) (T h.b-T (S u))=0 := o _ ⟨⟨p,hp⟩,rfl⟩
  rw [←map_sub,BoundedContinuousFunction.inner_toLp] at this
  --> this : ∫ (x : Space), (h.b - S u) x * (starRingEnd ℝ) ((S ⟨p, hp⟩) x) ∂nu = 0
  exact this
lemma pyth {d p : Space→ℝ} (a : BC d) (b : BC p) (h : ∫ x, d x*p x ∂nu=0) : ∫ x, (d x+p x)^2 ∂nu=∫ x, d x^2 ∂nu+∫ x, p x^2 ∂nu := by
  simp only [add_sq,mul_assoc]; rw [integral_add (by bi) (by bi),integral_add (by bi) (by bi),integral_const_mul,h]; /-> ⊢ ∫ (a : Space), d a ^ 2 ∂nu + 2 * 0 + ∫ (a : Space), p a ^ 2 ∂nu = … -/ simp
lemma lamb_pos (n) : 0<lamb n := by unfold lamb; /-> ⊢ 0 < (↑n + 1) ^ 2 - 1 / 4 -/ nlinarith [(n.cast_nonneg:(0:ℝ)≤n)]
lemma gap0 (n j) : ∀ k, n≤k → ∀ d p, Dv d → Perp k d → p∈PP (k+j) → lamb n*(∫ x, d x^2 ∂nu-∫ x, (d x+p x)^2 ∂nu)≤QQ d := by
  induction j with
  | zero =>
    --> ⊢ ∀ (k : ℕ), n ≤ k → ∀ (d p : Space → ℝ), Dv d → Perp k d → p ∈ PP (k + 0) → …
    intro k _ d p a b c; rw [pyth a.bc (PP_b c) (b p c)]
    --> k : ℕ;  a✝ : n ≤ k;  d p : Space → ℝ;  a : Dv d;  b : Perp k d;  c : p ∈ PP (k + 0)
    --> ⊢ lamb n * (∫ (x : Space), d x ^ 2 ∂nu - (∫ (x : Space), d x ^ 2 ∂nu + ∫ (x : Space), p x ^ 2 ∂nu)) ≤ QQ d
    nlinarith [QQ_nn d,lamb_pos n,(by positivity : 0≤∫ x, p x^2 ∂nu)]
  | succ j ih =>
    --> ih : ∀ (k : ℕ), n ≤ k → ∀ (d p : Space → ℝ), Dv d → Perp k d → p ∈ PP (k + j) → lamb n * (∫ (x : Space), d x ^ 2 ∂nu - ∫ (x : Space), (d x + p x) ^ 2 ∂nu) ≤ QQ d
    --> ⊢ ∀ (k : ℕ), n ≤ k → ∀ (d p : Space → ℝ), Dv d → Perp k d → p ∈ PP (k + (j + 1)) → …
    intro k hk d p a b c
    --> k : ℕ;  hk : n ≤ k;  d p : Space → ℝ;  a : Dv d;  b : Perp k d;  c : p ∈ PP (k + (j + 1))
    obtain ⟨u,hu,o⟩ := projP (k+1) a.bc
    --> u : Space → ℝ;  hu : u ∈ PP (k + 1);  o : Perp (k + 1) fun x => d x - u x
    obtain ⟨l,hl,L⟩ := PP_lap hu
    --> l : Space → ℝ;  hl : l ∈ PP k;  L : Lap u (lamb k • u + l)
    have hl' := PP_mono k.le_succ hl
    --> hl' : l ∈ PP k.succ
    have q := L.q a (o _ (add_mem (Submodule.smul_mem _ _ hu) hl'))
    --> q : QQ d = (QQ fun x => d x - u x) + ∫ (x : Space), u x * (lamb k • u + l) x ∂nu
    have i := ih (k+1) (by omega) _ (u+p) (a.sub L.dv) o (add_mem (PP_mono (by omega) hu) (PP_mono (by omega) c))
    --> i : lamb n * (∫ (x : Space), (d x - u x) ^ 2 ∂nu - ∫ (x : Space), (d x - u x + (u + p) x) ^ 2 ∂nu) ≤ QQ fun x => d x - u x
    have b1 := a.bc; have b2 := PP_b hu; have b3 := PP_b hl
    --> b1 : BC d;  b2 : BC u;  b3 : BC l
    have y := pyth (b1.sub b2) b2 (o u hu)
    --> y : ∫ (x : Space), (d x - u x + u x) ^ 2 ∂nu = ∫ (x : Space), (d x - u x) ^ 2 ∂nu + ∫ (x : Space), u x ^ 2 ∂nu
    have z := o l hl'; simp only [sub_mul] at z; rw [integral_sub (by bi) (by bi),b l hl] at z
    --> z : 0 - ∫ (a : Space), u a * l a ∂nu = 0
    simp only [Pi.add_apply,Pi.smul_apply,smul_eq_mul,mul_add,mul_left_comm _ (lamb k),←sq,sub_add_add_cancel,sub_add_cancel,←add_assoc] at q i y
    --> q : QQ d = (QQ fun x => d x - u x) + ∫ (x : Space), lamb k * u x ^ 2 + u x * l x ∂nu
    --> i : lamb n * (∫ (x : Space), (d x - u x) ^ 2 ∂nu - ∫ (x : Space), (d x + p x) ^ 2 ∂nu) ≤ QQ fun x => d x - u x
    --> y : ∫ (x : Space), d x ^ 2 ∂nu = ∫ (x : Space), (d x - u x) ^ 2 ∂nu + ∫ (x : Space), u x ^ 2 ∂nu
    rw [integral_add (by bi) (by bi),integral_const_mul] at q
    --> q : QQ d = (QQ fun x => d x - u x) + (lamb k * ∫ (a : Space), u a ^ 2 ∂nu + ∫ (a : Space), u a * l a ∂nu)
    have : lamb n≤lamb k := by unfold lamb; /-> ⊢ (↑n + 1) ^ 2 - 1 / 4 ≤ (↑k + 1) ^ 2 - 1 / 4 -/ gcongr
    rw [y]; /-> ⊢ lamb n * (∫ (x : Space), (d x - u x) ^ 2 ∂nu + ∫ (x : Space), u x ^ 2 ∂nu - ∫ (x : Space), (d x + p x) ^ 2 ∂nu) ≤ QQ d -/ nlinarith [(by positivity : 0≤∫ x, u x^2 ∂nu)]
lemma remul (a b : ℂ) : a.re*b.re=(a*b).re/2+(a*conj b).re/2 := by simp; /-> ⊢ a.re * b.re = (a.re * b.re - a.im * b.im) / 2 + (a.re * b.re + a.im * b.im) / 2 -/ ring
lemma PP_X (i) {n u} (h : u∈PP n) : XX i*u∈PP (n+1) := by
  induction h using Submodule.span_induction with
  | mem _ h =>
    --> h : x✝ ∈ {f | ∃ s m b c, m + b + c < n ∧ f = bm s m b c}  ⊢ XX i * x✝ ∈ PP (n + 1)
    obtain ⟨s,m,b,c,h,rfl⟩:=h
    --> s : ℂ;  m b c : ℕ;  h : m + b + c < n  ⊢ XX i * bm s m b c ∈ PP (n + 1)
    have k (t:ℂ) : (fun x=>(t*zz x).re*bm s m b c x)∈PP (n+1) := by
      cases m with
      --> h : 0 + b + c < n  ⊢ (fun x => (t * zz x).re * bm s 0 b c x) ∈ PP (n + 1)
      | zero => convert (PP (n+1)).smul_mem s.re (bm_mem t 1 b c (by omega)) using 1; ext; simp [bm]; /-> x✝ : Space  ⊢ (t.re * (zz x✝).re - t.im * (zz x✝).im) * (s.re * (xx x✝ ^ b * yy x✝ ^ c)) = s.re * ((t.re * (zz x✝).re - t.im * (zz x✝).im) * (xx x✝ ^ b * yy x✝ ^ c)) -/ ring
      | succ m =>
        --> h : m + 1 + b + c < n  ⊢ (fun x => (t * zz x).re * bm s (m + 1) b c x) ∈ PP (n + 1)
        convert (PP (n+1)).smul_mem (1/2) (add_mem (bm_mem (s*t) (m+2) b c (by omega)) (sub_mem (sub_mem (bm_mem (s*conj t) m b c (by omega)) (bm_mem (s*conj t) m (b+2) c (by omega))) (bm_mem (s*conj t) m b (c+2) (by omega)))) using 1
        --> ⊢ … = (1 / 2) • (bm (s * t) (m + 2) b c + (bm (s * (starRingEnd ℂ) t) m b c - bm (s * (starRingEnd ℂ) t) m (b + 2) c - bm (s * (starRingEnd ℂ) t) m b (c + 2)))
        ext x
        --> x : Space  ⊢ (t * zz x).re * bm s (m + 1) b c x = ((1 / 2) • …) x
        have := remul (s*zz x^(m+1)) (t*zz x)
        --> this : (s * zz x ^ (m + 1)).re * (t * zz x).re = (s * zz x ^ (m + 1) * (t * zz x)).re / 2 + (s * zz x ^ (m + 1) * (starRingEnd ℂ) (t * zz x)).re / 2
        rw [show s*zz x^(m+1)*(t*zz x)=s*t*zz x^(m+2) by ring,show s*zz x^(m+1)*conj (t*zz x)=s*conj t*zz x^m*rr x by rw [←zz_cj,map_mul]; ring,Complex.re_mul_ofReal,rr] at this
        --> this : … = (s * t * zz x ^ (m + 2)).re / 2 + (s * (starRingEnd ℂ) t * zz x ^ m).re * (1 - xx x ^ 2 - yy x ^ 2) / 2
        simp only [bm,Pi.smul_apply,Pi.add_apply,Pi.sub_apply,smul_eq_mul]; /-> ⊢ (t * zz x).re * ((s * zz x ^ (m + 1)).re * (xx x ^ b * yy x ^ c)) = 1 / 2 * ((s * t * zz x ^ (m + 2)).re * (xx x ^ b * yy x ^ c) + ((s * (starRingEnd ℂ) t * zz x ^ m).re * (xx x ^ b * yy x ^ c) - (s * (starRingEnd ℂ) t * zz x ^ m).re * (xx x ^ (b + 2) * yy x ^ c) - (s * (starRingEnd ℂ) t * zz x ^ m).re * (xx x ^ b * yy x ^ (c + 2)))) -/ linear_combination (xx x^b*yy x^c)*this
    fin_cases i
    --> ⊢ XX ((fun i => i) ⟨0, ⋯⟩) * bm s m b c ∈ PP (n + 1)
    · convert k 1 using 1; ext; /-> x✝ : Space  ⊢ (XX ((fun i => i) ⟨0, ⋯⟩) * bm s m b c) x✝ = (1 * zz x✝).re * bm s m b c x✝ -/ simp [XX,zz]
    --> ⊢ XX ((fun i => i) ⟨1, ⋯⟩) * bm s m b c ∈ PP (n + 1)
    · convert k (-Complex.I) using 1; ext; /-> x✝ : Space  ⊢ (XX ((fun i => i) ⟨1, ⋯⟩) * bm s m b c) x✝ = (-Complex.I * zz x✝).re * bm s m b c x✝ -/ simp [XX,zz]
    --> ⊢ XX ((fun i => i) ⟨2, ⋯⟩) * bm s m b c ∈ PP (n + 1)
    · convert bm_mem (n:=n+1) s m (b+1) c (by omega) using 1; ext; simp [XX,bm]; /-> x✝ : Space  ⊢ xx x✝ * ((s.re * (zz x✝ ^ m).re - s.im * (zz x✝ ^ m).im) * (xx x✝ ^ b * yy x✝ ^ c)) = (s.re * (zz x✝ ^ m).re - s.im * (zz x✝ ^ m).im) * (xx x✝ ^ (b + 1) * yy x✝ ^ c) -/ ring
    --> ⊢ XX ((fun i => i) ⟨3, ⋯⟩) * bm s m b c ∈ PP (n + 1)
    · convert bm_mem (n:=n+1) s m b (c+1) (by omega) using 1; ext; simp [XX,bm]; /-> x✝ : Space  ⊢ yy x✝ * ((s.re * (zz x✝ ^ m).re - s.im * (zz x✝ ^ m).im) * (xx x✝ ^ b * yy x✝ ^ c)) = (s.re * (zz x✝ ^ m).re - s.im * (zz x✝ ^ m).im) * (xx x✝ ^ b * yy x✝ ^ (c + 1)) -/ ring
  --> ⊢ XX i * 0 ∈ PP (n + 1)
  | zero => simp
  --> hx✝ : x✝ ∈ Submodule.span ℝ {f | ∃ s m b c, m + b + c < n ∧ f = bm s m b c}
  --> hy✝ : y✝ ∈ Submodule.span ℝ {f | ∃ s m b c, m + b + c < n ∧ f = bm s m b c}
  --> a : XX i * x✝ ∈ PP (n + 1);  b : XX i * y✝ ∈ PP (n + 1)  ⊢ XX i * (x✝ + y✝) ∈ PP (n + 1)
  | add _ _ _ _ a b => rw [mul_add]; /-> ⊢ XX i * x✝ + XX i * y✝ ∈ PP (n + 1) -/ exact add_mem a b
  --> c : ℝ;  hx✝ : x✝ ∈ Submodule.span ℝ {f | ∃ s m b c, m + b + c < n ∧ f = bm s m b c}
  --> a : XX i * x✝ ∈ PP (n + 1)  ⊢ XX i * c • x✝ ∈ PP (n + 1)
  | smul c _ _ a => rw [mul_smul_comm]; /-> ⊢ c • (XX i * x✝) ∈ PP (n + 1) -/ exact Submodule.smul_mem _ _ a
lemma denseP {v : Space→ℝ} (a : Continuous v) (b : HasCompactSupport v) {e : ℝ} (he : 0<e) : ∃ n, ∃ p∈PP n, ∀ x, |v x-p x|≤e := by
  obtain ⟨t,ht,l⟩ := b.isCompact.exists_forall_le' ww_c.continuousOn (a:=0) fun x _=>ww_pos x
  --> t : ℝ;  ht : 0 < t;  l : ∀ b ∈ tsupport v, t ≤ ww b
  let F : C(Fin 4→ℝ,ℝ) := ⟨fun Y=>v ((max (1+Y 3) (t/2))⁻¹•!₂[Y 0,Y 1,Y 2])*min 1 (max 0 (2*(1+Y 3)/t-1)),by
    --> ⊢ Continuous fun Y => v ((max (1 + Y 3) (t / 2))⁻¹ • !₂[Y 0, Y 1, Y 2]) * min 1 (max 0 (2 * (1 + Y 3) / t - 1))
    refine (a.comp (Continuous.fun_smul (Continuous.inv₀ (by fun_prop) fun x=>by positivity) (by fun_prop))).mul (by fun_prop)⟩
  have hF x : F (fun i=>XX i x)=v x := by
    have w : 1+XX 3 x=ww x := by simp [XX,yy]
    have z (h : ww x<t) : v x=0 := image_eq_zero_of_notMem_tsupport fun k=>(l x k).not_gt h
    simp only [F,ContinuousMap.coe_mk,w]
    --> ⊢ v ((max (ww x) (t / 2))⁻¹ • !₂[XX 0 x, XX 1 x, XX 2 x]) * min 1 (max 0 (2 * ww x / t - 1)) = v x
    by_cases h : ww x≤t/2
    --> h : ww x ≤ t / 2
    · rw [z (by linarith),max_eq_left (a:=(0:ℝ)) (by rw [sub_nonpos,div_le_one ht]; linarith)]; /-> ⊢ v ((max (ww x) (t / 2))⁻¹ • !₂[XX 0 x, XX 1 x, XX 2 x]) * min 1 0 = 0 -/ simp
    --> h : ¬ww x ≤ t / 2
    rw [max_eq_left (le_of_not_ge h),show (ww x)⁻¹•!₂[XX 0 x,XX 1 x,XX 2 x]=x by ext i; /-> i : Fin 3  ⊢ ((ww x)⁻¹ • !₂[XX 0 x, XX 1 x, XX 2 x]).ofLp i = x.ofLp i -/ fin_cases i <;> simp [XX,xx,(ww_pos x).ne']]
    --> ⊢ v x * min 1 (max 0 (2 * ww x / t - 1)) = v x
    by_cases h : ww x<t; /-> h : ww x < t -/ simp [z h]
    --> h : ¬ww x < t
    rw [min_eq_left (le_max_of_le_right (by rw [le_sub_iff_add_le,le_div_iff₀ ht]; linarith)),mul_one]
  choose C hC using fun i=>(XX_b i).2
  --> C : Fin 4 → ℝ;  hC : ∀ (i : Fin 4) (x : Space), ‖XX i x‖ ≤ C i
  let f := MvPolynomial.aeval (R:=ℝ) fun i:Fin 4=>(⟨fun Y=>Y i,by fun_prop⟩:C(Fin 4→ℝ,ℝ))
  obtain ⟨_,⟨P,rfl⟩,h⟩ := ContinuousMap.exists_mem_subalgebra_near_continuous_of_isCompact_of_separatesPoints (A:=f.range) (fun x y h=>by
    --> x y : Fin 4 → ℝ;  h : x ≠ y  ⊢ ∃ f_1 ∈ (fun f => ⇑f) '' ↑f.range, f_1 x ≠ f_1 y
    obtain ⟨i,h⟩ := Function.ne_iff.1 h
    --> i : Fin 4;  h : x i ≠ y i
    exact ⟨_,⟨_,⟨.X i,rfl⟩,rfl⟩,by simpa [f]⟩) F (isCompact_Icc (a:= -C) (b:=C)) he
  --> P : MvPolynomial (Fin 4) ℝ;  h : ∀ x ∈ Set.Icc (-C) C, ‖(f.toRingHom P) x - F x‖ < e
  have : ∃ n, (fun x=>f P fun i=>XX i x)∈PP n := by
    clear h
    induction P using MvPolynomial.induction_on with
    --> a : ℝ  ⊢ ∃ n, (fun x => (f (MvPolynomial.C a)) fun i => XX i x) ∈ PP n
    | C a => exact ⟨1,by convert bm_mem (n:=1) a 0 0 0 (by omega) using 1; ext; /-> x✝ : Space  ⊢ ((f (MvPolynomial.C a)) fun i => XX i x✝) = bm (↑a) 0 0 0 x✝ -/ simp [f,bm]⟩
    --> p q : MvPolynomial (Fin 4) ℝ;  a : ∃ n, (fun x => (f p) fun i => XX i x) ∈ PP n
    --> b : ∃ n, (fun x => (f q) fun i => XX i x) ∈ PP n
    --> ⊢ ∃ n, (fun x => (f (p + q)) fun i => XX i x) ∈ PP n
    | add p q a b => obtain ⟨n,a⟩:=a; obtain ⟨m,b⟩:=b; rw [map_add]; /-> n : ℕ;  a : (fun x => (f p) fun i => XX i x) ∈ PP n;  m : ℕ;  b : (fun x => (f q) fun i => XX i x) ∈ PP m  ⊢ ∃ n, (fun x => (f p + f q) fun i => XX i x) ∈ PP n -/ exact ⟨n+m,add_mem (PP_mono (by omega) a) (PP_mono (by omega) b)⟩
    --> p : MvPolynomial (Fin 4) ℝ;  i : Fin 4;  a : ∃ n, (fun x => (f p) fun i => XX i x) ∈ PP n
    --> ⊢ ∃ n, (fun x => (f (p * MvPolynomial.X i)) fun i => XX i x) ∈ PP n
    | mul_X p i a => obtain ⟨n,a⟩:=a; /-> n : ℕ;  a : (fun x => (f p) fun i => XX i x) ∈ PP n -/ exact ⟨n+1,by convert PP_X i a using 1; ext; /-> x✝ : Space  ⊢ ((f (p * MvPolynomial.X i)) fun i => XX i x✝) = (XX i * fun x => (f p) fun i => XX i x) x✝ -/ simp [f,mul_comm]⟩
  obtain ⟨n,k⟩:=this
  --> n : ℕ;  k : (fun x => (f P) fun i => XX i x) ∈ PP n
  exact ⟨n,_,k,fun x=>by rw [←hF,abs_sub_comm]; /-> x : Space  ⊢ |((f P) fun i => XX i x) - F fun i => XX i x| ≤ e -/ exact (h _ ⟨fun i=>(abs_le.1 (hC i x)).1,fun i=>(abs_le.1 (hC i x)).2⟩).le⟩
lemma PP_Dv {n u} (h : u∈PP n) : Dv u := (PP_lap (PP_mono n.le_succ h)).choose_spec.2.dv
lemma gap {n v u} (a : Dv v) (b : HasCompactSupport v) (h : u∈PP n) (o : Perp n fun x=>v x-u x) : lamb n*∫ x, (v x-u x)^2 ∂nu≤QQ fun x=>v x-u x := by
  have c : Continuous fun e:ℝ=>lamb n*(∫ x, (v x-u x)^2 ∂nu-nu.real Set.univ*e^2) := by fun_prop
  refine le_of_tendsto (x:=𝓝[>] (0:ℝ)) ((c.tendsto' 0 _ (by simp)).mono_left nhdsWithin_le_nhds) (eventually_nhdsWithin_of_forall fun e he=>?_)
  --> e : ℝ;  he : e ∈ Set.Ioi 0
  --> ⊢ lamb n * (∫ (x : Space), (v x - u x) ^ 2 ∂nu - nu.real Set.univ * e ^ 2) ≤ QQ fun x => v x - u x
  obtain ⟨j,p,hp,k⟩ := denseP a.bc.1 b he
  --> j : ℕ;  p : Space → ℝ;  hp : p ∈ PP j;  k : ∀ (x : Space), |v x - p x| ≤ e
  refine le_trans ?_ (gap0 n j n le_rfl _ (u-p) (a.sub (PP_Dv h)) o (sub_mem (PP_mono (by omega) h) (PP_mono (by omega) hp)))
  --> ⊢ … ≤ lamb n * (∫ (x : Space), (v x - u x) ^ 2 ∂nu - ∫ (x : Space), (v x - u x + (u - p) x) ^ 2 ∂nu)
  refine mul_le_mul_of_nonneg_left (sub_le_sub_left ?_ _) (lamb_pos n).le
  --> ⊢ ∫ (x : Space), (v x - u x + (u - p) x) ^ 2 ∂nu ≤ nu.real Set.univ * e ^ 2
  rw [←smul_eq_mul,←integral_const]
  --> ⊢ ∫ (x : Space), (v x - u x + (u - p) x) ^ 2 ∂nu ≤ ∫ (x : Space), e ^ 2 ∂nu
  exact integral_mono_of_nonneg (.of_forall fun x=>sq_nonneg _) (integrable_const _) (.of_forall fun x=>by simpa using pow_le_pow_left₀ (abs_nonneg _) (k x) 2)
end
end

section
open MeasureTheory Filter Topology ComplexConjugate Numerics
set_option maxHeartbeats 1000000
noncomputable section
lemma tri_s (d) : tri (d+1)=tri d+d+1 := by unfold tri; rw [show (d+1)*(d+1+1)=d*(d+1)+2*(d+1) by ring]; omega
lemma tri_m : StrictMono tri := strictMono_nat_of_lt_succ fun d=>by rw [tri_s]; omega
lemma dg_s (r) : tri (dg r)≤r ∧ r<tri (dg r+1) := by
  induction r with
  | zero => rw [dg]; simp [tri]
  | succ r h => rw [dg]; simp only [Nat.add_sub_cancel,Nat.add_one_ne_zero,if_false]; split_ifs <;> simp only [tri_s] at * <;> omega
lemma lt_tri (r D) : r<tri D↔dg r<D := ⟨fun h=>tri_m.lt_iff_lt.1 ((dg_s r).1.trans_lt h),fun h=>(dg_s r).2.trans_le (tri_m.monotone h)⟩
lemma dg_e (r) : dg r=bb r+cc r := by have := dg_s r; rw [tri_s] at this; unfold cc bb; /-> this : tri (dg r) ≤ r ∧ r < tri (dg r) + dg r + 1  ⊢ dg r = r - tri (dg r) + (dg r - (r - tri (dg r))) -/ omega
@[simp] lemma ix_e (r) : ix (bb r) (cc r)=r := by have := dg_s r; rw [ix,←dg_e,bb]; /-> this : tri (dg r) ≤ r ∧ r < tri (dg r + 1)  ⊢ tri (dg r) + (r - tri (dg r)) = r -/ omega
@[simp] lemma dg_ix (b c) : dg (ix b c)=b+c := by
  have := lt_tri (ix b c) (b+c); have := lt_tri (ix b c) (b+c+1); simp only [tri_s,ix] at *; /-> this✝ : tri (b + c) + b < tri (b + c) ↔ dg (tri (b + c) + b) < b + c;  this : tri (b + c) + b < tri (b + c) + (b + c) + 1 ↔ dg (tri (b + c) + b) < b + c + 1  ⊢ dg (tri (b + c) + b) = b + c -/ omega
@[simp] lemma bb_ix (b c) : bb (ix b c)=b := by rw [bb,dg_ix,ix]; /-> ⊢ tri (b + c) + b - tri (b + c) = b -/ omega
@[simp] lemma cc_ix (b c) : cc (ix b c)=c := by simp [cc]
def mon (r : ℕ) (x : Space) : ℝ := xx x^bb r*yy x^cc r
@[fun_prop] lemma mon_b (r) : BC (mon r) := by unfold mon; /-> ⊢ BC fun x => xx x ^ bb r * yy x ^ cc r -/ fun_prop
lemma mon_ix (b c x) : mon (ix b c) x=xx x^b*yy x^c := by simp [mon]
lemma mon_ad (r t x) : mon (ad r t) x=mon r x*mon t x := by simp [ad,mon]; /-> ⊢ xx x ^ (bb r + bb t) * yy x ^ (cc r + cc t) = xx x ^ bb r * yy x ^ cc r * (xx x ^ bb t * yy x ^ cc t) -/ ring
lemma ad_c (r t) : ad r t=ad t r := by simp [ad,add_comm]
lemma mon0 (x) : mon 0 x=1 := (mon_ix 0 0 x).trans (by simp)
lemma mon1 (x) : mon 1 x=yy x := (mon_ix 0 1 x).trans (by simp)
notation "Rg" => Finset.range
def ev (D : ℕ) (P : ℕ→ℝ) (x : Space) : ℝ := ∑ r∈Rg (tri D), P r*mon r x
@[fun_prop] lemma ev_b (D P) : BC (ev D P) := by unfold ev; /-> ⊢ BC fun x => ∑ r ∈ Rg (tri D), P r * mon r x -/ fun_prop
def cnv (D : ℕ) (P : ℕ→ℝ) (E : ℕ) (Q : ℕ→ℝ) (t : ℕ) : ℝ := ∑ r∈Rg (tri D), if bb r≤bb t ∧ cc r≤cc t ∧ dg t<dg r+E then P r*Q (ix (bb t-bb r) (cc t-cc r)) else 0
lemma ev_sum {ι} (s : Finset ι) (D) (P : ι→ℕ→ℝ) (x) : ev D (fun t=>∑ i∈s, P i t) x=∑ i∈s, ev D (P i) x := by simp only [ev,Finset.sum_mul]; /-> ⊢ ∑ x_1 ∈ Rg (tri D), ∑ i ∈ s, P i x_1 * mon x_1 x = ∑ i ∈ s, ∑ r ∈ Rg (tri D), P i r * mon r x -/ exact Finset.sum_comm
lemma ev_mul (D c) (P : ℕ→ℝ) (x) : ev D (fun t=>c*P t) x=c*ev D P x := by simp only [ev,Finset.mul_sum,mul_assoc]
lemma ev_add (D) (P Q : ℕ→ℝ) (x) : ev D (fun t=>P t+Q t) x=ev D P x+ev D Q x := by simp only [ev,add_mul,Finset.sum_add_distrib]
lemma ev_sub (D) (P Q : ℕ→ℝ) (x) : ev D (fun t=>P t-Q t) x=ev D P x-ev D Q x := by simp only [ev,sub_mul,Finset.sum_sub_distrib]
lemma ev_cnv (F D P E Q x) (h : D+E≤F+1) : ev F (cnv D P E Q) x=ev D P x*ev E Q x := by
  unfold cnv; rw [ev_sum]; simp only [ev,Finset.sum_mul_sum,ite_mul,zero_mul]
  --> ⊢ (∑ i ∈ Rg (tri D), ∑ x_1 ∈ Rg (tri F), if bb i ≤ bb x_1 ∧ cc i ≤ cc x_1 ∧ dg x_1 < dg i + E then P i * Q (ix (bb x_1 - bb i) (cc x_1 - cc i)) * mon x_1 x else 0) = ∑ i ∈ Rg (tri D), ∑ j ∈ Rg (tri E), P i * mon i x * (Q j * mon j x)
  refine Finset.sum_congr rfl fun r hr=>?_
  --> r : ℕ;  hr : r ∈ Rg (tri D)
  --> ⊢ (∑ x_1 ∈ Rg (tri F), if bb r ≤ bb x_1 ∧ cc r ≤ cc x_1 ∧ dg x_1 < dg r + E then P r * Q (ix (bb x_1 - bb r) (cc x_1 - cc r)) * mon x_1 x else 0) = ∑ j ∈ Rg (tri E), P r * mon r x * (Q j * mon j x)
  rw [←Finset.sum_filter]; symm
  --> ⊢ … = ∑ a ∈ Rg (tri F) with bb r ≤ bb a ∧ cc r ≤ cc a ∧ dg a < dg r + E, P r * Q (ix (bb a - bb r) (cc a - cc r)) * mon a x
  simp only [Finset.mem_range,lt_tri,dg_e] at hr
  --> hr : bb r + cc r < D
  refine Finset.sum_nbij' (ad r) (fun t=>ix (bb t-bb r) (cc t-cc r)) ?_ ?_ ?_ ?_ ?_
  --> ⊢ ∀ a ∈ Rg (tri E), ad r a ∈ {a ∈ Rg (tri F) | bb r ≤ bb a ∧ cc r ≤ cc a ∧ dg a < dg r + E}
  · simp [lt_tri,dg_e,ad]; /-> ⊢ ∀ (a : ℕ), bb a + cc a < E → bb r + bb a + (cc r + cc a) < F ∧ bb r + bb a + (cc r + cc a) < bb r + cc r + E -/ omega
  --> ⊢ ∀ a ∈ {a ∈ Rg (tri F) | …}, ix (bb a - bb r) (cc a - cc r) ∈ Rg (tri E)
  · simp [lt_tri,dg_e,ad]; /-> ⊢ ∀ (a : ℕ), bb a + cc a < F → bb r ≤ bb a → cc r ≤ cc a → bb a + cc a < bb r + cc r + E → bb a - bb r + (cc a - cc r) < E -/ omega
  --> ⊢ ∀ a ∈ Rg (tri E), ix (bb (ad r a) - bb r) (cc (ad r a) - cc r) = a
  · simp [ad]
  --> ⊢ ∀ a ∈ {a ∈ Rg (tri F) | …}, ad r (ix (bb a - bb r) (cc a - cc r)) = a
  · simp +contextual [ad]
  --> ⊢ ∀ a ∈ Rg (tri E), P r * mon r x * (Q a * mon a x) = P r * Q (ix (bb (ad r a) - bb r) (cc (ad r a) - cc r)) * mon (ad r a) x
  · intro t _; rw [mon_ad]; simp [ad]; /-> t : ℕ;  a✝ : t ∈ Rg (tri E)  ⊢ P r * mon r x * (Q t * mon t x) = P r * Q t * (mon r x * mon t x) -/ ring
lemma ev_box (D P x) : ev D P x=∑ b∈Rg D, xx x^b*∑ c∈Rg D, (if b+c<D then P (ix b c) else 0)*yy x^c := by
  simp only [Finset.mul_sum,ite_mul,mul_ite,zero_mul,mul_zero]; rw [←Finset.sum_product',←Finset.sum_filter]
  --> ⊢ ev D P x = ∑ a ∈ Rg D ×ˢ Rg D with a.1 + a.2 < D, xx x ^ a.1 * (P (ix a.1 a.2) * yy x ^ a.2)
  refine Finset.sum_nbij' (fun r=>(bb r,cc r)) (fun p=>ix p.1 p.2) ?_ (by simp [lt_tri]) (by simp) (by simp) ?_
  --> ⊢ ∀ a ∈ Rg (tri D), (bb a, cc a) ∈ {a ∈ Rg D ×ˢ Rg D | a.1 + a.2 < D}
  · simp [lt_tri,dg_e]; /-> ⊢ ∀ (a : ℕ), bb a + cc a < D → (bb a < D ∧ cc a < D) ∧ bb a + cc a < D -/ omega
  --> ⊢ ∀ a ∈ Rg (tri D), P a * mon a x = xx x ^ (bb a, cc a).1 * (P (ix (bb a, cc a).1 (bb a, cc a).2) * yy x ^ (bb a, cc a).2)
  · intros; simp [mon]; /-> a✝ : a✝¹ ∈ Rg (tri D)  ⊢ P a✝¹ * (xx x ^ bb a✝¹ * yy x ^ cc a✝¹) = xx x ^ bb a✝¹ * (P a✝¹ * yy x ^ cc a✝¹) -/ ring
lemma one0 : (1.0:ℝ)=1 := by norm_num
lemma two0 : (2.0:ℝ)=2 := by norm_num
lemma ev_Rho (j x) : ev (2*j+1) (Rho j) x=rr x^j := by
  induction j with
  --> ⊢ ev (2 * 0 + 1) (Rho 0) x = rr x ^ 0
  | zero => simp [ev,tri]; rw [Rho]; /-> ⊢ (if 0 = 0 then ↑(if 0 = 0 then 1 else 0) else ∑ r ∈ Rg (tri 3), if bb r ≤ bb 0 ∧ cc r ≤ cc 0 ∧ dg 0 < dg r + (2 * (0 - 1) + 1) then Rho1 r * Rho (0 - 1) (ix (bb 0 - bb r) (cc 0 - cc r)) else 0) * mon 0 x = 1 -/ simp [mon0]
  | succ j h =>
    --> h : ev (2 * j + 1) (Rho j) x = rr x ^ j  ⊢ ev (2 * (j + 1) + 1) (Rho (j + 1)) x = rr x ^ (j + 1)
    rw [show Rho (j+1)=cnv 3 Rho1 (2*j+1) (Rho j) by ext t; rw [Rho]; rfl,ev_cnv _ _ _ _ _ _ (by omega),h,pow_succ']; congr 1
    --> ⊢ ev 3 Rho1 x = rr x
    have a : mon 3 x=_ := mon_ix 0 2 x
    --> a : mon 3 x = xx x ^ 0 * yy x ^ 2
    have b : mon 5 x=_ := mon_ix 2 0 x
    --> b : mon 5 x = xx x ^ 2 * yy x ^ 0
    simp [ev,tri,Finset.sum_range_succ,Rho1,a,b,mon0,rr,one0]; /-> ⊢ 1 + -yy x ^ 2 + -xx x ^ 2 = 1 - xx x ^ 2 - yy x ^ 2 -/ ring
def disc : Set (ℝ×ℝ) := {p | p.1^2+p.2^2<1}
lemma disc_m : MeasurableSet disc := measurableSet_lt (by fun_prop) (by fun_prop)
def m22 (a b c d : ℝ) : ℝ×ℝ→L[ℝ] ℝ×ℝ := (Matrix.toLin (.finTwoProd ℝ) (.finTwoProd ℝ) !![a,b;c,d]).toContinuousLinearMap
lemma m22_det (a b c d) : (m22 a b c d).det=a*d-b*c := by simp [m22,Matrix.det_fin_two]
lemma m22_ap (a b c d p) : m22 a b c d p=(a*p.1+b*p.2,c*p.1+d*p.2) := by simp [m22,Matrix.toLin_finTwoProd_apply]
def w2 (p : ℝ×ℝ) : ℝ := 2*(1+(p.1*p.1+p.2*p.2))⁻¹
lemma jac (F : ℝ×ℝ→ENNReal) : ∫⁻ p in disc, F p=∫⁻ p in Set.univ×ˢSet.Ioi 0, ENNReal.ofReal (p.2*w2 p^3)*F (w2 p*p.1,w2 p-1) := by
  have q (p : ℝ×ℝ) : 0<1+(p.1*p.1+p.2*p.2) := by nlinarith
  have P p : 0<w2 p := mul_pos two_pos (inv_pos.2 (q p))
  have E p : w2 p*(1+(p.1*p.1+p.2*p.2))=2 := by unfold w2; /-> ⊢ 2 * (1 + (p.1 * p.1 + p.2 * p.2))⁻¹ * (1 + (p.1 * p.1 + p.2 * p.2)) = 2 -/ rw [mul_assoc,inv_mul_cancel₀ (q p).ne',mul_one]
  have M : MeasurableSet ((Set.univ:Set ℝ)×ˢSet.Ioi (0:ℝ)) := .prod .univ measurableSet_Ioi
  have I : disc=(fun p=>(w2 p*p.1,w2 p-1))''(Set.univ×ˢSet.Ioi 0) := by
    ext ⟨x,y⟩; constructor
    --> x y : ℝ  ⊢ (x, y) ∈ disc → (x, y) ∈ (fun p => (w2 p * p.1, w2 p - 1)) '' Set.univ ×ˢ Set.Ioi 0
    · intro (h : x^2+y^2<1)
      --> h : x ^ 2 + y ^ 2 < 1
      have a : 0<1+y := by nlinarith
      have b : 0<1-x^2-y^2 := by linarith
      have e : w2 (x/(1+y),√(1-x^2-y^2)/(1+y))=1+y := by
        simp only [w2,←sq,div_pow,Real.sq_sqrt b.le]; field_simp; /-> ⊢ 2 * (1 + y) = (1 + y) ^ 2 + (x ^ 2 + (1 - x ^ 2 - y ^ 2)) -/ ring
      exact ⟨(x/(1+y),√(1-x^2-y^2)/(1+y)),⟨trivial,by simp only [Set.mem_Ioi]; positivity⟩,by simp only [e]; congr 1; field_simp; /-> ⊢ 1 + y - 1 = y -/ ring⟩
    --> x y : ℝ  ⊢ (x, y) ∈ (fun p => (w2 p * p.1, w2 p - 1)) '' Set.univ ×ˢ Set.Ioi 0 → (x, y) ∈ disc
    · rintro ⟨p,⟨_,h : 0<p.2⟩,e⟩; rw [←e]; show (w2 p*p.1)^2+(w2 p-1)^2<1
      --> p : ℝ × ℝ;  e : (fun p => (w2 p * p.1, w2 p - 1)) p = (x, y);  left✝ : p.1 ∈ Set.univ;  h : 0 < p.2
      nlinarith [congrArg (w2 p*·) (E p),pow_pos (mul_pos (P p) h) 2]
  rw [I,lintegral_image_eq_lintegral_abs_det_fderiv_mul volume M (f':=fun p=>m22 (w2 p-w2 p^2*p.1^2) (-w2 p^2*p.1*p.2) (-w2 p^2*p.1) (-w2 p^2*p.2))]
  --> ⊢ ∫⁻ (x : ℝ × ℝ) in Set.univ ×ˢ Set.Ioi 0, ENNReal.ofReal |(m22 (w2 x - w2 x ^ 2 * x.1 ^ 2) (-w2 x ^ 2 * x.1 * x.2) (-w2 x ^ 2 * x.1) (-w2 x ^ 2 * x.2)).det| * F (w2 x * x.1, w2 x - 1) = …
  · refine setLIntegral_congr_fun M fun p h=>?_
    --> p : ℝ × ℝ;  h : p ∈ Set.univ ×ˢ Set.Ioi 0
    --> ⊢ ENNReal.ofReal |(m22 (w2 p - w2 p ^ 2 * p.1 ^ 2) (-w2 p ^ 2 * p.1 * p.2) (-w2 p ^ 2 * p.1) (-w2 p ^ 2 * p.2)).det| * F (w2 p * p.1, w2 p - 1) = …
    rw [m22_det,←abs_of_pos (mul_pos h.2 (pow_pos (P p) 3)),←abs_neg]; congr 3; /-> ⊢ -((w2 p - w2 p ^ 2 * p.1 ^ 2) * (-w2 p ^ 2 * p.2) - -w2 p ^ 2 * p.1 * p.2 * (-w2 p ^ 2 * p.1)) = p.2 * w2 p ^ 3 -/ ring
  --> ⊢ ∀ x ∈ Set.univ ×ˢ Set.Ioi 0, HasFDerivWithinAt (fun p => (w2 p * p.1, w2 p - 1)) (m22 (w2 x - w2 x ^ 2 * x.1 ^ 2) (-w2 x ^ 2 * x.1 * x.2) (-w2 x ^ 2 * x.1) (-w2 x ^ 2 * x.2)) (Set.univ ×ˢ Set.Ioi 0) x
  · intro p _
    --> p : ℝ × ℝ;  a✝ : p ∈ Set.univ ×ˢ Set.Ioi 0
    --> ⊢ HasFDerivWithinAt (fun p => (w2 p * p.1, w2 p - 1)) (m22 (w2 p - w2 p ^ 2 * p.1 ^ 2) (-w2 p ^ 2 * p.1 * p.2) (-w2 p ^ 2 * p.1) (-w2 p ^ 2 * p.2)) (Set.univ ×ˢ Set.Ioi 0) p
    have a := hasFDerivAt_fst (𝕜:=ℝ) (p:=p); have b := hasFDerivAt_snd (𝕜:=ℝ) (p:=p)
    --> a : HasFDerivAt Prod.fst (ContinuousLinearMap.fst ℝ ℝ ℝ) p
    --> b : HasFDerivAt Prod.snd (ContinuousLinearMap.snd ℝ ℝ ℝ) p
    have d : HasFDerivAt w2 _ p := ((hasDerivAt_inv (q p).ne').comp_hasFDerivAt p (((a.fun_mul a).fun_add (b.fun_mul b)).const_add 1)).const_mul 2
    --> d : HasFDerivAt w2 (2 • -((1 + (p.1 * p.1 + p.2 * p.2)) ^ 2)⁻¹ • (p.1 • ContinuousLinearMap.fst ℝ ℝ ℝ + p.1 • ContinuousLinearMap.fst ℝ ℝ ℝ + (p.2 • ContinuousLinearMap.snd ℝ ℝ ℝ + p.2 • ContinuousLinearMap.snd ℝ ℝ ℝ))) p
    refine (((d.fun_mul a).prodMk (d.sub_const 1)).congr_fderiv ?_).hasFDerivWithinAt
    ext <;> simp [m22_ap,w2] <;> field_simp <;> ring
  --> ⊢ Set.InjOn (fun p => (w2 p * p.1, w2 p - 1)) (Set.univ ×ˢ Set.Ioi 0)
  · rintro p ⟨_,a : 0<p.2⟩ r ⟨_,b : 0<r.2⟩ h
    --> p : ℝ × ℝ;  left✝¹ : p.1 ∈ Set.univ;  a : 0 < p.2;  r : ℝ × ℝ;  left✝ : r.1 ∈ Set.univ;  b : 0 < r.2
    --> h : (fun p => (w2 p * p.1, w2 p - 1)) p = (fun p => (w2 p * p.1, w2 p - 1)) r  ⊢ p = r
    simp only [Prod.mk.injEq,sub_left_inj] at h
    --> h : w2 p * p.1 = w2 r * r.1 ∧ w2 p = w2 r
    have c : p.1=r.1 := mul_left_cancel₀ (P r).ne' (h.2 ▸ h.1)
    have := E p; rw [h.2,c,←E r] at this
    --> this : w2 r * (1 + (r.1 * r.1 + p.2 * p.2)) = w2 r * (1 + (r.1 * r.1 + r.2 * r.2))
    have := mul_left_cancel₀ (P r).ne' this
    --> this : 1 + (r.1 * r.1 + p.2 * p.2) = 1 + (r.1 * r.1 + r.2 * r.2)
    exact Prod.ext c (by nlinarith)
lemma mp_disc : MeasurePreserving (fun x=>(xx x,yy x)) nu (ENNReal.ofReal Real.pi⁻¹•volume.restrict disc) := by
  refine ⟨by fun_prop,Measure.ext_of_lintegral _ fun F hF=>?_⟩
  --> F : ℝ × ℝ → ENNReal;  hF : Measurable F
  --> ⊢ ∫⁻ (a : ℝ × ℝ), F a ∂Measure.map (fun x => (xx x, yy x)) nu = ∫⁻ (a : ℝ × ℝ), F a ∂ENNReal.ofReal Real.pi⁻¹ • volume.restrict disc
  have m : MeasurePreserving (fun p:ℝ×ℝ×ℝ=>(!₂[p.2.1,p.2.2,p.1]:Space)) (volume.prod volume) volume := by
    convert (PiLp.volume_preserving_toLp (Fin 3)).comp ((volume_preserving_piFinSuccAbove (fun _:Fin 3=>ℝ) 2).symm.comp ((MeasurePreserving.id volume).prod (volume_preserving_finTwoArrow ℝ).symm)) using 1
    --> ⊢ measureSpaceOfInnerProductSpace.toMeasurableSpace = WithLp.measurableSpace 2 (Fin 3 → ℝ)
    all_goals first | rfl | (ext p i; fin_cases i <;> rfl)
  rw [lintegral_map hF (by fun_prop),nu,lintegral_withDensity_eq_lintegral_mul _ (by fun_prop) (by fun_prop),←m.lintegral_comp (by fun_prop),lintegral_prod _ (by fun_prop),lintegral_smul_measure,jac,Measure.volume_eq_prod,←Measure.prod_restrict,lintegral_prod _ (by unfold w2; fun_prop),Measure.restrict_univ,smul_eq_mul,←lintegral_const_mul' _ _ (by simp)]
  --> ⊢ ∫⁻ (x : ℝ), ∫⁻ (y : ℝ × ℝ), ((fun x => ENNReal.ofReal (c0 * ww x ^ 3)) * fun a => F (xx a, yy a)) !₂[(x, y).2.1, (x, y).2.2, (x, y).1] ∂volume.prod volume = ∫⁻ (a : ℝ), ENNReal.ofReal Real.pi⁻¹ * ∫⁻ (y : ℝ) in Set.Ioi 0, ENNReal.ofReal ((a, y).2 * w2 (a, y) ^ 3) * F (w2 (a, y) * (a, y).1, w2 (a, y) - 1)
  congr 1; ext z
  --> z : ℝ
  --> ⊢ ∫⁻ (y : ℝ × ℝ), … !₂[(z, y).2.1, (z, y).2.2, (z, y).1] ∂volume.prod volume = ENNReal.ofReal Real.pi⁻¹ * ∫⁻ (y : ℝ) in Set.Ioi 0, ENNReal.ofReal ((z, y).2 * w2 (z, y) ^ 3) * F (w2 (z, y) * (z, y).1, w2 (z, y) - 1)
  rw [←Measure.volume_eq_prod,←lintegral_comp_polarCoord_symm,polarCoord_target,Measure.volume_eq_prod,←Measure.prod_restrict,←lintegral_const_mul' _ _ (by simp)]
  --> ⊢ ∫⁻ (p : ℝ × ℝ), ENNReal.ofReal p.1 • … !₂[(z, ↑polarCoord.symm p).2.1, (z, ↑polarCoord.symm p).2.2, (z, ↑polarCoord.symm p).1] ∂(volume.restrict (Set.Ioi 0)).prod (volume.restrict (Set.Ioo (-Real.pi) Real.pi)) = ∫⁻ (a : ℝ) in Set.Ioi 0, ENNReal.ofReal Real.pi⁻¹ * (ENNReal.ofReal ((z, a).2 * w2 (z, a) ^ 3) * F (w2 (z, a) * (z, a).1, w2 (z, a) - 1))
  have e (p:ℝ×ℝ) : ww !₂[(polarCoord.symm p).1,(polarCoord.symm p).2,z]=w2 (z,p.1) := by
    simp [ww,w2,mul_pow,Real.cos_sq']; /-> ⊢ 2 / (1 + (p.1 ^ 2 * (1 - Real.sin p.2 ^ 2) + p.1 ^ 2 * Real.sin p.2 ^ 2 + z ^ 2)) = 2 * (1 + (z * z + p.1 * p.1))⁻¹ -/ ring
  simp only [Pi.mul_apply,xx,yy,e,Matrix.cons_val,smul_eq_mul]
  --> ⊢ ∫⁻ (p : ℝ × ℝ), ENNReal.ofReal p.1 * (ENNReal.ofReal (c0 * w2 (z, p.1) ^ 3) * F (w2 (z, p.1) * z, w2 (z, p.1) - 1)) ∂… = ∫⁻ (a : ℝ) in Set.Ioi 0, ENNReal.ofReal Real.pi⁻¹ * (ENNReal.ofReal (a * w2 (z, a) ^ 3) * F (w2 (z, a) * z, w2 (z, a) - 1))
  rw [lintegral_prod _ (by unfold w2; /-> ⊢ AEMeasurable (fun p => ENNReal.ofReal p.1 * (ENNReal.ofReal (c0 * (2 * (1 + ((z, p.1).1 * (z, p.1).1 + (z, p.1).2 * (z, p.1).2))⁻¹) ^ 3) * F (2 * (1 + ((z, p.1).1 * (z, p.1).1 + (z, p.1).2 * (z, p.1).2))⁻¹ * z, 2 * (1 + ((z, p.1).1 * (z, p.1).1 + (z, p.1).2 * (z, p.1).2))⁻¹ - 1))) ((volume.restrict (Set.Ioi 0)).prod …) -/ fun_prop)]
  --> ⊢ ∫⁻ (x : ℝ) in Set.Ioi 0, ∫⁻ (y : ℝ) in Set.Ioo (-Real.pi) Real.pi, ENNReal.ofReal (x, y).1 * (ENNReal.ofReal (c0 * w2 (z, (x, y).1) ^ 3) * F (w2 (z, (x, y).1) * z, w2 (z, (x, y).1) - 1)) = …
  refine setLIntegral_congr_fun measurableSet_Ioi fun r (h:0<r)=>?_
  --> r : ℝ;  h : 0 < r
  --> ⊢ ∫⁻ (y : ℝ) in Set.Ioo (-Real.pi) Real.pi, ENNReal.ofReal (r, y).1 * (ENNReal.ofReal (c0 * w2 (z, (r, y).1) ^ 3) * F (w2 (z, (r, y).1) * z, w2 (z, (r, y).1) - 1)) = ENNReal.ofReal Real.pi⁻¹ * (ENNReal.ofReal (r * w2 (z, r) ^ 3) * F (w2 (z, r) * z, w2 (z, r) - 1))
  simp only [setLIntegral_const,Real.volume_Ioo]
  --> ⊢ ENNReal.ofReal r * (ENNReal.ofReal (c0 * w2 (z, r) ^ 3) * F (w2 (z, r) * z, w2 (z, r) - 1)) * ENNReal.ofReal (Real.pi - -Real.pi) = …
  rw [mul_comm,←mul_assoc,←mul_assoc,←mul_assoc,←ENNReal.ofReal_mul' h.le,←ENNReal.ofReal_mul (by simp; positivity),←ENNReal.ofReal_mul (by positivity)]
  --> ⊢ ENNReal.ofReal ((Real.pi - -Real.pi) * r * (c0 * w2 (z, r) ^ 3)) * F (w2 (z, r) * z, w2 (z, r) - 1) = ENNReal.ofReal (Real.pi⁻¹ * (r * w2 (z, r) ^ 3)) * F (w2 (z, r) * z, w2 (z, r) - 1)
  congr 2; unfold c0; field_simp; /-> ⊢ (1 - -1) * w2 (z, r) ^ 3 = 2 * w2 (z, r) ^ 3 -/ ring
lemma mp_rot {a b : ℝ} (h : a^2+b^2=1) : MeasurePreserving (fun x=>(a*xx x+b*yy x,b*xx x-a*yy x)) nu (ENNReal.ofReal Real.pi⁻¹•volume.restrict disc) := by
  have d : LinearMap.det (m22 a b b (-a)).toLinearMap= -1 := (m22_det _ _ _ _).trans (by linarith)
  have m : MeasurePreserving (m22 a b b (-a)) volume volume := ⟨by fun_prop,by simpa [d] using Measure.map_linearMap_addHaar_eq_smul_addHaar volume (f:=(m22 a b b (-a)).toLinearMap) (by simp [d])⟩
  have := m.restrict_preimage disc_m
  --> this : MeasurePreserving (⇑(m22 a b b (-a))) (volume.restrict (⇑(m22 a b b (-a)) ⁻¹' disc)) (volume.restrict disc)
  rw [show m22 a b b (-a)⁻¹' disc=disc by
    ext p; simp only [disc,Set.mem_preimage,Set.mem_setOf_eq,m22_ap]; rw [show (a*p.1+b*p.2)^2+(b*p.1+ -a*p.2)^2=p.1^2+p.2^2 by linear_combination (p.1^2+p.2^2)*h]] at this
  --> this : MeasurePreserving (⇑(m22 a b b (-a))) (volume.restrict disc) (volume.restrict disc)
  simpa [Function.comp_def,m22_ap,sub_eq_add_neg] using (this.smul_measure (ENNReal.ofReal Real.pi⁻¹)).comp mp_disc
macro "ii" : tactic => `(tactic| (intros; apply Continuous.intervalIntegrable; fun_prop))
open Real in
lemma wal_e (p q) : ∫ t in 0..π/2, sin t^p*cos t^q=wal p q := by
  have k (p q : ℕ) : ((p:ℝ)+q+2)*(∫ t in 0..π/2, sin t^(p+2)*cos t^q)=(p+1)*∫ t in 0..π/2, sin t^p*cos t^q := by
    rw [←sub_eq_zero,←intervalIntegral.integral_const_mul,←intervalIntegral.integral_const_mul,←intervalIntegral.integral_sub (by ii) (by ii),intervalIntegral.integral_eq_sub_of_hasDerivAt (f:=fun t=> -(sin t^(p+1)*cos t^(q+1))) _ (by ii)]; /-> ⊢ -(sin (π / 2) ^ (p + 1) * cos (π / 2) ^ (q + 1)) - -(sin 0 ^ (p + 1) * cos 0 ^ (q + 1)) = 0 -/ simp
    --> ⊢ ∀ x ∈ Set.uIcc 0 (π / 2), HasDerivAt (fun t => -(sin t ^ (p + 1) * cos t ^ (q + 1))) ((↑p + ↑q + 2) * (sin x ^ (p + 2) * cos x ^ q) - (↑p + 1) * (sin x ^ p * cos x ^ q)) x
    intro t _; refine (((hasDerivAt_sin t).fun_pow _).fun_mul ((hasDerivAt_cos t).fun_pow _)).fun_neg.congr_deriv ?_
    --> t : ℝ;  a✝ : t ∈ Set.uIcc 0 (π / 2)
    --> ⊢ -(↑(p + 1) * sin t ^ (p + 1 - 1) * cos t * cos t ^ (q + 1) + sin t ^ (p + 1) * (↑(q + 1) * cos t ^ (q + 1 - 1) * -sin t)) = (↑p + ↑q + 2) * (sin t ^ (p + 2) * cos t ^ q) - (↑p + 1) * (sin t ^ p * cos t ^ q)
    simp; /-> ⊢ sin t ^ (p + 1) * ((↑q + 1) * cos t ^ q * sin t) + -((↑p + 1) * sin t ^ p * cos t * cos t ^ (q + 1)) = … -/ linear_combination (-(p+1)*sin t^p*cos t^q)*sin_sq_add_cos_sq t
  induction p using Nat.twoStepInduction with
  | zero =>
    --> ⊢ ∫ (t : ℝ) in 0..π / 2, sin t ^ 0 * cos t ^ q = wal 0 q
    induction q using Nat.twoStepInduction with
    --> ⊢ ∫ (t : ℝ) in 0..π / 2, sin t ^ 0 * cos t ^ 0 = wal 0 0
    | zero => rw [wal]; /-> ⊢ … = if 0 = 0 then if 0 = 0 then π / 2 else if 0 = 1 then 1 else (↑0 - 1) / ↑0 * wal 0 (0 - 2) else if 0 = 1 then 1 / (↑0 + 1) else (↑0 - 1) / (↑0 + ↑0) * wal (0 - 2) 0 -/ simp
    --> ⊢ ∫ (t : ℝ) in 0..π / 2, sin t ^ 0 * cos t ^ 1 = wal 0 1
    | one => rw [wal]; /-> ⊢ … = if 0 = 0 then if 1 = 0 then π / 2 else if 1 = 1 then 1 else (↑1 - 1) / ↑1 * wal 0 (1 - 2) else if 0 = 1 then 1 / (↑1 + 1) else (↑0 - 1) / (↑0 + ↑1) * wal (0 - 2) 1 -/ simp
    --> h : ∫ (t : ℝ) in 0..π / 2, sin t ^ 0 * cos t ^ q = wal 0 q
    --> a✝ : ∫ (t : ℝ) in 0..π / 2, sin t ^ 0 * cos t ^ (q + 1) = wal 0 (q + 1)
    --> ⊢ ∫ (t : ℝ) in 0..π / 2, sin t ^ 0 * cos t ^ (q + 2) = wal 0 (q + 2)
    | more q h _ => rw [wal]; simp [←h,integral_cos_pow]; left; /-> ⊢ (↑q + 1) / (↑q + 2) = (↑q + 2 - 1) / (↑q + 2) -/ ring
  --> ⊢ ∫ (t : ℝ) in 0..π / 2, sin t ^ 1 * cos t ^ q = wal 1 q
  | one => rw [wal]; /-> ⊢ … = if 1 = 0 then if q = 0 then π / 2 else if q = 1 then 1 else (↑q - 1) / ↑q * wal 1 (q - 2) else if 1 = 1 then 1 / (↑q + 1) else (↑1 - 1) / (↑1 + ↑q) * wal (1 - 2) q -/ simpa using integral_sin_pow_odd_mul_cos_pow (a:=0) (b:=π/2) 0 q
  --> h : ∫ (t : ℝ) in 0..π / 2, sin t ^ p * cos t ^ q = wal p q
  --> a✝ : ∫ (t : ℝ) in 0..π / 2, sin t ^ (p + 1) * cos t ^ q = wal (p + 1) q
  --> ⊢ ∫ (t : ℝ) in 0..π / 2, sin t ^ (p + 2) * cos t ^ q = wal (p + 2) q
  | more p h _ => rw [wal]; simp [←h]; field_simp; /-> ⊢ (∫ (t : ℝ) in 0..π / 2, sin t ^ (p + 2) * cos t ^ q) * (↑p + 2 + ↑q) = (↑p + 2 - 1) * ∫ (t : ℝ) in 0..π / 2, sin t ^ p * cos t ^ q -/ linear_combination k p q
open Real in
lemma JJ_e {a b : ℝ} (h : a^2+b^2=1) (e i j : ℕ) (I : Integrable (fun x=>dS a b x^e/dS a b x^2) nu) : ∫ x, dS a b x^e/dS a b x^2*((a*xx x+b*yy x)^i*(b*xx x-a*yy x)^j) ∂nu=JJ e i j := by
  let F (p:ℝ×ℝ) := √(2-2*p.1)^e/√(2-2*p.1)^2*(p.1^i*p.2^j)
  have M : Measurable F := by fun_prop
  have m := mp_rot h
  --> m : MeasurePreserving (fun x => (a * xx x + b * yy x, b * xx x - a * yy x)) nu (ENNReal.ofReal π⁻¹ • volume.restrict disc)
  have J := (m.integrable_comp M.aestronglyMeasurable).1 (BC.imul I (f:=fun x=>(a*xx x+b*yy x)^i*(b*xx x-a*yy x)^j) (by fun_prop))
  --> J : Integrable F (ENNReal.ofReal π⁻¹ • volume.restrict disc)
  rw [integrable_smul_measure (by simp [pi_pos]) (by simp)] at J
  --> J : Integrable F (volume.restrict disc)
  refine (integral_map m.aemeasurable M.aestronglyMeasurable).symm.trans ?_
  --> ⊢ ∫ (y : ℝ × ℝ), F y ∂Measure.map (fun x => (a * xx x + b * yy x, b * xx x - a * yy x)) nu = JJ e i j
  rw [m.map_eq,integral_smul_measure,←integral_indicator disc_m,Measure.volume_eq_prod,integral_prod _ ((integrable_indicator_iff disc_m).2 J),←setIntegral_eq_integral_of_forall_compl_eq_zero (s:=(fun t=>cos (2*t))''Set.Ioo 0 (π/2)),integral_image_eq_integral_abs_deriv_smul measurableSet_Ioo (fun t _=>((hasDerivAt_id' t).const_mul 2).cos.hasDerivWithinAt),
    setIntegral_congr_fun measurableSet_Ioo (g:=fun t=>(1-(-1)^(j+1))/(j+1)*2^(j+1+e)*∑ l∈Rg (i+1), ch i l*(-1)^l*(sin t^(2*l+j+e)*cos t^(2*(i-l)+j+2))),←integral_Ioc_eq_integral_Ioo,←intervalIntegral.integral_of_le (by positivity),intervalIntegral.integral_const_mul,intervalIntegral.integral_finset_sum (by ii),ENNReal.toReal_ofReal (by positivity)]
  --> ⊢ π⁻¹ • ((1 - (-1) ^ (j + 1)) / (↑j + 1) * 2 ^ (j + 1 + e) * ∑ i_1 ∈ Rg (i + 1), ∫ (x : ℝ) in 0..π / 2, ch i i_1 * (-1) ^ i_1 * (sin x ^ (2 * i_1 + j + e) * cos x ^ (2 * (i - i_1) + j + 2))) = JJ e i j
  · simp only [intervalIntegral.integral_const_mul,wal_e,JJ,two0,smul_eq_mul]; /-> ⊢ π⁻¹ * (… * ∑ x ∈ Rg (i + 1), ch i x * (-1) ^ x * wal (2 * x + j + e) (2 * (i - x) + j + 2)) = (1 - (-1) ^ (j + 1)) / (↑j + 1) / π * 2 ^ (j + 1 + e) * ∑ l ∈ Rg (i + 1), ch i l * (-1) ^ l * wal (2 * l + j + e) (2 * (i - l) + j + 2) -/ ring
  --> ⊢ Set.EqOn (fun x => |-sin (2 * x) * (2 * 1)| • ∫ (y : ℝ), disc.indicator F (cos (2 * x), y)) (fun t => (1 - (-1) ^ (j + 1)) / (↑j + 1) * 2 ^ (j + 1 + e) * ∑ l ∈ Rg (i + 1), ch i l * (-1) ^ l * (sin t ^ (2 * l + j + e) * cos t ^ (2 * (i - l) + j + 2))) (Set.Ioo 0 (π / 2))
  · rintro t ⟨u,v⟩
    --> t : ℝ;  u : 0 < t;  v : t < π / 2
    --> ⊢ (fun x => |-sin (2 * x) * (2 * 1)| • ∫ (y : ℝ), disc.indicator F (cos (2 * x), y)) t = (fun t => (1 - (-1) ^ (j + 1)) / (↑j + 1) * 2 ^ (j + 1 + e) * ∑ l ∈ Rg (i + 1), ch i l * (-1) ^ l * (sin t ^ (2 * l + j + e) * cos t ^ (2 * (i - l) + j + 2))) t
    have s : 0<sin t := sin_pos_of_pos_of_lt_pi u (by linarith)
    have s2 : 0<sin (2*t) := sin_pos_of_pos_of_lt_pi (by linarith) (by linarith)
    have c : cos (2*t)= -2*sin t^2+1 := by rw [cos_two_mul,cos_sq']; /-> ⊢ 2 * (1 - sin t ^ 2) - 1 = -2 * sin t ^ 2 + 1 -/ ring
    have : (fun y=>disc.indicator F (cos (2*t),y))=(Set.Ioo (-sin (2*t)) (sin (2*t))).indicator fun y=>F (cos (2*t),y) := by
      ext y
      --> y : ℝ  ⊢ disc.indicator F (cos (2 * t), y) = … (fun y => F (cos (2 * t), y)) y
      have : (cos (2*t),y)∈disc↔y∈Set.Ioo (-sin (2*t)) (sin (2*t)) := by
        rw [Set.mem_Ioo,←abs_lt,←sq_lt_sq₀ (abs_nonneg _) s2.le,sq_abs,sin_sq,lt_sub_iff_add_lt']; /-> ⊢ (cos (2 * t), y) ∈ disc ↔ cos (2 * t) ^ 2 + y ^ 2 < 1 -/ rfl
      simp only [Set.indicator,this]
    simp only; rw [this,integral_indicator measurableSet_Ioo,←integral_Ioc_eq_integral_Ioo,←intervalIntegral.integral_of_le (by linarith),abs_of_neg (by linarith)]
    --> ⊢ -(-sin (2 * t) * (2 * 1)) • ∫ (x : ℝ) in -sin (2 * t)..sin (2 * t), F (cos (2 * t), x) = …
    simp only [F,intervalIntegral.integral_const_mul,integral_pow,smul_eq_mul]
    --> ⊢ -(-sin (2 * t) * (2 * 1)) * (√(2 - 2 * cos (2 * t)) ^ e / √(2 - 2 * cos (2 * t)) ^ 2 * (cos (2 * t) ^ i * ((sin (2 * t) ^ (j + 1) - (-sin (2 * t)) ^ (j + 1)) / (↑j + 1)))) = …
    rw [show 2-2*cos (2*t)=(2*sin t)^2 by rw [c]; ring,sqrt_sq (by linarith),show cos (2*t)= -1*sin t^2+cos t^2 by rw [cos_two_mul']; ring,add_pow,neg_pow (sin _),sin_two_mul]
    --> ⊢ -(-(2 * sin t * cos t) * (2 * 1)) * ((2 * sin t) ^ e / (2 * sin t) ^ 2 * ((∑ m ∈ Rg (i + 1), (-1 * sin t ^ 2) ^ m * (cos t ^ 2) ^ (i - m) * ↑(i.choose m)) * (((2 * sin t * cos t) ^ (j + 1) - (-1) ^ (j + 1) * (2 * sin t * cos t) ^ (j + 1)) / (↑j + 1)))) = …
    simp only [Finset.mul_sum,Finset.sum_mul,mul_pow]; refine Finset.sum_congr rfl fun l _=>?_
    --> l : ℕ;  x✝ : l ∈ Rg (i + 1)
    --> ⊢ -(-(2 * sin t * cos t) * (2 * 1)) * (2 ^ e * sin t ^ e / (2 ^ 2 * sin t ^ 2) * ((-1) ^ l * (sin t ^ 2) ^ l * (cos t ^ 2) ^ (i - l) * ↑(i.choose l) * ((2 ^ (j + 1) * sin t ^ (j + 1) * cos t ^ (j + 1) - (-1) ^ (j + 1) * (2 ^ (j + 1) * sin t ^ (j + 1) * cos t ^ (j + 1))) / (↑j + 1)))) = … * (ch i l * (-1) ^ l * …)
    unfold ch; field_simp; /-> ⊢ cos t * 2 ^ e * sin t ^ e * (sin t ^ 2) ^ l * (cos t ^ 2) ^ (i - l) * ↑(i.choose l) * 2 ^ (j + 1) * sin t ^ (j + 1) * cos t ^ (j + 1) * (1 - (-1) ^ (j + 1)) = sin t * ↑(i.choose l) * (1 - (-1) ^ (j + 1)) * 2 ^ (j + 1 + e) * sin t ^ (2 * l + j + e) * cos t ^ (2 * (i - l) + j + 2) -/ ring
  --> ⊢ Set.InjOn (fun x => cos (2 * x)) (Set.Ioo 0 (π / 2))
  · rintro s ⟨_,_⟩ t ⟨_,_⟩ k; have := injOn_cos ⟨by linarith,by linarith⟩ ⟨by linarith,by linarith⟩ k; /-> s : ℝ;  left✝¹ : 0 < s;  right✝¹ : s < π / 2;  t : ℝ;  left✝ : 0 < t;  right✝ : t < π / 2;  k : (fun x => cos (2 * x)) s = (fun x => cos (2 * x)) t;  this : 2 * s = 2 * t  ⊢ s = t -/ linarith
  --> ⊢ ∀ x ∉ (fun t => cos (2 * t)) '' Set.Ioo 0 (π / 2), ∫ (y : ℝ), disc.indicator F (x, y) = 0
  · intro x hx
    --> x : ℝ;  hx : x ∉ (fun t => cos (2 * t)) '' Set.Ioo 0 (π / 2)
    refine integral_eq_zero_of_ae (.of_forall fun y=>Set.indicator_of_notMem (s:=disc) (a:=(x,y)) (fun (k:x^2+y^2<1)=>hx ?_) F)
    --> y : ℝ;  k : x ^ 2 + y ^ 2 < 1  ⊢ x ∈ (fun t => cos (2 * t)) '' Set.Ioo 0 (π / 2)
    have u : x<1 := by nlinarith
    have v : -1<x := by nlinarith
    exact ⟨arccos x/2,⟨by linarith [arccos_pos.2 u],by linarith [arccos_lt_pi.2 v]⟩,by simp only; /-> ⊢ cos (2 * (arccos x / 2)) = x -/ rw [mul_div_cancel₀ _ two_ne_zero,cos_arccos v.le u.le]⟩
def Axi (W : Space→ℝ) : Prop := ∀ x y, xx x=xx y → yy x=yy y → W x=W y
structure Mom (W : Space→ℝ) (mo : ℕ→ℝ) : Prop where
  i : Integrable W nu
  a : Axi W
  e : ∀ r, ∫ x, W x*mon r x ∂nu=mo r
lemma ev_a (D P) : Axi (ev D P) := fun x y a b=>by simp only [ev,mon,a,b]
section
variable {W V : Space→ℝ} {mo no : ℕ→ℝ}
lemma Mom.eq (h : Mom W mo) (a : ∀ x, V x=W x) (b : ∀ r, no r=mo r) : Mom V no := by rwa [funext a,funext b]
lemma Mom.lin (h : Mom W mo) (k : Mom V no) (a b : ℝ) : Mom (fun x=>a*W x-b*V x) fun r=>a*mo r-b*no r :=
  ⟨(h.i.const_mul a).sub (k.i.const_mul b),fun x y u v=>by simp only [h.a x y u v,k.a x y u v],fun r=>by
    --> ⊢ ∫ (x : Space), (a * W x - b * V x) * mon r x ∂nu = a * mo r - b * no r
    simp only [sub_mul,mul_assoc]; /-> ⊢ ∫ (x : Space), a * (W x * mon r x) - b * (V x * mon r x) ∂nu = a * mo r - b * no r -/ rw [integral_sub ((BC.imul h.i (mon_b r)).const_mul a) ((BC.imul k.i (mon_b r)).const_mul b),integral_const_mul,integral_const_mul,h.e,k.e]⟩
lemma Mom.mn (h : Mom W mo) (t) : Mom (fun x=>W x*mon t x) fun r=>mo (ad r t) :=
  ⟨BC.imul h.i (mon_b t),fun x y u v=>by simp only [h.a x y u v,mon,u,v],fun r=>by rw [←h.e]; congr 1; ext; rw [mon_ad]; /-> x✝ : Space  ⊢ W x✝ * mon t x✝ * mon r x✝ = W x✝ * (mon r x✝ * mon t x✝) -/ ring⟩
lemma Mom.iev (h : Mom W mo) (D P) : ∫ x, W x*ev D P x ∂nu=∑ r∈Rg (tri D), P r*mo r := by
  simp only [ev,Finset.mul_sum,mul_left_comm (W _)]; rw [integral_finset_sum _ fun r _=>(BC.imul h.i (mon_b r)).const_mul _]; /-> ⊢ ∑ i ∈ Rg (tri D), ∫ (a : Space), P i * (W a * mon i a) ∂nu = ∑ r ∈ Rg (tri D), P r * mo r -/ simp only [integral_const_mul,h.e]
lemma Mom.ml (h : Mom W mo) (D P) : Mom (fun x=>W x*ev D P x) fun r=>∑ t∈Rg (tri D), P t*mo (ad r t) :=
  ⟨BC.imul h.i (ev_b _ _),fun x y u v=>by simp only [h.a x y u v,ev_a D P x y u v],fun r=>by simp only [mul_right_comm _ _ (mon r _),(h.mn r).iev,ad_c r]⟩
def MomR (W : Space→ℝ) (S : ℕ→ℕ→ℝ) := ∀ m, Mom (fun x=>W x*rr x^m) (S m)
lemma Mom.R (h : Mom W mo) {S : ℕ→ℕ→ℝ} (e : ∀ m r, S m r=∑ t∈Rg (tri (2*m+1)), Rho m t*mo (ad r t)) : MomR W S := fun m=>(h.ml _ (Rho m)).eq (fun x=>by rw [ev_Rho]) (e m)
lemma Mom.w (h : Mom W mo) : Mom (fun x=>W x*ww x) fun r=>mo r+mo (ad r 1) := (h.lin (h.mn 1) 1 (-1)).eq (fun x=>by rw [mon1,yy]; ring) fun r=>by ring
end
lemma southM (e : ℕ) : Mom (fun x=>(√2*om x)^e) fun r=>JJ (e+2) (cc r) (bb r)*(-1)^(cc r+bb r) := by
  have d x : dS 0 (-1) x^(e+2)/dS 0 (-1) x^2=(√2*om x)^e := by
    rw [show dS 0 (-1) x=√2*om x by rw [dS,om,←Real.sqrt_mul two_pos.le,yy]; congr 1; ring,pow_add]
    --> ⊢ (√2 * om x) ^ e * (√2 * om x) ^ 2 / (√2 * om x) ^ 2 = (√2 * om x) ^ e
    have := om_pos x; /-> this : 0 < om x -/ field_simp
  refine ⟨by bi,fun x y _ h=>by simp only [yy,sub_left_inj] at h; simp only [om,h],fun r=>?_⟩
  --> r : ℕ
  --> ⊢ ∫ (x : Space), (√2 * om x) ^ e * mon r x ∂nu = JJ (e + 2) (cc r) (bb r) * (-1) ^ (cc r + bb r)
  rw [←JJ_e (a:=0) (b:= -1) (by simp) _ _ _ (by simp only [d]; bi),←integral_mul_const]; congr 1; ext x
  --> x : Space
  --> ⊢ (√2 * om x) ^ e * mon r x = dS 0 (-1) x ^ (e + 2) / dS 0 (-1) x ^ 2 * ((0 * xx x + -1 * yy x) ^ cc r * (-1 * xx x - 0 * yy x) ^ bb r) * (-1) ^ (cc r + bb r)
  rw [d,mul_assoc,pow_add,mul_mul_mul_comm,←mul_pow,←mul_pow,mon]; /-> ⊢ (√2 * om x) ^ e * (xx x ^ bb r * yy x ^ cc r) = (√2 * om x) ^ e * (((0 * xx x + -1 * yy x) * -1) ^ cc r * ((-1 * xx x - 0 * yy x) * -1) ^ bb r) -/ ring
lemma M0_m : Mom (fun _=>1) M0 := (southM 0).eq (by simp) fun _=>rfl
lemma MO_m : Mom om MO := ((southM 1).lin M0_m (√2)⁻¹ 0).eq (by simp) fun _=>by unfold MO; /-> ⊢ JJ 3 (cc x✝) (bb x✝) * (-1) ^ (cc x✝ + bb x✝) / √2 = (√2)⁻¹ * (JJ (1 + 2) (cc x✝) (bb x✝) * (-1) ^ (cc x✝ + bb x✝)) - 0 * M0 x✝ -/ ring
lemma S0_m : MomR (fun _=>1) S0 := M0_m.R S0_eq
lemma SO_m : MomR om SO := MO_m.R SO_eq
lemma SW_m : MomR (fun x=>om x^2) SW := (M0_m.w.eq (no:=MW) (by simp [om_sq]) fun _=>rfl).R SW_eq
lemma SV_m : MomR (fun x=>ww x^2) SV := (M0_m.w.w.eq (no:=MV) (by simp [sq]) fun _=>rfl).R SV_eq
instance : IsProbabilityMeasure nu := by
  have := M0_m.e (ix 0 0)
  --> this : ∫ (x : Space), 1 * mon (ix 0 0) x ∂nu = M0 (ix 0 0)
  have w : wal 2 2=Real.pi/16 := by rw [wal]; norm_num; rw [wal]; norm_num; rw [wal]; norm_num; /-> ⊢ 1 / 4 * (1 / 2 * (Real.pi / 2)) = Real.pi / 16 -/ ring
  simp [mon,M0,JJ,ch,w] at this
  --> this : nu.real Set.univ = (1 + 1) / Real.pi * 2.0 ^ 3 * (Real.pi / 16)
  exact isProbabilityMeasure_iff_real.2 (by rw [this]; field_simp; /-> ⊢ (1 + 1) * 2.0 ^ 3 = 16 -/ norm_num)
lemma dz_ae (z) : ∀ᵐ x ∂nu, 0<dz z x := by
  filter_upwards [nu_ac.ae_le (volume.ae_ne (ax z))] with x h
  --> x : Space;  h : x ≠ ax z
  have := wz_pos z; have := om_pos x; have := norm_sub_pos_iff.2 h; rw [dz_eq]; /-> this✝¹ : 0 < wz z;  this✝ : 0 < om x;  this : 0 < ‖x - ax z‖  ⊢ 0 < √(wz z) * om x * ‖x - ax z‖ -/ positivity
lemma dv1 : Dv fun _=>1 := by convert pe_Dv 1; /-> x✝ : Space  ⊢ 1 = pe 1 x✝ -/ simp [pe]
lemma dz_I (z) {e : ℕ} (h : e≤2) : Integrable (fun x=>(dz z x)⁻¹^e) nu := by
  have a := (hardyS dv1 z).1
  --> a : Integrable (fun x => (dz z x)⁻¹ ^ 2 * 1 ^ 2) nu
  refine (a.add (integrable_const 1)).mono' (Measurable.aestronglyMeasurable (by unfold dz dS; fun_prop)) ?_
  --> ⊢ ∀ᵐ (a : Space) ∂nu, ‖(dz z a)⁻¹ ^ e‖ ≤ ((fun x => (dz z x)⁻¹ ^ 2 * 1 ^ 2) + fun x => 1) a
  filter_upwards [dz_ae z] with x p
  --> x : Space;  p : 0 < dz z x  ⊢ ‖(dz z x)⁻¹ ^ e‖ ≤ ((fun x => (dz z x)⁻¹ ^ 2 * 1 ^ 2) + fun x => 1) x
  rw [Real.norm_of_nonneg (by positivity),Pi.add_apply]; generalize (dz z x)⁻¹=t; /-> t : ℝ  ⊢ t ^ e ≤ t ^ 2 * 1 ^ 2 + 1 -/ interval_cases e <;> nlinarith
lemma dz_m (z) (e : ℕ) (h : e≤2) : Mom (fun x=>(dz z x)⁻¹^e) fun r=>∑ i∈Rg (bb r+1), ∑ l∈Rg (cc r+1), (ch (bb r) i*(wz z*z)^i*(wz z-1)^(bb r-i))*(ch (cc r) l*(wz z-1)^l*(-(wz z*z))^(cc r-l))*JJ (2-e) (i+l) (bb r-i+(cc r-l)) := by
  refine ⟨dz_I z h,fun x y a b=>by simp only [dz,dS,a,b],fun r=>?_⟩
  --> r : ℕ  ⊢ ∫ (x : Space), (dz z x)⁻¹ ^ e * mon r x ∂nu = …
  have E : (fun x=>(dz z x)⁻¹^e)=ᵐ[nu] fun x=>dz z x^(2-e)/dz z x^2 := by
    filter_upwards [dz_ae z] with x p; rw [pow_sub₀ _ p.ne' h,inv_pow]; /-> x : Space;  p : 0 < dz z x  ⊢ (dz z x ^ e)⁻¹ = dz z x ^ 2 * (dz z x ^ e)⁻¹ / dz z x ^ 2 -/ field_simp
  have I := (dz_I z h).congr E
  --> I : Integrable (fun x => dz z x ^ (2 - e) / dz z x ^ 2) nu
  have u : (wz z*z)^2+(wz z-1)^2=1 := by unfold wz; field_simp; /-> ⊢ 2 ^ 2 * z ^ 2 + (2 - (1 + z ^ 2)) ^ 2 = (1 + z ^ 2) ^ 2 -/ ring
  unfold dz at E I ⊢; generalize wz z*z=a,wz z-1=b at *
  --> a b : ℝ;  E : (fun x => (dS a b x)⁻¹ ^ e) =ᵐ[nu] fun x => dS a b x ^ (2 - e) / dS a b x ^ 2
  --> I : Integrable (fun x => dS a b x ^ (2 - e) / dS a b x ^ 2) nu;  u : a ^ 2 + b ^ 2 = 1
  --> ⊢ ∫ (x : Space), (dS a b x)⁻¹ ^ e * mon r x ∂nu = ∑ i ∈ Rg (bb r + 1), ∑ l ∈ Rg (cc r + 1), ch (bb r) i * a ^ i * b ^ (bb r - i) * (ch (cc r) l * b ^ l * (-a) ^ (cc r - l)) * …
  simp only [←JJ_e u _ _ _ I,←integral_const_mul]
  --> ⊢ … = ∑ x ∈ Rg (bb r + 1), ∑ x_1 ∈ Rg (cc r + 1), ∫ (a_1 : Space), ch (bb r) x * a ^ x * b ^ (bb r - x) * (ch (cc r) x_1 * b ^ x_1 * (-a) ^ (cc r - x_1)) * (dS a b a_1 ^ (2 - e) / dS a b a_1 ^ 2 * ((a * xx a_1 + b * yy a_1) ^ (x + x_1) * (b * xx a_1 - a * yy a_1) ^ (bb r - x + (cc r - x_1)))) ∂nu
  rw [←Finset.sum_product',←integral_finset_sum _ fun p _=>(BC.imul I (by fun_prop)).const_mul _]
  --> ⊢ … = ∫ (a_1 : Space), ∑ i ∈ Rg (bb r + 1) ×ˢ Rg (cc r + 1), ch (bb r) i.1 * a ^ i.1 * b ^ (bb r - i.1) * (ch (cc r) i.2 * b ^ i.2 * (-a) ^ (cc r - i.2)) * (… * ((a * xx a_1 + b * yy a_1) ^ (i.1 + i.2) * (b * xx a_1 - a * yy a_1) ^ (bb r - i.1 + (cc r - i.2)))) ∂nu
  apply integral_congr_ae; filter_upwards [E] with x E
  --> x : Space;  E : (dS a b x)⁻¹ ^ e = dS a b x ^ (2 - e) / dS a b x ^ 2
  --> ⊢ (dS a b x)⁻¹ ^ e * mon r x = ∑ i ∈ Rg (bb r + 1) ×ˢ Rg (cc r + 1), … * (dS a b x ^ (2 - e) / dS a b x ^ 2 * ((a * xx x + b * yy x) ^ (i.1 + i.2) * (b * xx x - a * yy x) ^ (bb r - i.1 + (cc r - i.2))))
  have : mon r x=(a*(a*xx x+b*yy x)+b*(b*xx x-a*yy x))^bb r*(b*(a*xx x+b*yy x)+ -a*(b*xx x-a*yy x))^cc r := by
    unfold mon; congr 2; linear_combination -xx x*u; /-> ⊢ yy x = b * (a * xx x + b * yy x) + -a * (b * xx x - a * yy x) -/ linear_combination -yy x*u
  rw [E,this]; generalize a*xx x+b*yy x=t,b*xx x-a*yy x=s
  --> t s : ℝ
  --> ⊢ dS a b x ^ (2 - e) / dS a b x ^ 2 * ((a * t + b * s) ^ bb r * (b * t + -a * s) ^ cc r) = ∑ i ∈ Rg (bb r + 1) ×ˢ Rg (cc r + 1), … * (dS a b x ^ (2 - e) / dS a b x ^ 2 * (t ^ (i.1 + i.2) * s ^ (bb r - i.1 + (cc r - i.2))))
  rw [add_pow,add_pow,Finset.sum_mul_sum,←Finset.sum_product',Finset.mul_sum]; refine Finset.sum_congr rfl fun p _=>?_
  --> p : ℕ × ℕ;  x✝ : p ∈ Rg (bb r + 1) ×ˢ Rg (cc r + 1)
  --> ⊢ dS a b x ^ (2 - e) / dS a b x ^ 2 * ((a * t) ^ p.1 * (b * s) ^ (bb r - p.1) * ↑((bb r).choose p.1) * ((b * t) ^ p.2 * (-a * s) ^ (cc r - p.2) * ↑((cc r).choose p.2))) = ch (bb r) p.1 * a ^ p.1 * b ^ (bb r - p.1) * (ch (cc r) p.2 * b ^ p.2 * (-a) ^ (cc r - p.2)) * (dS a b x ^ (2 - e) / dS a b x ^ 2 * (t ^ (p.1 + p.2) * s ^ (bb r - p.1 + (cc r - p.2))))
  simp only [mul_pow,ch]; /-> ⊢ dS a b x ^ (2 - e) / dS a b x ^ 2 * (a ^ p.1 * t ^ p.1 * (b ^ (bb r - p.1) * s ^ (bb r - p.1)) * ↑((bb r).choose p.1) * (b ^ p.2 * t ^ p.2 * ((-a) ^ (cc r - p.2) * s ^ (cc r - p.2)) * ↑((cc r).choose p.2))) = ↑((bb r).choose p.1) * a ^ p.1 * b ^ (bb r - p.1) * (↑((cc r).choose p.2) * b ^ p.2 * (-a) ^ (cc r - p.2)) * … -/ ring
lemma rot0 {W} (h : Axi W) {m : ℕ} (k : m≠0) : ∫ x, (W x:ℂ)*zz x^m ∂nu=0 := by
  let u := Complex.exp ((Real.pi/m:ℝ)*Complex.I)
  have u1 : u.re^2+u.im^2=1 := by simp only [u,Complex.exp_ofReal_mul_I_re,Complex.exp_ofReal_mul_I_im]; /-> ⊢ Real.cos (Real.pi / ↑m) ^ 2 + Real.sin (Real.pi / ↑m) ^ 2 = 1 -/ simp
  have u2 : u^m= -1 := by rw [←Complex.exp_nat_mul,←Complex.exp_pi_mul_I]; congr 1; push_cast; /-> ⊢ ↑m * (↑Real.pi / ↑m * Complex.I) = ↑Real.pi * Complex.I -/ field_simp
  let L : Space→ₗᵢ[ℝ] Space := ⟨⟨⟨fun x=>!₂[u.re*x 0-u.im*x 1,u.im*x 0+u.re*x 1,x 2],fun x y=>by ext i; fin_cases i <;> simp <;> ring⟩,fun c x=>by ext i; fin_cases i <;> simp <;> ring⟩,fun x=>by
    --> x : Space
    --> ⊢ ‖{ toFun := fun x => !₂[u.re * x.ofLp 0 - u.im * x.ofLp 1, u.im * x.ofLp 0 + u.re * x.ofLp 1, x.ofLp 2], map_add' := ⋯, map_smul' := ⋯ } x‖ = ‖x‖
    rw [←sq_eq_sq₀ (norm_nonneg _) (norm_nonneg _),nsq,nsq]; simp; /-> ⊢ (u.re * x.ofLp 0 - u.im * x.ofLp 1) ^ 2 + (u.im * x.ofLp 0 + u.re * x.ofLp 1) ^ 2 = x.ofLp 0 ^ 2 + x.ofLp 1 ^ 2 -/ linear_combination (x 0^2+x 1^2)*u1⟩
  let R := L.toLinearIsometryEquiv rfl
  have w x : ww (R x)=ww x := by simp only [ww_n,R.norm_map]
  have e x : R x=!₂[u.re*x 0-u.im*x 1,u.im*x 0+u.re*x 1,x 2] := rfl
  have z x : zz (R x)=u*zz x := by simp only [zz,w]; /-> ⊢ ↑(ww x * (R x).ofLp 0) + Complex.I * ↑(ww x * (R x).ofLp 1) = u * (↑(ww x * x.ofLp 0) + Complex.I * ↑(ww x * x.ofLp 1)) -/ apply Complex.ext <;> simp [e] <;> ring
  have a x : W (R x)=W x := h _ _ (by simp only [xx,w]; rfl) (by simp only [yy,w])
  rw [nu_int]
  --> ⊢ ∫ (x : Space), (c0 * ww x ^ 3) • (↑(W x) * zz x ^ m) = 0
  have := R.measurePreserving.integral_comp R.toHomeomorph.measurableEmbedding fun x=>(c0*ww x^3)•((W x:ℂ)*zz x^m)
  --> this : ∫ (x : Space), (c0 * ww (R x) ^ 3) • (↑(W (R x)) * zz (R x) ^ m) ∂volume = ∫ (y : Space), (c0 * ww y ^ 3) • (↑(W y) * zz y ^ m) ∂volume
  simp only [w,a,z,mul_pow,u2,neg_one_mul,mul_neg,smul_neg,integral_neg] at this
  --> this : -∫ (a : Space), (c0 * ww a ^ 3) • (↑(W a) * zz a ^ m) ∂volume = …
  linear_combination -this/2
def Zm (m : ℤ) (x : Space) : ℂ := zz x^m.toNat*conj (zz x)^(-m).toNat
@[fun_prop] lemma BC.star {α : Type} [TopologicalSpace α] {f : α→ℂ} (h : BC f) : BC fun x=>Star.star (f x) := ⟨h.1.star,by simpa using h.2⟩
@[fun_prop] lemma Zm_b (m) : BC (Zm m) := (zz_b.pow _).mul (zz_b.star.pow _)
lemma Zm_cj (m x) : conj (Zm m x)=Zm (-m) x := by simp [Zm,mul_comm]
lemma Zm_n (m : ℕ) (x) : Zm m x=zz x^m := by simp [Zm]
lemma Zm_p (a b : ℕ) (m : ℤ) (j : ℕ) (x) (h : (a:ℤ)-b=m) (k : j=min a b) : zz x^a*conj (zz x)^b=Zm m x*(rr x:ℂ)^j := by
  rw [←zz_cj,mul_pow,Zm,mul_mul_mul_comm,←pow_add,←pow_add]; /-> ⊢ zz x ^ a * (starRingEnd ℂ) (zz x) ^ b = zz x ^ (m.toNat + j) * (starRingEnd ℂ) (zz x) ^ ((-m).toNat + j) -/ congr 2 <;> omega
lemma Zm_m (a b m : ℤ) (j : ℕ) (x) (h : a+b=m) (k : j=(a.natAbs+b.natAbs-m.natAbs)/2) : Zm a x*Zm b x=Zm m x*(rr x:ℂ)^j := by
  rw [Zm,Zm,mul_mul_mul_comm,←pow_add,←pow_add]; /-> ⊢ zz x ^ (a.toNat + b.toNat) * (starRingEnd ℂ) (zz x) ^ ((-a).toNat + (-b).toNat) = Zm m x * ↑(rr x) ^ j -/ apply Zm_p <;> omega
lemma Zm_i {W S} (h : Axi W) (k : ∀ m, ∫ x, W x*rr x^m ∂nu=(S:ℕ→ℝ) m) (a b : ℤ) : ∫ x, (W x:ℂ)*(Zm a x*Zm b x) ∂nu=if a+b=0 then (S a.natAbs:ℂ) else 0 := by
  split_ifs with e
  --> e : a + b = 0  ⊢ ∫ (x : Space), ↑(W x) * (Zm a x * Zm b x) ∂nu = ↑(S a.natAbs)
  · simp only [Zm_m a b 0 a.natAbs _ e (by omega)]; rw [←k,←integral_complex_ofReal]; /-> ⊢ ∫ (x : Space), ↑(W x) * (Zm 0 x * ↑(rr x) ^ a.natAbs) ∂nu = ∫ (x : Space), ↑(W x * rr x ^ a.natAbs) ∂nu -/ simp [Zm]
  --> e : ¬a + b = 0  ⊢ ∫ (x : Space), ↑(W x) * (Zm a x * Zm b x) ∂nu = 0
  simp only [Zm_m a b _ _ _ rfl rfl]; generalize (a.natAbs+b.natAbs-(a+b).natAbs)/2=j
  --> j : ℕ  ⊢ ∫ (x : Space), ↑(W x) * (Zm (a + b) x * ↑(rr x) ^ j) ∂nu = 0
  have A : Axi fun x=>W x*rr x^j := fun x y u v=>by simp only [h x y u v,rr,u,v]
  obtain ⟨n,d|d⟩ := (a+b).eq_nat_or_neg
  --> n : ℕ;  d : a + b = ↑n
  · rw [←rot0 A (m:=n) (by omega),d]; congr 1; ext; simp [Zm_n]; /-> x✝ : Space  ⊢ ↑(W x✝) * (zz x✝ ^ n * ↑(rr x✝) ^ j) = ↑(W x✝) * ↑(rr x✝) ^ j * zz x✝ ^ n -/ ring
  --> n : ℕ;  d : a + b = -↑n
  · rw [←map_zero (starRingEnd ℂ),←rot0 A (m:=n) (by omega),d,←integral_conj]; congr 1; ext; simp [←Zm_cj,Zm_n]; /-> x✝ : Space  ⊢ ↑(W x✝) * ((starRingEnd ℂ) (zz x✝) ^ n * ↑(rr x✝) ^ j) = ↑(W x✝) * ↑(rr x✝) ^ j * (starRingEnd ℂ) (zz x✝) ^ n -/ ring
end
end

section
open MeasureTheory Filter Topology ComplexConjugate Function
set_option maxHeartbeats 1000000
noncomputable section
abbrev Cfg (N : ℕ) := Fin N→Space
abbrev nuN (N : ℕ) : Measure (Cfg N) := Measure.pi fun _=>nu
abbrev B1 := BoundedContinuousFunction Space ℂ
abbrev BN (N : ℕ) := BoundedContinuousFunction (Cfg N) ℂ
variable {N : ℕ} [IsProbabilityMeasure nu]
lemma mp_up (i : Fin N) : MeasurePreserving (fun p:Cfg N×Space=>update p.1 i p.2) ((nuN N).prod nu) (nuN N) := by
  refine ⟨measurable_update',(Measure.pi_eq fun s hs=>?_).symm⟩
  --> s : Fin N → Set Space;  hs : ∀ (i : Fin N), MeasurableSet (s i)
  --> ⊢ (Measure.map (fun p => update p.1 i p.2) ((nuN N).prod nu)) (Set.univ.pi s) = ∏ i, nu (s i)
  rw [Measure.map_apply measurable_update' (.univ_pi hs),show (fun p:Cfg N×Space=>update p.1 i p.2)⁻¹' Set.univ.pi s=Set.univ.pi (update s i .univ)×ˢs i by ext p; simp [update_apply]; grind,Measure.prod_prod,Measure.pi_pi,←Finset.prod_erase (a:=i) _ (by simp),←Finset.prod_erase_mul _ _ (Finset.mem_univ i)]
  --> ⊢ (∏ x ∈ Finset.univ.erase i, nu (update s i Set.univ x)) * nu (s i) = (∏ x ∈ Finset.univ.erase i, nu (s x)) * nu (s i)
  congr 1; /-> ⊢ ∏ x ∈ Finset.univ.erase i, nu (update s i Set.univ x) = ∏ x ∈ Finset.univ.erase i, nu (s x) -/ exact Finset.prod_congr rfl (by simp +contextual)
lemma slice {E : Type} [NormedAddCommGroup E] [NormedSpace ℝ E] (i : Fin N) {F : Cfg N→E} (h : Integrable F (nuN N)) : ∫ x, F x ∂nuN N=∫ x, ∫ y, F (update x i y) ∂nu ∂nuN N := by
  have m := mp_up i
  --> m : MeasurePreserving (fun p => update p.1 i p.2) ((nuN N).prod nu) (nuN N)
  refine Eq.trans ?_ (integral_prod _ (m.integrable_comp_of_integrable h))
  --> ⊢ ∫ (x : Cfg N), F x ∂nuN N = ∫ (z : Cfg N × Space), (F ∘ fun p => update p.1 i p.2) z ∂(nuN N).prod nu
  conv_lhs => rw [←m.map_eq]
  --> ⊢ ∫ (x : Cfg N), F x ∂Measure.map (fun p => update p.1 i p.2) ((nuN N).prod nu) = …
  exact integral_map m.aemeasurable (by rw [m.map_eq]; /-> ⊢ AEStronglyMeasurable F (nuN N) -/ exact h.1)
def sl (i : Fin N) (x : Cfg N) (F : BN N) : B1 := F.compContinuous ⟨update x i,continuous_const.update i continuous_id⟩
def EE (i : Fin N) : BN N→+BN N := .mk' (fun F=>.ofNormedAddCommGroup (fun x=>∫ y, F (update x i y) ∂nu)
  (continuous_of_dominated (bound:=fun _=>‖F‖) (fun x=>((sl i x F).integrable nu).1) (fun x=>.of_forall fun y=>F.norm_coe_le_norm _) (integrable_const _) (.of_forall fun y=>by fun_prop)) ‖F‖ fun x=>by
    --> ⊢ ‖∫ (y : Space), F (update x i y) ∂nu‖ ≤ ‖F‖
    simpa using norm_integral_le_of_norm_le_const (μ:=nu) (.of_forall fun y=>F.norm_coe_le_norm (update x i y))) fun F G=>by
  --> ⊢ BoundedContinuousFunction.ofNormedAddCommGroup (fun x => ∫ (y : Space), (F + G) (update x i y) ∂nu) ⋯ ‖F + G‖ ⋯ = BoundedContinuousFunction.ofNormedAddCommGroup (fun x => ∫ (y : Space), F (update x i y) ∂nu) ⋯ ‖F‖ ⋯ + BoundedContinuousFunction.ofNormedAddCommGroup (fun x => ∫ (y : Space), G (update x i y) ∂nu) ⋯ ‖G‖ ⋯
  ext x; /-> x : Cfg N  ⊢ (BoundedContinuousFunction.ofNormedAddCommGroup … ⋯ ‖F + G‖ ⋯) x = (… + …) x -/ exact integral_add ((sl i x F).integrable nu) ((sl i x G).integrable nu)
lemma EE_ap (i : Fin N) (F x) : EE i F x=∫ y, F (update x i y) ∂nu := rfl
def at' (i : Fin N) (u : B1) : BN N := u.compContinuous ⟨fun x=>x i,by fun_prop⟩
@[simp] lemma at_ap (i : Fin N) (u x) : at' i u x=u (x i) := rfl
lemma at_mul (i : Fin N) (u v) : at' i (u*v)=at' i u*at' i v := rfl
lemma at_add (i : Fin N) (u v) : at' i (u+v)=at' i u+at' i v := rfl
lemma at_star (i : Fin N) (u) : star (at' i u)=at' i (star u) := rfl
def II : BN N→ₗ[ℝ] ℝ := ⟨⟨fun F=>∫ x, (F x).re ∂nuN N,fun F G=>integral_add (bcf F).re.int (bcf G).re.int⟩,fun c F=>by simp [integral_const_mul]⟩
lemma II_ap (F : BN N) : II F=∫ x, (F x).re ∂nuN N := rfl
lemma II_star (F : BN N) : II (star F)=II F := rfl
lemma II_E (i : Fin N) (F) : II (EE i F)=II F := by
  rw [II_ap F,slice i (bcf F).re.int,II_ap]; congr 1; ext x; /-> x : Cfg N  ⊢ (((EE i) F) x).re = ∫ (y : Space), (F (update x i y)).re ∂nu -/ exact (integral_re ((sl i x F).integrable nu)).symm
lemma EE_star (i : Fin N) (F) : star (EE i F)=EE i (star F) := by ext x; /-> x : Cfg N  ⊢ (star ((EE i) F)) x = ((EE i) (star F)) x -/ exact integral_conj.symm
lemma EE_E (i : Fin N) (F G) : EE i (F*EE i G)=EE i F*EE i G := by ext; /-> x✝ : Cfg N  ⊢ ((EE i) (F * (EE i) G)) x✝ = ((EE i) F * (EE i) G) x✝ -/ simp [EE_ap,integral_mul_const]
lemma EE_at {i j : Fin N} (h : i≠j) (u F) : EE i (at' j u*F)=at' j u*EE i F := by ext; /-> x✝ : Cfg N  ⊢ ((EE i) (at' j u * F)) x✝ = (at' j u * (EE i) F) x✝ -/ simp [EE_ap,integral_const_mul,h.symm]
lemma EE_c {i j : Fin N} (h : i≠j) (F) : EE i (EE j F)=EE j (EE i F) := by
  ext x; simp only [EE_ap,update_comm h.symm]
  --> x : Cfg N
  --> ⊢ ∫ (y : Space), ∫ (y_1 : Space), F (update (update x i y) j y_1) ∂nu ∂nu = ∫ (y : Space), ∫ (y_1 : Space), F (update (update x i y_1) j y) ∂nu ∂nu
  exact integral_integral_swap (BC.int ⟨by unfold uncurry; fun_prop,‖F‖,fun _=>F.norm_coe_le_norm _⟩)
lemma II_s (i : Fin N) (F G) : II (F*EE i G)=II (EE i F*EE i G) := by rw [←EE_E,II_E]
def ip : BN N→ₗ[ℝ] BN N→ₗ[ℝ] ℝ := .mk₂ ℝ (fun F G=>II (star F*G)) (by simp [add_mul]) (by simp) (by simp [mul_add]) (by simp)
lemma ip_ap (F G : BN N) : ip F G=II (star F*G) := rfl
lemma ip_c (F G : BN N) : ip F G=ip G F := by rw [ip_ap,←II_star]; /-> ⊢ II (star (star F * G)) = (ip G) F -/ simp [ip_ap,mul_comm]
lemma ip_i (F G : BN N) : ip F G=∫ x, (F x).re*(G x).re+(F x).im*(G x).im ∂nuN N := by simp [ip_ap,II_ap]
lemma ip_nn (F : BN N) : 0≤ ip F F := by rw [ip_i]; simp only [←sq]; /-> ⊢ 0 ≤ ∫ (x : Cfg N), (F x).re ^ 2 + (F x).im ^ 2 ∂nuN N -/ positivity
def PSD {ι : Type} (s : Finset ι) (M : ι→ι→ℝ) : Prop := ∀ x : ι→ℝ, 0≤∑ a∈s, ∑ b∈s, x a*M a b*x b
lemma PSD.c {ι s M} (h : PSD s M) (F : ι→ℂ) : 0≤∑ a∈s, ∑ b∈s, M a b*(conj (F a)*F b).re := by
  refine (add_nonneg (h fun a=>(F a).re) (h fun a=>(F a).im)).trans_eq ?_
  --> ⊢ ∑ a ∈ s, ∑ b ∈ s, (F a).re * M a b * (F b).re + ∑ a ∈ s, ∑ b ∈ s, (F a).im * M a b * (F b).im = …
  simp only [←Finset.sum_add_distrib]; congr! 2; simp; /-> x✝¹ : ι;  a✝¹ : x✝¹ ∈ s;  x✝ : ι;  a✝ : x✝ ∈ s  ⊢ (F x✝¹).re * M x✝¹ x✝ * (F x✝).re + (F x✝¹).im * M x✝¹ x✝ * (F x✝).im = M x✝¹ x✝ * ((F x✝¹).re * (F x✝).re + (F x✝¹).im * (F x✝).im) -/ ring
lemma PSD.ip {ι s M} (h : PSD s M) (F : ι→BN N) : 0≤∑ a∈s, ∑ b∈s, M a b*ip (F a) (F b) := by
  simp only [ip_ap,←smul_eq_mul (M _ _),←map_smul,←map_sum]
  --> ⊢ 0 ≤ II (∑ x ∈ s, ∑ x_1 ∈ s, M x x_1 • (star (F x) * F x_1))
  exact integral_nonneg fun x=>by simpa using h.c fun a=>F a x
def AA (Φ : BN N) (i : Fin N) : B1→ₗ[ℝ] BN N := ⟨⟨fun v=>EE i (at' i v*Φ),by simp [at_add,add_mul]⟩,fun c v=>by ext; /-> x✝ : Cfg N  ⊢ ({ toFun := fun v => (EE i) (at' i v * Φ), map_add' := ⋯ }.toFun (c • v)) x✝ = ((RingHom.id ℝ) c • { toFun := fun v => (EE i) (at' i v * Φ), map_add' := ⋯ }.toFun v) x✝ -/ simp [EE_ap,mul_assoc,integral_const_mul]⟩
lemma AA_ap (Φ : BN N) (i v) : AA Φ i v=EE i (at' i v*Φ) := rfl
def Ga (Φ : BN N) : B1→ₗ[ℝ] B1→ₗ[ℝ] ℝ := ∑ i, ip.compl₁₂ (AA Φ i) (AA Φ i)
lemma Ga_ap (Φ : BN N) (u v) : Ga Φ u v=∑ i, ip (AA Φ i u) (AA Φ i v) := by simp [Ga]
lemma Ga_c (Φ : BN N) (u v) : Ga Φ u v=Ga Φ v u := by simp only [Ga_ap,ip_c]
def bi' (Φ : BN N) (i : Fin N) (u v : B1) : BN N := at' i u*AA Φ i v
def bt (Φ : BN N) (u v : B1) : BN N := ∑ i, bi' Φ i u v
def DD (Φ : BN N) (i j : Fin N) (u v : B1) : BN N := EE i (EE j (at' i u*at' j v*Φ))
lemma bi_same (Φ : BN N) (i u v u' v') {s : ℝ} (h : ∫ y, conj (u y)*u' y ∂nu=(s:ℂ)) : ip (bi' Φ i u v) (bi' Φ i u' v')=s*ip (AA Φ i v) (AA Φ i v') := by
  rw [ip_ap,ip_ap,←II_E i,←smul_eq_mul s,←map_smul]; congr 1; ext x
  --> x : Cfg N
  --> ⊢ ((EE i) (star (bi' Φ i u v) * bi' Φ i u' v')) x = (s • (star ((AA Φ i) v) * (AA Φ i) v')) x
  simp [bi',AA_ap,EE_ap]; rw [←h,←integral_mul_const]; congr 1; ext; /-> x✝ : Space  ⊢ (starRingEnd ℂ) (u x✝) * (starRingEnd ℂ) (∫ (y : Space), v y * Φ (update x i y) ∂nu) * (u' x✝ * ∫ (y : Space), v' y * Φ (update x i y) ∂nu) = (starRingEnd ℂ) (u x✝) * u' x✝ * ((starRingEnd ℂ) (∫ (y : Space), v y * Φ (update x i y) ∂nu) * ∫ (y : Space), v' y * Φ (update x i y) ∂nu) -/ ring
lemma DD_c (Φ : BN N) {i j} (h : i≠j) (u v) : DD Φ i j u v=DD Φ j i v u := by rw [DD,DD,EE_c h,mul_comm (at' i u)]
lemma bi_ne (Φ : BN N) {i j} (h : i≠j) (u v u' v') : ip (bi' Φ i u v) (bi' Φ j u' v')=ip (DD Φ i j v (star u')) (DD Φ i j (star u) v') := by
  have k (F G : BN N) : II (EE i F*EE j G)=II (EE i (EE j F)*EE i (EE j G)) := by rw [II_s j,←EE_c h,mul_comm,II_s,mul_comm]
  simp only [ip_ap,DD,EE_star]; rw [←k]; congr 1
  --> ⊢ star (bi' Φ i u v) * bi' Φ j u' v' = (EE i) (star (at' i v * at' j (star u') * Φ)) * (EE j) (at' i (star u) * at' j v' * Φ)
  simp only [bi',AA_ap,star_mul',EE_star,at_star,star_star,mul_assoc]
  --> ⊢ at' i (star u) * ((EE i) (at' i (star v) * star Φ) * (at' j u' * (EE j) (at' j v' * Φ))) = (EE i) (at' i (star v) * (at' j u' * star Φ)) * (EE j) (at' i (star u) * (at' j v' * Φ))
  rw [mul_left_comm (at' i (star v)),EE_at h u',EE_at h.symm (star u)]; /-> ⊢ … = at' j u' * (EE i) (at' i (star v) * star Φ) * (at' i (star u) * (EE j) (at' j v' * Φ)) -/ ring
section
variable {Φ : BN N} (hr : star Φ=Φ)
include hr
lemma bt_T (u v u' v' : B1) {s t : ℝ} (h : ∫ y, conj (u y)*u' y ∂nu=(s:ℂ)) (k : ∫ y, conj (v y)*v' y ∂nu=(t:ℂ)) : ip (bt Φ v u) (bt Φ v' u')=ip (bt Φ u v) (bt Φ u' v')+(t*Ga Φ u u'-s*Ga Φ v v') := by
  rw [←sub_eq_iff_eq_add']
  --> ⊢ (ip (bt Φ v u)) (bt Φ v' u') - (ip (bt Φ u v)) (bt Φ u' v') = t * ((Ga Φ) u) u' - s * ((Ga Φ) v) v'
  simp only [bt,map_sum,LinearMap.sum_apply,Ga_ap,Finset.mul_sum,←Finset.sum_sub_distrib]
  --> ⊢ ∑ x, ∑ x_1, ((ip (bi' Φ x_1 v u)) (bi' Φ x v' u') - (ip (bi' Φ x_1 u v)) (bi' Φ x u' v')) = ∑ x, (t * (ip ((AA Φ x) u)) ((AA Φ x) u') - s * (ip ((AA Φ x) v)) ((AA Φ x) v'))
  refine Finset.sum_congr rfl fun j _=>?_
  --> j : Fin N;  x✝ : j ∈ Finset.univ
  --> ⊢ ∑ x, ((ip (bi' Φ x v u)) (bi' Φ j v' u') - (ip (bi' Φ x u v)) (bi' Φ j u' v')) = t * (ip ((AA Φ j) u)) ((AA Φ j) u') - s * (ip ((AA Φ j) v)) ((AA Φ j) v')
  rw [Fintype.sum_eq_single j,bi_same _ _ _ _ _ _ h,bi_same _ _ _ _ _ _ k]
  --> ⊢ ∀ (x : Fin N), x ≠ j → (ip (bi' Φ x v u)) (bi' Φ j v' u') - (ip (bi' Φ x u v)) (bi' Φ j u' v') = 0
  intro i e; rw [bi_ne _ e,bi_ne _ e,sub_eq_zero]
  --> i : Fin N;  e : i ≠ j
  --> ⊢ (ip (DD Φ i j u (star v'))) (DD Φ i j (star v) u') = (ip (DD Φ i j v (star u'))) (DD Φ i j (star u) v')
  simp only [ip_ap,DD,EE_star,star_mul',at_star,star_star,hr]; /-> ⊢ II ((EE i) ((EE j) (at' i (star u) * at' j v' * Φ)) * (EE i) ((EE j) (at' i (star v) * at' j u' * Φ))) = II ((EE i) ((EE j) (at' i (star v) * at' j u' * Φ)) * (EE i) ((EE j) (at' i (star u) * at' j v' * Φ))) -/ rw [mul_comm]
lemma bt_F (f u v : B1) (c : ℝ) : ip ((∑ i, at' i f)*Φ-c•Φ) (bt Φ u v-bt Φ v u)=Ga Φ (f*star u) v-Ga Φ (f*star v) u := by
  have k (G : BN N) i u v : ip (G*Φ) (bi' Φ i u v)=II (EE i (star G*(at' i u*Φ))*EE i (at' i v*Φ)) := by
    rw [←II_s,ip_ap,bi',AA_ap,star_mul',hr]; congr 1; /-> ⊢ star G * Φ * (at' i u * (EE i) (at' i v * Φ)) = star G * (at' i u * Φ) * (EE i) (at' i v * Φ) -/ ring
  have z i : ip Φ (bi' Φ i u v)=ip Φ (bi' Φ i v u) := by
    have := k 1 i; simp only [one_mul,star_one] at this; /-> this : ∀ (u v : B1), (ip Φ) (bi' Φ i u v) = II ((EE i) (at' i u * Φ) * (EE i) (at' i v * Φ)) -/ rw [this,this,mul_comm]
  rw [bt,bt,←Finset.sum_sub_distrib,map_sum,Ga_ap,Ga_ap,←Finset.sum_sub_distrib]
  --> ⊢ ∑ x, (ip ((∑ i, at' i f) * Φ - c • Φ)) (bi' Φ x u v - bi' Φ x v u) = ∑ x, ((ip ((AA Φ x) (f * star u))) ((AA Φ x) v) - (ip ((AA Φ x) (f * star v))) ((AA Φ x) u))
  refine Finset.sum_congr rfl fun j _=>?_
  --> j : Fin N;  x✝ : j ∈ Finset.univ
  --> ⊢ (ip ((∑ i, at' i f) * Φ - c • Φ)) (bi' Φ j u v - bi' Φ j v u) = (ip ((AA Φ j) (f * star u))) ((AA Φ j) v) - (ip ((AA Φ j) (f * star v))) ((AA Φ j) u)
  rw [map_sub ip,LinearMap.sub_apply,map_smul,LinearMap.smul_apply,map_sub (ip Φ),z,sub_self,smul_zero,sub_zero,Finset.sum_mul,map_sum,LinearMap.sum_apply,Fintype.sum_eq_single j]
  --> ⊢ (ip (at' j f * Φ)) (bi' Φ j u v - bi' Φ j v u) = …
  · rw [map_sub,k,k]; /-> ⊢ II ((EE j) (star (at' j f) * (at' j u * Φ)) * (EE j) (at' j v * Φ)) - II ((EE j) (star (at' j f) * (at' j v * Φ)) * (EE j) (at' j u * Φ)) = … -/ simp only [ip_ap,AA_ap,EE_star,star_mul',at_star,at_mul,star_star,hr,mul_assoc]
  --> ⊢ ∀ (x : Fin N), x ≠ j → (ip (at' x f * Φ)) (bi' Φ j u v - bi' Φ j v u) = 0
  · intro i e; /-> i : Fin N;  e : i ≠ j  ⊢ (ip (at' i f * Φ)) (bi' Φ j u v - bi' Φ j v u) = 0 -/ rw [map_sub,k,k,at_star,EE_at e.symm,EE_at e.symm,mul_right_comm,sub_self]
end
def PauliC (up : ℕ) (Φ : BN N) := ∀ i j : Fin N, i≠j → (i.val<up↔j.val<up) → ∀ x, Φ (x∘Equiv.swap i j)= -Φ x
lemma DD_sw {up} {Φ : BN N} (p : PauliC up Φ) {i j : Fin N} (h : i≠j) (s : i.val<up↔j.val<up) (u v) : DD Φ i j u v= -DD Φ i j v u := by
  rw [DD_c _ h v]; ext x
  --> x : Cfg N  ⊢ (DD Φ i j u v) x = (-DD Φ j i u v) x
  simp only [DD,BoundedContinuousFunction.neg_apply,EE_ap,←integral_neg]; congr 1; ext y; congr 1; ext z
  --> y z : Space
  --> ⊢ (at' i u * at' j v * Φ) (update (update x i y) j z) = -(at' j u * at' i v * Φ) (update (update x j y) i z)
  have := p i j h s (update (update x j y) i z)
  --> this : Φ (update (update x j y) i z ∘ ⇑(Equiv.swap i j)) = -Φ (update (update x j y) i z)
  rw [show update (update x j y) i z∘Equiv.swap i j=update (update x i y) j z by funext k; simp only [comp,update_apply,Equiv.swap_apply_def]; grind] at this
  --> this : Φ (update (update x i y) j z) = -Φ (update (update x j y) i z)
  simp [this,h,h.symm]
lemma bt_D {up} {Φ : BN N} (p : PauliC up Φ) (A I : Finset ℕ) (u v : ℕ→B1) (S : ℕ→ℕ→ℝ) (hS : ∀ i∈I, ∀ j∈I, ∫ y, conj (u i y)*u j y ∂nu=(S i j:ℂ)) (X : ℕ×ℕ→ℕ×ℕ→ℝ) (h : PSD (A×ˢI) X) (k : PSD (A×ˢI) fun a b=>X (a.1,b.2) (b.1,a.2)) :
    ∑ a∈A×ˢI, ∑ b∈A×ˢI, X a b*ip (bt Φ (u a.2) (v a.1)) (bt Φ (u b.2) (v b.1))≤2*∑ a∈A×ˢI, ∑ b∈A×ˢI, X a b*(S a.2 b.2*Ga Φ (v a.1) (v b.1)) := by
  let T : (ℕ×ℕ→BN N)→ₗ[ℝ] (ℕ×ℕ→BN N)→ₗ[ℝ] ℝ := ∑ a∈A×ˢI, ∑ b∈A×ˢI, X a b•ip.compl₁₂ (.proj a) (.proj b)
  have hT F G : T F G=∑ a∈A×ˢI, ∑ b∈A×ˢI, X a b*ip (F a) (G b) := by simp [T]
  let B i (a : ℕ×ℕ) := bi' Φ i (u a.2) (v a.1)
  let s (i : Fin N) : ℝ := if i.val<up then 1 else -1
  have a : 0≤T (∑ i, s i•B i) (∑ i, s i•B i) := by rw [hT]; /-> ⊢ 0 ≤ ∑ a ∈ A ×ˢ I, ∑ b ∈ A ×ˢ I, X a b * (ip ((∑ i, s i • B i) a)) ((∑ i, s i • B i) b) -/ exact h.ip _
  have b i j : T (B i) (B j)+s j*(s i*T (B i) (B j))≤ if i=j then 2*T (B j) (B j) else 0 := by
    split_ifs with e
    --> e : i = j  ⊢ (T (B i)) (B j) + s j * (s i * (T (B i)) (B j)) ≤ 2 * (T (B j)) (B j)
    · rw [e]; simp only [s]; /-> ⊢ (T (B j)) (B j) + (if ↑j < up then 1 else -1) * ((if ↑j < up then 1 else -1) * (T (B j)) (B j)) ≤ 2 * (T (B j)) (B j) -/ split_ifs <;> linarith
    --> e : ¬i = j  ⊢ (T (B i)) (B j) + s j * (s i * (T (B i)) (B j)) ≤ 0
    have (l : i.val<up↔j.val<up) : T (B i) (B j)≤0 := by
      refine le_trans (le_of_eq ?_) (neg_nonpos.2 (k.ip fun a=>DD Φ i j (v a.1) (star (u a.2))))
      --> ⊢ (T (B i)) (B j) = -∑ a ∈ A ×ˢ I, ∑ b ∈ A ×ˢ I, X (a.1, b.2) (b.1, a.2) * (ip (DD Φ i j (v a.1) (star (u a.2)))) (DD Φ i j (v b.1) (star (u b.2)))
      simp only [hT,B,bi_ne _ e,DD_sw p e l (star _) (v _),map_neg,mul_neg,Finset.sum_neg_distrib]
      --> ⊢ -∑ x ∈ A ×ˢ I, ∑ x_1 ∈ A ×ˢ I, X x x_1 * (ip (DD Φ i j (v x.1) (star (u x_1.2)))) (DD Φ i j (v x_1.1) (star (u x.2))) = …
      rw [←Finset.sum_product' (A×ˢI),←Finset.sum_product' (A×ˢI)]; congr 1
      --> ⊢ ∑ x ∈ (A ×ˢ I) ×ˢ A ×ˢ I, X x.1 x.2 * (ip (DD Φ i j (v x.1.1) (star (u x.2.2)))) (DD Φ i j (v x.2.1) (star (u x.1.2))) = ∑ x ∈ (A ×ˢ I) ×ˢ A ×ˢ I, X (x.1.1, x.2.2) (x.2.1, x.1.2) * (ip (DD Φ i j (v x.1.1) (star (u x.1.2)))) (DD Φ i j (v x.2.1) (star (u x.2.2)))
      apply Finset.sum_nbij' (fun p=>((p.1.1,p.2.2),(p.2.1,p.1.2))) (fun p=>((p.1.1,p.2.2),(p.2.1,p.1.2))) <;> simp +contextual
    simp only [s]; /-> ⊢ (T (B i)) (B j) + (if ↑j < up then 1 else -1) * ((if ↑i < up then 1 else -1) * (T (B i)) (B j)) ≤ 0 -/ split_ifs <;> first | linarith | linarith [this (by tauto)]
  have c := Finset.sum_le_sum (s:=.univ) fun j _=>Finset.sum_le_sum (s:=.univ) fun i _=>b i j
  --> c : ∑ i, ∑ i_1, ((T (B i_1)) (B i) + s i * (s i_1 * (T (B i_1)) (B i))) ≤ ∑ i, ∑ i_1, if i_1 = i then 2 * (T (B i)) (B i) else 0
  simp only [Finset.sum_add_distrib,Finset.sum_ite_eq',Finset.mem_univ,if_true,←Finset.mul_sum] at c
  --> c : ∑ x, ∑ x_1, (T (B x_1)) (B x) + ∑ x, s x * ∑ i, s i * (T (B i)) (B x) ≤ 2 * ∑ i, (T (B i)) (B i)
  simp only [map_sum,map_smul,LinearMap.sum_apply,LinearMap.smul_apply,smul_eq_mul] at a
  --> a : 0 ≤ ∑ x, s x * ∑ x_1, s x_1 * (T (B x_1)) (B x)
  have d : T (∑ i, B i) (∑ i, B i)≤2*∑ j, T (B j) (B j) := by simp only [map_sum,LinearMap.sum_apply]; /-> ⊢ ∑ x, ∑ d, (T (B d)) (B x) ≤ 2 * ∑ j, (T (B j)) (B j) -/ linarith
  simp only [hT,Finset.sum_apply] at d
  --> d : ∑ x ∈ A ×ˢ I, ∑ x_1 ∈ A ×ˢ I, X x x_1 * (ip (∑ c, B c x)) (∑ c, B c x_1) ≤ 2 * ∑ x, ∑ a ∈ A ×ˢ I, ∑ b ∈ A ×ˢ I, X a b * (ip (B x a)) (B x b)
  refine d.trans_eq ?_; congr 1
  --> ⊢ ∑ x, ∑ a ∈ A ×ˢ I, ∑ b ∈ A ×ˢ I, X a b * (ip (B x a)) (B x b) = …
  rw [Finset.sum_comm]; refine Finset.sum_congr rfl fun a ha=>?_
  --> a : ℕ × ℕ;  ha : a ∈ A ×ˢ I
  --> ⊢ ∑ x, ∑ b ∈ A ×ˢ I, X a b * (ip (B x a)) (B x b) = ∑ b ∈ A ×ˢ I, X a b * (S a.2 b.2 * ((Ga Φ) (v a.1)) (v b.1))
  rw [Finset.sum_comm]; refine Finset.sum_congr rfl fun b hb=>?_
  --> b : ℕ × ℕ;  hb : b ∈ A ×ˢ I
  --> ⊢ ∑ x, X a b * (ip (B x a)) (B x b) = X a b * (S a.2 b.2 * ((Ga Φ) (v a.1)) (v b.1))
  simp only [B,bi_same _ _ _ _ _ _ (hS _ (Finset.mem_product.1 ha).2 _ (Finset.mem_product.1 hb).2),Ga_ap,Finset.mul_sum]
lemma pauli1 {up} {Φ : BN N} (p : PauliC up Φ) (u : B1) {s : ℝ} (h : ∫ y, conj (u y)*u y ∂nu=(s:ℂ)) : Ga Φ u u≤2*s*ip Φ Φ := by
  have a := bt_D p {0} {0} (fun _=>star u) (fun _=>u) (fun _ _=>s) (by simpa [mul_comm] using h) (fun _ _=>1) (by simp [PSD,mul_self_nonneg]) (by simp [PSD,mul_self_nonneg])
  --> a : ∑ a ∈ {0} ×ˢ {0}, ∑ b ∈ {0} ×ˢ {0}, 1 * (ip (bt Φ (star u) u)) (bt Φ (star u) u) ≤ 2 * ∑ a ∈ {0} ×ˢ {0}, ∑ b ∈ {0} ×ˢ {0}, 1 * (s * ((Ga Φ) u) u)
  simp at a
  --> a : (ip (bt Φ (star u) u)) (bt Φ (star u) u) ≤ 2 * (s * ((Ga Φ) u) u)
  have b : ip Φ (bt Φ (star u) u)=Ga Φ u u := by
    rw [bt,map_sum,Ga_ap]; congr 1; ext i; simp only [ip_ap,bi',AA_ap,EE_star]; rw [←II_s,star_mul',at_star]; congr 1; /-> i : Fin N  ⊢ star Φ * (at' i (star u) * (EE i) (at' i u * Φ)) = at' i (star u) * star Φ * (EE i) (at' i u * Φ) -/ ring
  have c : 0≤ s := by
    simp only [←Complex.normSq_eq_conj_mul_self,integral_complex_ofReal,Complex.ofReal_inj] at h; /-> h : ∫ (x : Space), Complex.normSq (u x) ∂nu = s -/ exact h ▸ integral_nonneg fun _=>Complex.normSq_nonneg _
  have d := discrim_le_zero (a:=ip Φ Φ) (b:=2*Ga Φ u u) (c:=2*(s*Ga Φ u u)) fun t=>by
    --> t : ℝ  ⊢ 0 ≤ (ip Φ) Φ * (t * t) + 2 * ((Ga Φ) u) u * t + 2 * (s * ((Ga Φ) u) u)
    have := ip_nn (t•Φ+bt Φ (star u) u); simp [ip_c (bt _ _ _) Φ,b] at this; /-> this : 0 ≤ t * (t * (ip Φ) Φ + ((Ga Φ) u) u) + (t * ((Ga Φ) u) u + (ip (bt Φ (star u) u)) (bt Φ (star u) u)) -/ linarith
  --> d : discrim ((ip Φ) Φ) (2 * ((Ga Φ) u) u) (2 * (s * ((Ga Φ) u) u)) ≤ 0
  unfold discrim at d
  --> d : (2 * ((Ga Φ) u) u) ^ 2 - 4 * (ip Φ) Φ * (2 * (s * ((Ga Φ) u) u)) ≤ 0
  by_contra! n; /-> n : 2 * s * (ip Φ) Φ < ((Ga Φ) u) u  ⊢ False -/ nlinarith [mul_nonneg c (ip_nn Φ)]
/-- the sum-of-squares certificate -/
lemma sos {up} {Φ : BN N} (hr : star Φ=Φ) (p : PauliC up Φ) (A I : Finset ℕ) (hI : I⊆A) (e : ℕ→B1) (S : ℕ→ℕ→ℝ) (hS : ∀ i∈A, ∀ j∈A, ∫ y, conj (e i y)*e j y ∂nu=(S i j:ℂ)) (X Y : ℕ×ℕ→ℕ×ℕ→ℝ) {κ : Type} (K : Finset κ) (f : κ→B1) (c : κ→ℝ) (Z : κ→ℕ×ℕ→ℝ)
    (h : PSD (Finset.range 2×ˢ(A×ˢI)) fun a b=>(if a.1=b.1 then (if a.1=0 then X else Y) a.2 b.2 else 0)-(if a.1=b.1 then 2 else -2)*∑ k∈K, Z k a.2*Z k b.2)
    (k : PSD (A×ˢI) fun a b=>X (a.1,b.2) (b.1,a.2)+Y (a.1,b.2) (b.1,a.2)) :
    0≤(∑ k∈K, ip ((∑ i, at' i (f k))*Φ-c k•Φ) ((∑ i, at' i (f k))*Φ-c k•Φ))/2+2*∑ a∈A×ˢI, (Ga Φ ((∑ k∈K, Z k a•f k)*star (e a.2)) (e a.1)-Ga Φ ((∑ k∈K, Z k a•f k)*star (e a.1)) (e a.2))
      +∑ a∈A×ˢI, ∑ b∈A×ˢI, (S a.2 b.2*(2*X a b+Y a b)*Ga Φ (e a.1) (e b.1)+S a.1 b.1*Y a b*Ga Φ (e a.2) (e b.2)) := by
  have d := bt_D p A I e e S (fun i a j b=>hS i (hI a) j (hI b)) (fun a b=>X a b+Y a b) (fun x=>(h fun a=>x a.2).trans_eq (by
    --> x : ℕ × ℕ → ℝ
    --> ⊢ ∑ a ∈ Rg 2 ×ˢ A ×ˢ I, ∑ b ∈ Rg 2 ×ˢ A ×ˢ I, x a.2 * (fun a b => (if a.1 = b.1 then (if a.1 = 0 then X else Y) a.2 b.2 else 0) - (if a.1 = b.1 then 2 else -2) * ∑ k ∈ K, Z k a.2 * Z k b.2) a b * x b.2 = ∑ a ∈ A ×ˢ I, ∑ b ∈ A ×ˢ I, x a * (fun a b => X a b + Y a b) a b * x b
    simp only [Finset.sum_product (Finset.range 2),Finset.sum_range_succ,Finset.sum_range_zero,zero_add,←Finset.sum_add_distrib]; congr! 2; simp; ring)) k
  --> d : ∑ a ∈ A ×ˢ I, ∑ b ∈ A ×ˢ I, (X a b + Y a b) * (ip (bt Φ (e a.2) (e a.1))) (bt Φ (e b.2) (e b.1)) ≤ 2 * ∑ a ∈ A ×ˢ I, ∑ b ∈ A ×ˢ I, (X a b + Y a b) * (S a.2 b.2 * ((Ga Φ) (e a.1)) (e b.1))
  let C (a : ℕ×ℕ) := bt Φ (e a.2) (e a.1)-bt Φ (e a.1) (e a.2)
  let F k := (∑ i, at' i (f k))*Φ-c k•Φ
  have g := h.ip fun a=>if a.1=0 then bt Φ (e a.2.2) (e a.2.1) else bt Φ (e a.2.1) (e a.2.2)
  --> g : 0 ≤ ∑ a ∈ Rg 2 ×ˢ A ×ˢ I, ∑ b ∈ Rg 2 ×ˢ A ×ˢ I, ((if a.1 = b.1 then (if a.1 = 0 then X else Y) a.2 b.2 else 0) - (if a.1 = b.1 then 2 else -2) * ∑ k ∈ K, Z k a.2 * Z k b.2) * (ip (if a.1 = 0 then bt Φ (e a.2.2) (e a.2.1) else bt Φ (e a.2.1) (e a.2.2))) (if b.1 = 0 then bt Φ (e b.2.2) (e b.2.1) else bt Φ (e b.2.1) (e b.2.2))
  simp only [Finset.sum_product (Finset.range 2),Finset.sum_range_succ,Finset.sum_range_zero,zero_add,←Finset.sum_add_distrib,if_true,one_ne_zero,zero_ne_one,if_false] at g
  have u : 0≤∑ k∈K, (ip (F k) (F k)+4*∑ a∈A×ˢI, Z k a*ip (F k) (C a)+4*∑ a∈A×ˢI, ∑ b∈A×ˢI, Z k a*Z k b*ip (C a) (C b)) := Finset.sum_nonneg fun k _=>by
    --> k : κ;  x✝ : k ∈ K
    --> ⊢ 0 ≤ (ip (F k)) (F k) + 4 * ∑ a ∈ A ×ˢ I, Z k a * (ip (F k)) (C a) + 4 * ∑ a ∈ A ×ˢ I, ∑ b ∈ A ×ˢ I, Z k a * Z k b * (ip (C a)) (C b)
    have t (G : BN N) : 0≤ ip (F k) (F k)+4*ip (F k) G+4*ip G G := by
      have := ip_nn (F k+(2:ℝ)•G); simp [ip_c G (F k)] at this; /-> this : 0 ≤ (ip (F k)) (F k) + 2 * (ip (F k)) G + 2 * ((ip (F k)) G + 2 * (ip G) G) -/ linarith
    refine (t (∑ a∈A×ˢI, Z k a•C a)).trans_eq ?_; congr 2
    --> ⊢ 4 * (ip (F k)) (∑ a ∈ A ×ˢ I, Z k a • C a) = 4 * ∑ a ∈ A ×ˢ I, Z k a * (ip (F k)) (C a)
    · simp
    --> ⊢ (ip (∑ a ∈ A ×ˢ I, Z k a • C a)) (∑ a ∈ A ×ˢ I, Z k a • C a) = …
    · rw [map_sum ip,LinearMap.sum_apply]; simp only [map_smul,LinearMap.smul_apply]; /-> ⊢ ∑ x ∈ A ×ˢ I, Z k x • (ip (C x)) (∑ a ∈ A ×ˢ I, Z k a • C a) = … -/ simp only [map_sum,map_smul,smul_eq_mul,Finset.mul_sum,mul_assoc]
  simp only [Finset.sum_add_distrib,←Finset.mul_sum,Finset.sum_comm (s:=K) (t:=A×ˢI),←Finset.sum_mul] at u
  --> u : 0 ≤ ∑ x ∈ K, (ip (F x)) (F x) + 4 * ∑ y ∈ A ×ˢ I, ∑ x ∈ K, Z x y * (ip (F x)) (C y) + 4 * ∑ x ∈ A ×ˢ I, ∑ x_1 ∈ A ×ˢ I, (∑ i ∈ K, Z i x * Z i x_1) * (ip (C x)) (C x_1)
  have v a : ∑ k∈K, Z k a*ip (F k) (C a)=Ga Φ ((∑ k∈K, Z k a•f k)*star (e a.2)) (e a.1)-Ga Φ ((∑ k∈K, Z k a•f k)*star (e a.1)) (e a.2) := by
    simp only [F,C,bt_F hr]; /-> ⊢ ∑ x ∈ K, Z x a * (((Ga Φ) (f x * star (e a.2))) (e a.1) - ((Ga Φ) (f x * star (e a.1))) (e a.2)) = … -/ simp [Finset.sum_mul,mul_sub]
  simp only [v] at u
  --> u : 0 ≤ ∑ x ∈ K, (ip (F x)) (F x) + 4 * ∑ x ∈ A ×ˢ I, (((Ga Φ) ((∑ k ∈ K, Z k x • f k) * star (e x.2))) (e x.1) - ((Ga Φ) ((∑ k ∈ K, Z k x • f k) * star (e x.1))) (e x.2)) + …
  suffices 2*∑ a∈A×ˢI, ∑ b∈A×ˢI, (∑ k∈K, Z k a*Z k b)*ip (C a) (C b)≤∑ a∈A×ˢI, ∑ b∈A×ˢI, (S a.2 b.2*(2*X a b+Y a b)*Ga Φ (e a.1) (e b.1)+S a.1 b.1*Y a b*Ga Φ (e a.2) (e b.2)) by simp only [F] at u; /-> this : 2 * ∑ a ∈ A ×ˢ I, ∑ b ∈ A ×ˢ I, (∑ k ∈ K, Z k a * Z k b) * (ip (C a)) (C b) ≤ ∑ a ∈ A ×ˢ I, ∑ b ∈ A ×ˢ I, (S a.2 b.2 * (2 * X a b + Y a b) * ((Ga Φ) (e a.1)) (e b.1) + S a.1 b.1 * Y a b * ((Ga Φ) (e a.2)) (e b.2));  u : 0 ≤ ∑ x ∈ K, (ip ((∑ i, at' i (f x)) * Φ - c x • Φ)) ((∑ i, at' i (f x)) * Φ - c x • Φ) + … + … -/ linarith
  rw [←sub_nonneg]; refine (add_nonneg g (sub_nonneg.2 d)).trans_eq ?_
  simp only [Finset.mul_sum (A×ˢI),←Finset.sum_add_distrib,←Finset.sum_sub_distrib]
  refine Finset.sum_congr rfl fun a ha=>Finset.sum_congr rfl fun b hb=>?_
  --> a : ℕ × ℕ;  ha : a ∈ A ×ˢ I;  b : ℕ × ℕ;  hb : b ∈ A ×ˢ I  ⊢ (long)
  rw [Finset.mem_product] at ha hb
  --> ha : a.1 ∈ A ∧ a.2 ∈ I;  hb : b.1 ∈ A ∧ b.2 ∈ I  ⊢ (long)
  simp only [C,map_sub,LinearMap.sub_apply]
  rw [bt_T hr _ _ _ _ (hS _ (hI ha.2) _ (hI hb.2)) (hS _ ha.1 _ hb.1)]; ring
def sd (y : Space) : ℝ := √c0*om y^3
omit [IsProbabilityMeasure nu] in
lemma sd_pos (y) : 0<sd y := mul_pos (Real.sqrt_pos.2 c0_pos) (pow_pos (om_pos y) 3)
lemma sd_sq (y) : sd y^2=c0*ww y^3 := by rw [sd,mul_pow,Real.sq_sqrt c0_pos.le,←om_sq]; /-> ⊢ c0 * (om y ^ 3) ^ 2 = c0 * (om y ^ 2) ^ 3 -/ ring
def sdN (x : Cfg N) : ℝ := ∏ i, sd (x i)
lemma sdN_pos (x : Cfg N) : 0<sdN x := Finset.prod_pos fun _ _=>sd_pos _
@[fun_prop] lemma sdN_c : Continuous (sdN (N:=N)) := by unfold sdN sd; /-> ⊢ Continuous fun x => ∏ i, √c0 * om (x i) ^ 3 -/ fun_prop
lemma nuN_e : nuN N=volume.withDensity fun x=>ENNReal.ofReal (sdN x^2) := by
  refine Measure.pi_eq fun s hs=>?_
  --> s : Fin N → Set Space;  hs : ∀ (i : Fin N), MeasurableSet (s i)
  --> ⊢ (volume.withDensity fun x => ENNReal.ofReal (sdN x ^ 2)) (Set.univ.pi s) = ∏ i, nu (s i)
  have I : Integrable fun y=>c0*ww y^3 := by simpa using ((nu_I _).1 (integrable_const 1)).const_mul c0
  simp only [sdN,←Finset.prod_pow,sd_sq]
  --> ⊢ (volume.withDensity fun x => ENNReal.ofReal (∏ x_1, c0 * ww (x x_1) ^ 3)) (Set.univ.pi s) = ∏ i, nu (s i)
  rw [withDensity_apply _ (.univ_pi hs),volume_pi,Measure.restrict_pi_pi,←ofReal_integral_eq_lintegral_ofReal (Integrable.fintype_prod fun _=>I.restrict) (.of_forall fun x=>Finset.prod_nonneg fun _ _=>(den_pos _).le),integral_fintype_prod_eq_prod (fun _ y=>c0*ww y^3),ENNReal.ofReal_prod_of_nonneg fun _ _=>integral_nonneg fun _=>(den_pos _).le]
  --> ⊢ ∏ i, ENNReal.ofReal (∫ (x : Space) in s i, c0 * ww x ^ 3 ∂volume) = ∏ i, nu (s i)
  congr 1; ext i; /-> i : Fin N  ⊢ ENNReal.ofReal (∫ (x : Space) in s i, c0 * ww x ^ 3 ∂volume) = nu (s i) -/ rw [nu,withDensity_apply _ (hs i),ofReal_integral_eq_lintegral_ofReal I.restrict (.of_forall fun _=>(den_pos _).le)]
lemma nuN_i (F : Cfg N→ℝ) : ∫ x, F x/sdN x^2 ∂nuN N=∫ x, F x := by
  rw [nuN_e,integral_withDensity_eq_integral_toReal_smul (by fun_prop) (by simp)]; congr 1; ext x
  --> x : Cfg N  ⊢ (ENNReal.ofReal (sdN x ^ 2)).toReal • (F x / sdN x ^ 2) = F x
  have := sdN_pos x; rw [ENNReal.toReal_ofReal (sq_nonneg _),smul_eq_mul]; /-> this : 0 < sdN x  ⊢ sdN x ^ 2 * (F x / sdN x ^ 2) = F x -/ field_simp
lemma nuN_I (F : Cfg N→ℝ) : Integrable (fun x=>F x/sdN x^2) (nuN N)↔Integrable F := by
  rw [nuN_e,integrable_withDensity_iff_integrable_smul' (by fun_prop) (by simp)]; congr! with x
  --> x : Cfg N  ⊢ (ENNReal.ofReal (sdN x ^ 2)).toReal • (F x / sdN x ^ 2) = F x
  have := sdN_pos x; rw [ENNReal.toReal_ofReal (sq_nonneg _),smul_eq_mul]; field_simp
lemma inv_I : ∃ C, ∀ A : Space, Integrable (fun y=>1/‖y-A‖) nu ∧ ∫ y, 1/‖y-A‖ ∂nu≤C := by
  have d : Dec om := .of om_o (fun _=>om_d) fun k=>((om_o.mul (wx_o k)).mb (.const (-1/2))).eq fun x=>by ring
  have J := (nu_I _).1 (integrable_const 1)
  --> J : Integrable (fun x => ww x ^ 3 * 1) volume
  refine ⟨c0*(4*Kf om*4+∫ y, ww y^3*1),fun A=>?_⟩
  --> A : Space  ⊢ … ∧ ∫ (y : Space), 1 / ‖y - A‖ ∂nu ≤ c0 * (4 * Kf om * 4 + ∫ (y : Space), ww y ^ 3 * 1)
  obtain ⟨a,b⟩ := hardy d A
  --> a : Integrable (fun x => om x ^ 2 / ‖x - A‖ ^ 2) volume
  --> b : ∫ (x : Space), om x ^ 2 / ‖x - A‖ ^ 2 ≤ 4 * Kf om
  have l y : ww y^3*(1/‖y-A‖)≤ om y^2/‖y-A‖^2*4+ww y^3*1 := by
    rw [om_sq,one_div,div_eq_mul_inv,←inv_pow]; generalize ‖y-A‖⁻¹=t
    --> t : ℝ  ⊢ ww y ^ 3 * t ≤ ww y * t ^ 2 * 4 + ww y ^ 3 * 1
    have p := ww_pos y; have : ww y^3≤4*ww y := by nlinarith [mul_nonneg p.le (sub_nonneg.2 (ww_le y))]
    --> p : 0 < ww y
    nlinarith [mul_nonneg (pow_pos p 3).le (by nlinarith : 0≤t^2+1-t),sq_nonneg t]
  have K := (a.mul_const 4).add J
  --> K : Integrable ((fun x => om x ^ 2 / ‖x - A‖ ^ 2 * 4) + fun x => ww x ^ 3 * 1) volume
  have I : Integrable fun y=>ww y^3*(1/‖y-A‖) := K.mono' (Measurable.aestronglyMeasurable (by fun_prop)) (.of_forall fun y=>by have := ww_pos y; rw [Real.norm_of_nonneg (by positivity)]; /-> y : Space;  this : 0 < ww y  ⊢ ww y ^ 3 * (1 / ‖y - A‖) ≤ ((fun x => om x ^ 2 / ‖x - A‖ ^ 2 * 4) + fun x => ww x ^ 3 * 1) y -/ exact l y)
  refine ⟨(nu_I _).2 I,?_⟩
  --> ⊢ ∫ (y : Space), 1 / ‖y - A‖ ∂nu ≤ c0 * (4 * Kf om * 4 + ∫ (y : Space), ww y ^ 3 * 1)
  rw [nu_i]; refine mul_le_mul_of_nonneg_left ((integral_mono I K l).trans ?_) c0_pos.le
  --> ⊢ ∫ (x : Space), ((fun x => om x ^ 2 / ‖x - A‖ ^ 2 * 4) + fun x => ww x ^ 3 * 1) x ≤ 4 * Kf om * 4 + ∫ (y : Space), ww y ^ 3 * 1
  rw [integral_add' (a.mul_const 4) J,integral_mul_const]; /-> ⊢ (∫ (a : Space), om a ^ 2 / ‖a - A‖ ^ 2) * 4 + ∫ (a : Space), ww a ^ 3 * 1 ≤ … -/ linarith
lemma invN_I (i : Fin N) (a : Cfg N→Space) (c : Continuous a) (h : ∀ x y, a (update x i y)=a x) : Integrable (fun x=>1/‖x i-a x‖) (nuN N) := by
  obtain ⟨C,k⟩ := inv_I
  --> C : ℝ;  k : ∀ (A : Space), Integrable (fun y => 1 / ‖y - A‖) nu ∧ ∫ (y : Space), 1 / ‖y - A‖ ∂nu ≤ C
  rw [←(mp_up i).integrable_comp (Measurable.aestronglyMeasurable (by fun_prop))]
  --> ⊢ Integrable ((fun x => 1 / ‖x i - a x‖) ∘ fun p => update p.1 i p.2) ((nuN N).prod nu)
  simp only [comp_def,h,update_self]
  --> ⊢ Integrable (fun x => 1 / ‖x.2 - a x.1‖) ((nuN N).prod nu)
  have m : AEStronglyMeasurable (fun p:Cfg N×Space=>1/‖p.2-a p.1‖) ((nuN N).prod nu) := Measurable.aestronglyMeasurable (by fun_prop)
  refine (integrable_prod_iff m).2 ⟨.of_forall fun x=>(k (a x)).1,.of_bound m.norm.integral_prod_right' C (.of_forall fun x=>?_)⟩
  --> x : Cfg N  ⊢ ‖∫ (y : Space), ‖1 / ‖(x, y).2 - a (x, y).1‖‖ ∂nu‖ ≤ C
  rw [Real.norm_of_nonneg (by positivity)]; /-> ⊢ ∫ (y : Space), ‖1 / ‖(x, y).2 - a (x, y).1‖‖ ∂nu ≤ C -/ simpa using (k (a x)).2
def Vn (nuc : List (ℝ×Space)) (y : Space) : ℝ := (nuc.map fun n=>n.1/‖y-n.2‖).sum
def Vee (x : Cfg N) : ℝ := ∑ i, ∑ j∈Finset.Iio i, 1/‖x i-x j‖
lemma cou_e (nuc) (x : Cfg N) : coulomb nuc x=Vee x-∑ i, Vn nuc (x i) := Finset.sum_sub_distrib ..
lemma Vn_I (nuc) : Integrable (Vn nuc) nu := by
  unfold Vn
  --> ⊢ Integrable (fun y => (List.map (fun n => n.1 / ‖y - n.2‖) nuc).sum) nu
  induction nuc with
  --> ⊢ Integrable (fun y => (List.map (fun n => n.1 / ‖y - n.2‖) []).sum) nu
  | nil => simp
  --> a : ℝ × Space;  l : List (ℝ × Space)
  --> h : Integrable (fun y => (List.map (fun n => n.1 / ‖y - n.2‖) l).sum) nu
  --> ⊢ Integrable (fun y => (List.map (fun n => n.1 / ‖y - n.2‖) (a :: l)).sum) nu
  | cons a l h => simpa [div_eq_mul_inv] using ((inv_I.choose_spec a.2).1.const_mul a.1).fun_add h
lemma Vee_I : Integrable Vee (nuN N) := integrable_finset_sum _ fun i _=>integrable_finset_sum _ fun j h=>invN_I i (· j) (by fun_prop) (by simp [(Finset.mem_Iio.1 h).ne])
lemma cou_I (nuc) : Integrable (coulomb nuc) (nuN N) := by
  rw [funext (cou_e nuc)]; /-> ⊢ Integrable (fun x => Vee x - ∑ i, Vn nuc (x i)) (nuN N) -/ exact Vee_I.sub (integrable_finset_sum _ fun i _=>integrable_comp_eval (Vn_I nuc))
lemma ae_dist : ∀ᵐ x ∂nuN N, ∀ i j, i≠j → x i≠x j := by
  simp only [ae_all_iff]; intro i j h
  --> i j : Fin N;  h : i ≠ j  ⊢ ∀ᵐ (a : Cfg N) ∂nuN N, a i ≠ a j
  have m : MeasurableSet {x:Cfg N | x i≠x j} := (measurableSet_eq_fun (by fun_prop) (by fun_prop)).compl
  rw [←(mp_up i).map_eq,ae_map_iff (mp_up i).aemeasurable m]
  --> ⊢ ∀ᵐ (x : Cfg N × Space) ∂(nuN N).prod nu, update x.1 i x.2 i ≠ update x.1 i x.2 j
  refine (Measure.ae_prod_iff_ae_ae ((mp_up i).measurable m)).2 (.of_forall fun x=>?_)
  --> x : Cfg N  ⊢ ∀ᵐ (y : Space) ∂nu, (fun p => update p.1 i p.2) (x, y) ∈ {x | x i ≠ x j}
  filter_upwards [nu_ac.ae_le (volume.ae_ne (x j))] with y k; /-> y : Space;  k : y ≠ x j  ⊢ update x i y i ≠ update x i y j -/ simpa [h.symm]
def Sm {E : Type} [NormedAddCommGroup E] [NormedSpace ℝ E] (ψ : E→ℝ) := ContDiff ℝ (⊤:ℕ∞) ψ ∧ HasCompactSupport ψ
abbrev kin (ψ : Cfg N→ℝ) := kinetic (fun _=>1) ψ
def Bd (N up : ℕ) (τ : ℝ) (nuc : List (ℝ×Space)) (E : ℝ) : Prop := ∀ ψ : Cfg N→ℝ, Sm ψ → Pauli up ψ → E*∫ x, ψ x^2≤τ*(∫ x, kin ψ x)+∫ x, coulomb nuc x*ψ x^2
lemma cs_b {ψ : Cfg N→ℝ} (a : Continuous ψ) (b : HasCompactSupport ψ) : BC fun x=>ψ x/sdN x := .cs (a.div sdN_c fun x=>(sdN_pos x).ne') (b.mono fun x=>by simp +contextual)
lemma cs_I {ψ V : Cfg N→ℝ} (a : Continuous ψ) (b : HasCompactSupport ψ) (h : Integrable V (nuN N)) : Integrable fun x=>V x*ψ x^2 := by
  rw [←nuN_I]; /-> ⊢ Integrable (fun x => V x * ψ x ^ 2 / sdN x ^ 2) (nuN N) -/ simpa only [div_pow,mul_div_assoc] using BC.imul h ((cs_b a b).pow 2)
lemma Sm.I {ψ V : Cfg N→ℝ} (a : Sm ψ) (h : Integrable V (nuN N)) : Integrable fun x=>V x*ψ x^2 := cs_I a.1.continuous a.2 h
lemma Sm.dI {ψ : Cfg N→ℝ} (a : Sm ψ) (v) : Integrable fun x=>fderiv ℝ ψ x v^2 := by
  simpa using cs_I ((a.1.continuous_fderiv (by simp)).clm_apply continuous_const) (a.2.fderiv_apply ℝ v) (integrable_const 1)
lemma Sm.kI {ψ : Cfg N→ℝ} (a : Sm ψ) : Integrable (kin ψ) := integrable_finset_sum _ fun _ _=>integrable_finset_sum _ fun _ _=>(a.dI _).div_const _
def ell (g : Space→ℝ) (u : B1) : ℂ := ∫ y, u y*g y ∂nu
lemma assemble (up nuc) (τ C E : ℝ) (A : Finset ℕ) (η e : ℕ→B1) (V : Space→ℝ) (hV : BC V) (K : Cfg N→ℝ) (hK : BC K)
    (h1 : ∀ v, Dv v → HasCompactSupport v → ∑ a∈A, (conj (ell (fun y=>v y/ww y) (η a))*ell (fun y=>v y/ww y) (e a)).re≤τ/2*QQ v+∫ y, (V y-Vn nuc y)*(v y/ww y)^2 ∂nu)
    (h2 : ∀ Φ : BN N, star Φ=Φ → PauliC up Φ → 0≤∑ a∈A, Ga Φ (η a) (e a)+∫ x, K x*Complex.normSq (Φ x) ∂nuN N+C*ip Φ Φ)
    (h3 : ∀ x : Cfg N, (∀ i j, i≠j → x i≠x j) → K x+∑ i, V (x i)+C+E≤Vee x) : Bd N up τ nuc E := by
  intro ψ s p
  --> ψ : Cfg N → ℝ;  s : Sm ψ;  p : Pauli up ψ
  --> ⊢ E * ∫ (x : Cfg N), ψ x ^ 2 ≤ (τ * ∫ (x : Fin N → Space), kin ψ x) + ∫ (x : Fin N → Space), coulomb nuc x * ψ x ^ 2
  have b := cs_b s.1.continuous s.2
  --> b : BC fun x => ψ x / sdN x
  let Φ : BN N := b.ofReal.b
  have a := h2 Φ (by ext; simp [Φ]) fun i j u v x=>by
    --> i j : Fin N;  u : i ≠ j;  v : ↑i < up ↔ ↑j < up;  x : Fin N → Space
    --> ⊢ Φ (x ∘ ⇑(Equiv.swap i j)) = -Φ x
    simp [Φ,p i j u v,sdN,Equiv.prod_comp (Equiv.swap i j) fun k=>(sd (x k):ℂ),neg_div]
  --> a : 0 ≤ ∑ a ∈ A, ((Ga Φ) (η a)) (e a) + ∫ (x : Cfg N), K x * Complex.normSq (Φ x) ∂nuN N + C * (ip Φ) Φ
  let T i (x : Cfg N) := ∑ k, fderiv ℝ ψ x (Pi.single i (ee k))^2
  have TI i : Integrable (T i) := integrable_finset_sum _ fun _ _=>s.dI _
  have VI (i : Fin N) : Integrable fun x=>(V (x i)-Vn nuc (x i))*ψ x^2 := s.I (integrable_comp_eval (μ:=fun _=>nu) (i:=i) (hV.int.sub (Vn_I nuc)))
  have o i : ∑ a∈A, ip (AA Φ i (η a)) (AA Φ i (e a))≤τ/2*(∫ x, T i x)+∫ x, (V (x i)-Vn nuc (x i))*ψ x^2 := by
    have I := (nuN_I _).2 (TI i); have J := (nuN_I _).2 (VI i)
    --> I : Integrable (fun x => T i x / sdN x ^ 2) (nuN N)
    --> J : Integrable (fun x => (V (x i) - Vn nuc (x i)) * ψ x ^ 2 / sdN x ^ 2) (nuN N)
    have I' := (((mp_up i).integrable_comp_of_integrable I).integral_prod_left).const_mul (τ/2)
    --> I' : Integrable (fun x => τ / 2 * ∫ (y : Space), ((fun x => T i x / sdN x ^ 2) ∘ fun p => update p.1 i p.2) (x, y) ∂nu) (nuN N)
    have J' := ((mp_up i).integrable_comp_of_integrable J).integral_prod_left
    --> J' : Integrable (fun x => ∫ (y : Space), ((fun x => (V (x i) - Vn nuc (x i)) * ψ x ^ 2 / sdN x ^ 2) ∘ fun p => update p.1 i p.2) (x, y) ∂nu) (nuN N)
    simp only [comp_def] at I' J'
    --> I' : Integrable (fun x => τ / 2 * ∫ (y : Space), T i (update x i y) / sdN (update x i y) ^ 2 ∂nu) (nuN N)
    --> J' : Integrable (fun x => ∫ (y : Space), (V (update x i y i) - Vn nuc (update x i y i)) * ψ (update x i y) ^ 2 / sdN (update x i y) ^ 2 ∂nu) (nuN N)
    rw [←nuN_i,←nuN_i,slice i I,slice i J,←integral_const_mul,←integral_add I' J']
    --> ⊢ … ≤ ∫ (a : Cfg N), τ / 2 * ∫ (y : Space), T i (update a i y) / sdN (update a i y) ^ 2 ∂nu + ∫ (y : Space), (V (update a i y i) - Vn nuc (update a i y i)) * ψ (update a i y) ^ 2 / sdN (update a i y) ^ 2 ∂nu ∂nuN N
    simp only [ip_ap,←map_sum]
    --> ⊢ II (∑ x ∈ A, star ((AA Φ i) (η x)) * (AA Φ i) (e x)) ≤ …
    refine integral_mono (bcf _).re.int (I'.add J') fun x=>?_
    --> x : Cfg N
    --> ⊢ (… x).re ≤ τ / 2 * ∫ (y : Space), T i (update x i y) / sdN (update x i y) ^ 2 ∂nu + ∫ (y : Space), (V (update x i y i) - Vn nuc (update x i y i)) * ψ (update x i y) ^ 2 / sdN (update x i y) ^ 2 ∂nu
    obtain ⟨k,kp,hk⟩ : ∃ k>0, ∀ y, sdN (update x i y)=k*om y^3 := ⟨√c0*∏ j∈Finset.univ.erase i, sd (x j),mul_pos (Real.sqrt_pos.2 c0_pos) (Finset.prod_pos fun _ _=>sd_pos _),fun y=>by
      --> y : Space  ⊢ sdN (update x i y) = (√c0 * ∏ j ∈ Finset.univ.erase i, sd (x j)) * om y ^ 3
      rw [sdN,←Finset.mul_prod_erase _ _ (Finset.mem_univ i),update_self,sd,mul_right_comm]; congr 2; /-> ⊢ ∏ x_1 ∈ Finset.univ.erase i, sd (update x i y x_1) = ∏ j ∈ Finset.univ.erase i, sd (x j) -/ exact Finset.prod_congr rfl (by simp +contextual)⟩
    have cs : HasCompactSupport fun y=>ψ (update x i y) := s.2.comp_isClosedEmbedding (isClosedEmbedding_update x i)
    have e1 y : om y*(ψ (update x i y)/k/om y)=ψ (update x i y)/k := by have := om_pos y; /-> this : 0 < om y -/ field_simp
    have e2 y : ψ (update x i y)/k/om y/ww y=ψ (update x i y)/sdN (update x i y) := by rw [hk,←om_sq]; /-> ⊢ ψ (update x i y) / k / om y / om y ^ 2 = ψ (update x i y) / (k * om y ^ 3) -/ ring
    have := h1 (fun y=>ψ (update x i y)/k/om y) (by
      --> ⊢ Dv fun y => ψ (update x i y) / k / om y
      simp only [Dv,e1]; exact .cs ((s.1.comp (contDiff_update _ x i)).div_const k) (cs.mono fun x=>by simp +contextual)) (cs.mono fun x=>by simp +contextual)
    --> this : ∑ a ∈ A, ((starRingEnd ℂ) (ell (fun y => ψ (update x i y) / k / om y / ww y) (η a)) * ell (fun y => ψ (update x i y) / k / om y / ww y) (e a)).re ≤ (τ / 2 * QQ fun y => ψ (update x i y) / k / om y) + ∫ (y : Space), (V y - Vn nuc y) * (ψ (update x i y) / k / om y / ww y) ^ 2 ∂nu
    have d l : PD l (fun y=>ψ (update x i y)/k) fun y=>fderiv ℝ ψ (update x i y) (Pi.single i (ee l))/k := fun y=>by
      --> l : Fin 3;  y : Space
      --> ⊢ HasDerivAt (fun t => (fun y => ψ (update x i y) / k) (y + t • ee l)) ((fun y => (fderiv ℝ ψ (update x i y)) (Pi.single i (ee l)) / k) y) 0
      have e (t:ℝ) : update x i (y+t•ee l)=update x i y+t•(Pi.single i (ee l):Cfg N) := by funext j; /-> j : Fin N  ⊢ update x i (y + t • ee l) j = (update x i y + t • Pi.single i (ee l)) j -/ by_cases h : j=i <;> simp [h]
      simp only [e]; /-> ⊢ HasDerivAt (fun t => ψ (update x i y + t • Pi.single i (ee l)) / k) (… / k) 0 -/ exact HasDerivAt.div_const ((s.1.differentiable (by simp) _).hasFDerivAt.hasLineDerivAt _) k
    simp only [QQ,Kf,e1,e2,(d _).dd] at this
    --> this : ∑ x_1 ∈ A, ((starRingEnd ℂ) (ell (fun y => ψ (update x i y) / sdN (update x i y)) (η x_1)) * ell (fun y => ψ (update x i y) / sdN (update x i y)) (e x_1)).re ≤ τ / 2 * (c0 * ∫ (x_1 : Space), ∑ x_2, ((fderiv ℝ ψ (update x i x_1)) (Pi.single i (ee x_2)) / k) ^ 2) + ∫ (y : Space), (V y - Vn nuc y) * (ψ (update x i y) / sdN (update x i y)) ^ 2 ∂nu
    refine le_trans (le_of_eq ?_) (this.trans_eq ?_)
    --> ⊢ … = ∑ x_1 ∈ A, ((starRingEnd ℂ) (ell (fun y => ψ (update x i y) / sdN (update x i y)) (η x_1)) * ell (fun y => ψ (update x i y) / sdN (update x i y)) (e x_1)).re
    · simp [AA_ap,EE_ap,ell,Φ]
    --> ⊢ τ / 2 * (c0 * ∫ (x_1 : Space), ∑ x_2, ((fderiv ℝ ψ (update x i x_1)) (Pi.single i (ee x_2)) / k) ^ 2) + ∫ (y : Space), (V y - Vn nuc y) * (ψ (update x i y) / sdN (update x i y)) ^ 2 ∂nu = …
    simp only [update_self,div_pow,mul_div_assoc]; congr 2
    --> ⊢ c0 * ∫ (x_1 : Space), ∑ x_2, … ^ 2 / k ^ 2 = …
    rw [nu_i]; congr 2; ext y; have := om_pos y; simp only [hk,T,←Finset.sum_div,←om_sq]; /-> y : Space;  this : 0 < om y  ⊢ (∑ i_1, (fderiv ℝ ψ (update x i y)) (Pi.single i (ee i_1)) ^ 2) / k ^ 2 = (om y ^ 2) ^ 3 * ((∑ k, (fderiv ℝ ψ (update x i y)) (Pi.single i (ee k)) ^ 2) / (k * om y ^ 3) ^ 2) -/ field_simp
  have o := Finset.sum_le_sum (s:=.univ) fun i _=>o i
  --> o : ∑ i, … ≤ ∑ i, ((τ / 2 * ∫ (x : Cfg N), T i x) + …)
  rw [Finset.sum_comm,Finset.sum_add_distrib,←Finset.mul_sum,←integral_finset_sum _ fun i _=>TI i,←integral_finset_sum _ fun i _=>VI i] at o
  --> o : ∑ y ∈ A, ∑ x, (ip ((AA Φ x) (η y))) ((AA Φ x) (e y)) ≤ (τ / 2 * ∫ (a : Cfg N), ∑ i, T i a) + ∫ (a : Cfg N), ∑ i, (V (a i) - Vn nuc (a i)) * ψ a ^ 2
  simp only [←Ga_ap] at o
  --> o : ∑ x ∈ A, ((Ga Φ) (η x)) (e x) ≤ …
  have t : ∫ x, kin ψ x=(∫ x, ∑ i, T i x)/2 := by rw [←integral_div]; /-> ⊢ ∫ (x : Fin N → Space), kin ψ x = ∫ (a : Cfg N), (∑ i, T i a) / 2 -/ simp [kinetic,T,Finset.sum_div]
  have n : ip Φ Φ=∫ x, ψ x^2 := by rw [ip_i,←nuN_i]; /-> ⊢ ∫ (x : Cfg N), (Φ x).re * (Φ x).re + (Φ x).im * (Φ x).im ∂nuN N = ∫ (x : Cfg N), ψ x ^ 2 / sdN x ^ 2 ∂nuN N -/ simp [Φ,←sq,div_pow]
  simp only [n,Φ,BC.b_ap,Complex.normSq_ofReal,←sq,div_pow,←mul_div_assoc,nuN_i] at a
  --> a : 0 ≤ (∑ x ∈ A, ((Ga ⋯.b) (η x)) (e x) + ∫ (x : Cfg N), K x * ψ x ^ 2) + C * ∫ (x : Cfg N), ψ x ^ 2
  have I1 := s.I hK.int; have I2 := integrable_finset_sum .univ fun i _=>VI i; have I3 := s.I (integrable_const (C+E)); have I4 := s.I (cou_I nuc)
  --> I1 : Integrable (fun x => K x * ψ x ^ 2) volume
  --> I2 : Integrable (fun a => ∑ i, (V (a i) - Vn nuc (a i)) * ψ a ^ 2) volume
  --> I3 : Integrable (fun x => (C + E) * ψ x ^ 2) volume
  --> I4 : Integrable (fun x => coulomb nuc x * ψ x ^ 2) volume
  have l : ∫ x, K x*ψ x^2+∑ i, (V (x i)-Vn nuc (x i))*ψ x^2+(C+E)*ψ x^2≤∫ x, coulomb nuc x*ψ x^2 := by
    rw [←nuN_i,←nuN_i]; refine integral_mono_ae ((nuN_I _).2 ((I1.fun_add I2).fun_add I3)) ((nuN_I _).2 I4) ?_
    --> ⊢ (fun x => (… + (C + E) * ψ x ^ 2) / sdN x ^ 2) ≤ᵐ[nuN N] fun x => coulomb nuc x * ψ x ^ 2 / sdN x ^ 2
    filter_upwards [ae_dist] with x h
    --> x : Cfg N;  h : ∀ (i j : Fin N), i ≠ j → x i ≠ x j  ⊢ … ≤ coulomb nuc x * ψ x ^ 2 / sdN x ^ 2
    simp only [←Finset.sum_mul,←add_mul,cou_e,Finset.sum_sub_distrib]; gcongr ?_*_/_; /-> ⊢ K x + (∑ x_1, V (x x_1) - ∑ x_1, Vn nuc (x x_1)) + (C + E) ≤ Vee x - ∑ x_1, Vn nuc (x x_1) -/ linarith [h3 x h]
  rw [integral_add (I1.fun_add I2) I3,integral_add I1 I2,integral_const_mul] at l
  --> l : ((∫ (a : Cfg N), K a * ψ a ^ 2) + ∫ (a : Cfg N), ∑ i, (V (a i) - Vn nuc (a i)) * ψ a ^ 2) + (C + E) * ∫ (a : Cfg N), ψ a ^ 2 ≤ …
  rw [t]; simp only [Φ] at o; /-> o : ∑ x ∈ A, ((Ga ⋯.b) (η x)) (e x) ≤ …  ⊢ E * ∫ (x : Cfg N), ψ x ^ 2 ≤ τ * ((∫ (x : Cfg N), ∑ i, T i x) / 2) + … -/ linarith
end
end

section
open MeasureTheory Filter Topology Function
set_option maxHeartbeats 1000000
noncomputable section
def HI {α : Type} [MeasureSpace α] (f : α→ℝ) (v : ℝ) : Prop := Integrable f ∧ ∫ x, f x=v
section
variable {α β : Type} [MeasureSpace α] [MeasureSpace β] {f g : α→ℝ} {u v : ℝ}
lemma HI.eq (h : HI f u) (a : ∀ x, g x=f x) (b : v=u) : HI g v := by rwa [funext a,b]
lemma HI.add (h : HI f u) (k : HI g v) : HI (fun x=>f x+g x) (u+v) := ⟨h.1.add k.1,by rw [integral_add h.1 k.1,h.2,k.2]⟩
lemma HI.sub (h : HI f u) (k : HI g v) : HI (fun x=>f x-g x) (u-v) := ⟨h.1.sub k.1,by rw [integral_sub h.1 k.1,h.2,k.2]⟩
lemma HI.mul (h : HI f u) (c : ℝ) : HI (fun x=>c*f x) (c*u) := ⟨h.1.const_mul c,by rw [integral_const_mul,h.2]⟩
lemma HI.sum {ι : Type} (s : Finset ι) {f : ι→α→ℝ} {u : ι→ℝ} (h : ∀ i∈s, HI (f i) (u i)) : HI (fun x=>∑ i∈s, f i x) (∑ i∈s, u i) := …  -- left out, as it's much like another proof
lemma HI.pi [SigmaFinite (volume:Measure α)] {n} {f : Fin n→α→ℝ} {u : Fin n→ℝ} (h : ∀ i, HI (f i) (u i)) : HI (fun x:Fin n→α=>∏ i, f i (x i)) (∏ i, u i) :=
  ⟨Integrable.fintype_prod fun i=>(h i).1,by rw [integral_fintype_prod_volume_eq_prod]; simp only [(h _).2]⟩
lemma HI.prod [SFinite (volume:Measure α)] [SFinite (volume:Measure β)] {g : β→ℝ} (h : HI f u) (k : HI g v) : HI (fun p:α×β=>f p.1*g p.2) (u*v) := ⟨h.1.mul_prod k.1,by rw [Measure.volume_eq_prod,integral_prod_mul,h.2,k.2]⟩
lemma HI.comp (h : HI f u) {e : β→α} (m : MeasurePreserving e) : HI (fun x=>f (e x)) u := ⟨m.integrable_comp_of_integrable h.1,by rw [←integral_map m.aemeasurable (by rw [m.map_eq]; exact h.1.1),m.map_eq,h.2]⟩
lemma HI.bil {ι : Type} (s : Finset ι) (c d : ι→ℝ) (W : α→ℝ) (f g : ι→α→ℝ) {M : ι→ι→ℝ} (h : ∀ a∈s, ∀ b∈s, HI (fun x=>W x*(f a x*g b x)) (M a b)) : HI (fun x=>W x*((∑ a∈s, c a*f a x)*∑ b∈s, d b*g b x)) (∑ a∈s, ∑ b∈s, c a*d b*M a b) :=
  (HI.sum s fun a u=>.sum s fun b v=>(h a u b v).mul (c a*d b)).eq (fun x=>by rw [Finset.sum_mul_sum]; simp only [Finset.mul_sum]; congr! 2; ring) rfl
end
section
open Real Numerics
def gau (p : ℝ) (P x : Space) : ℝ := exp (-p*‖x-P‖^2)
def mid (a b : ℝ) (A B : Space) : Space := (a+b)⁻¹•(a•A+b•B)
lemma gau_m {a b : ℝ} (h : 0<a+b) (A B x) : gau a A x*gau b B x=gau (a*b/(a+b)) B A*gau (a+b) (mid a b A B) x := by
  simp only [gau,←exp_add,nsq]; congr 1; simp [mid]; field_simp; ring
lemma gau_i {p} (h : 0<p) (P) : HI (gau p P) (√(π/p)^3) ∧ ∀ k, ∀ a b, HI (fun x=>(x k-a)*(x k-b)*gau p P x) (((P k-a)*(P k-b)+1/(2*p))*√(π/p)^3) := by
  have I (n:ℕ) : Integrable fun t:ℝ=>t^n*exp (-p*t^2) := by simpa using integrable_rpow_mul_exp_neg_mul_sq h (s:=n) (by linarith [(n.cast_nonneg:(0:ℝ)≤n)])
  have a0 : HI (fun t:ℝ=>exp (-p*t^2)) √(π/p) := ⟨integrable_exp_neg_mul_sq h,integral_gaussian p⟩
  have a2 (c:ℝ) : HI (fun t:ℝ=>(1-2*p*t*(t+c))*exp (-p*t^2)) 0 := by
    have J : Integrable fun t:ℝ=>(1-2*p*t*(t+c))*exp (-p*t^2) := (((I 0).sub ((I 1).const_mul (2*p*c))).sub ((I 2).const_mul (2*p))).congr (.of_forall fun t=>by simp; /-> t : ℝ  ⊢ rexp (-(p * t ^ 2)) - 2 * p * c * (t * rexp (-(p * t ^ 2))) - 2 * p * (t ^ 2 * rexp (-(p * t ^ 2))) = (1 - 2 * p * t * (t + c)) * rexp (-(p * t ^ 2)) -/ ring)
    exact ⟨J,integral_eq_zero_of_hasDerivAt_of_integrable (fun t=>(((hasDerivAt_id' t).add_const c).fun_mul ((hasDerivAt_pow 2 t).const_mul (-p)).exp).congr_deriv (by simp; ring)) J (((I 1).add ((I 0).const_mul c)).congr (.of_forall fun t=>by simp; /-> t : ℝ  ⊢ t * rexp (-(p * t ^ 2)) + c * rexp (-(p * t ^ 2)) = (t + c) * rexp (-(p * t ^ 2)) -/ ring))⟩
  have m := (PiLp.volume_preserving_ofLp (Fin 3)).comp (measurePreserving_sub_right volume P)
  --> m : MeasurePreserving (WithLp.ofLp ∘ fun x => x - P) volume volume
  have e x : gau p P x=∏ k, exp (-p*(x k-P k)^2) := by rw [gau,nsq]; simp only [Fin.prod_univ_three,mul_add,exp_add]; /-> ⊢ rexp (-p * (x - P).ofLp 0 ^ 2) * rexp (-p * (x - P).ofLp 1 ^ 2) * rexp (-p * (x - P).ofLp 2 ^ 2) = rexp (-p * (x.ofLp 0 - P.ofLp 0) ^ 2) * rexp (-p * (x.ofLp 1 - P.ofLp 1) ^ 2) * rexp (-p * (x.ofLp 2 - P.ofLp 2) ^ 2) -/ rfl
  have z := ((HI.pi fun _:Fin 3=>a0).comp m).eq (g:=gau p P) (v:=√(π/p)^3) e (by simp)
  --> z : HI (gau p P) (√(π / p) ^ 3)
  refine ⟨z,fun k a b=>?_⟩
  --> k : Fin 3;  a b : ℝ
  have := (HI.pi (f:=fun i (t:ℝ)=>(if i=k then 1-2*p*t*(t+(2*P k-a-b)) else 1)*exp (-p*t^2)) (u:=fun i=>if i=k then 0 else √(π/p)) fun i=>by split_ifs; exact a2 _; simpa using a0).comp m
  --> this : HI (fun x => ∏ i, (if i = k then 1 - 2 * p * (WithLp.ofLp ∘ fun x => x - P) x i * ((WithLp.ofLp ∘ fun x => x - P) x i + (2 * P.ofLp k - a - b)) else 1) * rexp (-p * (WithLp.ofLp ∘ fun x => x - P) x i ^ 2)) (∏ i, if i = k then 0 else √(π / p))
  rw [Finset.prod_eq_zero (Finset.mem_univ k) (by simp)] at this
  --> this : HI (fun x => ∏ i, (if i = k then 1 - 2 * p * (WithLp.ofLp ∘ fun x => x - P) x i * ((WithLp.ofLp ∘ fun x => x - P) x i + (2 * P.ofLp k - a - b)) else 1) * rexp (-p * (WithLp.ofLp ∘ fun x => x - P) x i ^ 2)) 0
  refine ((z.mul ((P k-a)*(P k-b)+1/(2*p))).sub (this.mul (1/(2*p)))).eq (fun x=>?_) (by ring)
  --> x : Space
  --> ⊢ … = … * gau p P x - 1 / (2 * p) * ∏ i, (if i = k then 1 - 2 * p * (WithLp.ofLp ∘ fun x => x - P) x i * ((WithLp.ofLp ∘ fun x => x - P) x i + (2 * P.ofLp k - a - b)) else 1) * rexp (-p * (WithLp.ofLp ∘ fun x => x - P) x i ^ 2)
  simp only [Finset.prod_mul_distrib,Finset.prod_ite_eq',Finset.mem_univ,if_true,comp,PiLp.sub_apply,←e]; field_simp; /-> ⊢ … * 2 * p = gau p P x * ((P.ofLp k - a) * (P.ofLp k - b) * 2 * p + 1 - (1 - 2 * p * (x.ofLp k - P.ofLp k) * (x.ofLp k - P.ofLp k + (P.ofLp k * 2 - a - b)))) -/ ring
lemma gau_2 {a b : ℝ} (h : 0<a+b) (A B) : HI (fun x=>gau a A x*gau b B x) (gau (a*b/(a+b)) B A*√(π/(a+b))^3) := ((gau_i h _).1.mul _).eq (gau_m h A B) rfl
lemma cou_eq (p d) : cou p d=sqp*√p*boys 0 (p*d) := by
  unfold cou; split_ifs with h; swap; /-> h : ¬1e-20 < min p d  ⊢ sqp * √p * boys 0 (p * d) = sqp * √p * boys 0 (p * d) -/ rfl
  --> h : 1e-20 < min p d  ⊢ erf √(p * d) / √d = sqp * √p * boys 0 (p * d)
  obtain ⟨a,b⟩ := lt_min_iff.1 (lt_trans (by norm_num : (0:ℝ)<0.00000000000000000001) h)
  --> a : 0 < p;  b : 0 < d
  have := intervalIntegral.mul_integral_comp_mul_left (a:=0) (b:=1) (f:=fun t=>exp (-t^2)) (c:=√(p*d))
  --> this : √(p * d) * ∫ (x : ℝ) in 0..1, rexp (-(√(p * d) * x) ^ 2) = ∫ (x : ℝ) in √(p * d) * 0..√(p * d) * 1, rexp (-x ^ 2)
  simp only [mul_zero,mul_one,mul_pow,sq_sqrt (mul_pos a b).le] at this
  --> this : √(p * d) * ∫ (x : ℝ) in 0..1, rexp (-(p * d * x ^ 2)) = ∫ (x : ℝ) in 0..√(p * d), rexp (-x ^ 2)
  rw [Numerics.erf,←this,sqrt_mul a.le]; simp only [boys,sqp,mul_zero,pow_zero,one_mul,neg_mul]; generalize (∫ t in (0:ℝ)..1, exp (-(p*d*t^2)))=z; /-> z : ℝ  ⊢ 2 / √π * (√p * √d * z) / √d = 2 / √π * √p * z -/ field_simp
lemma cou_i {α : Type} [MeasureSpace α] [SFinite (volume:Measure α)] (g r : α→ℝ) (mg : Measurable g) (mr : Measurable r) (g0 : ∀ x, 0≤g x) (r0 : ∀ x, 0≤r x) {p : ℝ} (hp : 0<p) (c d : ℝ)
    (h : ∀ s, 0≤ s → HI (fun x=>g x*exp (-s*r x^2)) (c*(√(p/(p+s))^3*exp (-(p*s/(p+s))*d)))) : HI (fun x=>g x/r x) (c*cou p d) := by
  have C : Continuous fun u:ℝ=>exp (-(p*d)*u^2) := by fun_prop
  have D (t:ℝ) (_ : t∈Set.Ici 0) : HasDerivAt (fun t=>√p*∫ u in 0..t/√(p+t^2), exp (-(p*d)*u^2)) (√(p/(p+t^2))^3*exp (-(p*t^2/(p+t^2))*d)) t := by
    have q : 0<p+t^2 := by positivity
    refine (((C.integral_hasStrictDerivAt 0 _).hasDerivAt.comp t ((hasDerivAt_id' t).fun_div (((hasDerivAt_pow 2 t).const_add p).sqrt q.ne') (sqrt_pos.2 q).ne')).const_mul √p).congr_deriv ?_
    --> ⊢ √p * (rexp (-(p * d) * (t / √(p + t ^ 2)) ^ 2) * ((1 * √(p + t ^ 2) - t * (↑2 * t ^ (2 - 1) / (2 * √(p + t ^ 2)))) / √(p + t ^ 2) ^ 2)) = √(p / (p + t ^ 2)) ^ 3 * …
    rw [show -(p*d)*(t/√(p+t^2))^2= -(p*t^2/(p+t^2))*d by rw [div_pow,sq_sqrt q.le]; ring,sqrt_div hp.le]
    --> ⊢ √p * (… * ((1 * √(p + t ^ 2) - t * (↑2 * t ^ (2 - 1) / (2 * √(p + t ^ 2)))) / √(p + t ^ 2) ^ 2)) = (√p / √(p + t ^ 2)) ^ 3 * rexp (-(p * t ^ 2 / (p + t ^ 2)) * d)
    norm_num; field_simp; rw [sq_sqrt q.le,sq_sqrt hp.le]; /-> ⊢ p + t ^ 2 - t ^ 2 = p -/ ring
  have L : Tendsto (fun t=>t/√(p+t^2)) atTop (𝓝 1) := by
    have := ((((tendsto_pow_atTop two_ne_zero).const_div_atTop p).add_const 1).sqrt).inv₀ (by simp)
    --> this : Tendsto (fun x => (√(p / x ^ 2 + 1))⁻¹) atTop (𝓝 (√(0 + 1))⁻¹)
    rw [zero_add,sqrt_one,inv_one] at this; refine this.congr' ?_
    --> this : Tendsto (fun x => (√(p / x ^ 2 + 1))⁻¹) atTop (𝓝 1)
    --> ⊢ (fun x => (√(p / x ^ 2 + 1))⁻¹) =ᶠ[atTop] fun t => t / √(p + t ^ 2)
    filter_upwards [eventually_gt_atTop 0] with t k
    --> t : ℝ;  k : 0 < t  ⊢ (√(p / t ^ 2 + 1))⁻¹ = t / √(p + t ^ 2)
    rw [div_add_one (by positivity),sqrt_div' _ (sq_nonneg t),sqrt_sq k.le,inv_div]
  have L := ((C.integral_hasStrictDerivAt 0 1).hasDerivAt.continuousAt.tendsto.comp L).const_mul √p
  --> L : Tendsto (fun x => √p * ((fun u => ∫ (x : ℝ) in 0..u, rexp (-(p * d) * x ^ 2)) ∘ fun t => t / √(p + t ^ 2)) x) atTop (𝓝 (√p * ∫ (x : ℝ) in 0..1, rexp (-(p * d) * x ^ 2)))
  have I : Integrable (uncurry fun (t:ℝ) x=>g x*exp (-t^2*r x^2)) ((volume.restrict (.Ioi 0)).prod volume) := by
    refine (integrable_prod_iff (Measurable.aestronglyMeasurable (by unfold uncurry; fun_prop))).2 ⟨.of_forall fun t=>(h _ (sq_nonneg t)).1,?_⟩
    --> ⊢ Integrable (fun x => ∫ (y : α), ‖uncurry (fun t x => g x * rexp (-t ^ 2 * r x ^ 2)) (x, y)‖) (volume.restrict (Set.Ioi 0))
    simp only [uncurry,norm_of_nonneg (mul_nonneg (g0 _) (exp_pos _).le),(h _ (sq_nonneg _)).2]
    --> ⊢ Integrable (fun x => c * (√(p / (p + x ^ 2)) ^ 3 * rexp (-(p * x ^ 2 / (p + x ^ 2)) * d))) (volume.restrict (Set.Ioi 0))
    exact (integrableOn_Ioi_deriv_of_nonneg' D (fun _ _=>by positivity) L).const_mul c
  have : HI _ _ := ⟨I.integral_prod_right,(integral_integral_swap I).symm⟩
  --> this : HI (fun y => ∫ (x : ℝ) in Set.Ioi 0, uncurry (fun t x => g x * rexp (-t ^ 2 * r x ^ 2)) (x, y)) (∫ (x : ℝ) in Set.Ioi 0, ∫ (y : α), g y * rexp (-x ^ 2 * r y ^ 2))
  refine (this.mul sqp).eq (fun x=>?_) ?_
  --> x : α
  --> ⊢ g x / r x = sqp * ∫ (x_1 : ℝ) in Set.Ioi 0, uncurry (fun t x => g x * rexp (-t ^ 2 * r x ^ 2)) (x_1, x)
  · simp only [uncurry,integral_const_mul,show ∀ t:ℝ, -t^2*r x^2= -r x^2*t^2 from fun t=>by ring,integral_gaussian_Ioi]
    --> ⊢ g x / r x = sqp * (g x * (√(π / r x ^ 2) / 2))
    rw [sqrt_div pi_pos.le,sqrt_sq (r0 x),sqp]; /-> ⊢ g x / r x = 2 / √π * (g x * (√π / r x / 2)) -/ field_simp
  --> ⊢ c * cou p d = sqp * ∫ (x : ℝ) in Set.Ioi 0, ∫ (y : α), g y * rexp (-x ^ 2 * r y ^ 2)
  · simp only [(h _ (sq_nonneg _)).2,integral_const_mul]; rw [integral_Ioi_of_hasDerivAt_of_nonneg' D (fun _ _=>by positivity) L]; simp [cou_eq,boys]; /-> ⊢ c * (sqp * √p * ∫ (t : ℝ) in 0..1, rexp (-(p * d * t ^ 2))) = sqp * (c * (√p * ∫ (t : ℝ) in 0..1, rexp (-(p * d * t ^ 2)))) -/ ring
lemma gau_v {p} (h : 0<p) (P C) : HI (fun x=>gau p P x/‖x-C‖) (√(π/p)^3*cou p (‖P-C‖^2)) :=
  cou_i (gau p P) (fun x=>‖x-C‖) (by unfold gau; fun_prop) (by fun_prop) (fun _=>(exp_pos _).le) (fun _=>norm_nonneg _) h _ _ fun s k=>(gau_2 (a:=p) (b:=s) (by linarith) P C).eq (fun _=>rfl) (by
    --> ⊢ √(π / p) ^ 3 * (√(p / (p + s)) ^ 3 * rexp (-(p * s / (p + s)) * ‖P - C‖ ^ 2)) = gau (p * s / (p + s)) C P * √(π / (p + s)) ^ 3
    rw [←mul_assoc,←mul_pow,←sqrt_mul (by positivity),div_mul_div_cancel₀ h.ne',mul_comm]; /-> ⊢ rexp (-(p * s / (p + s)) * ‖P - C‖ ^ 2) * √(π / (p + s)) ^ 3 = gau (p * s / (p + s)) C P * √(π / (p + s)) ^ 3 -/ rfl)
lemma gau_w {p q} (h : 0<p) (k : 0<q) (P Q) : HI (fun x:Space×Space=>gau p P x.1*gau q Q x.2/‖x.1-x.2‖) (√(π/p)^3*√(π/q)^3*cou (p*q/(p+q)) (‖P-Q‖^2)) := by
  refine cou_i _ _ (by unfold gau; fun_prop) (by fun_prop) (fun _=>by unfold gau; positivity) (fun _=>norm_nonneg _) (by positivity) _ _ fun s l=>?_
  --> s : ℝ;  l : 0 ≤ s
  --> ⊢ HI (fun x => gau p P x.1 * gau q Q x.2 * rexp (-s * ‖x.1 - x.2‖ ^ 2)) (√(π / p) ^ 3 * √(π / q) ^ 3 * (√(p * q / (p + q) / (p * q / (p + q) + s)) ^ 3 * rexp (-(p * q / (p + q) * s / (p * q / (p + q) + s)) * ‖P - Q‖ ^ 2)))
  have I : Integrable fun x:Space×Space=>gau p P x.1*gau q Q x.2*exp (-s*‖x.1-x.2‖^2) := BC.imul ((gau_i h P).1.prod (gau_i k Q).1).1 ⟨by fun_prop,1,fun x=>by simp; /-> x : Space × Space  ⊢ 0 ≤ s * ‖x.1 - x.2‖ ^ 2 -/ positivity⟩
  have e a (x y) : gau a x y=gau a y x := by rw [gau,gau,norm_sub_rev]
  refine ⟨I,(integral_prod _ I).trans ?_⟩
  --> ⊢ ∫ (x : Space) (y : Space), gau p P (x, y).1 * gau q Q (x, y).2 * rexp (-s * ‖(x, y).1 - (x, y).2‖ ^ 2) = √(π / p) ^ 3 * √(π / q) ^ 3 * …
  have f x : ∫ y, gau p P x*gau q Q y*exp (-s*‖x-y‖^2)=√(π/(q+s))^3*(gau p P x*gau (q*s/(q+s)) Q x) := by
    refine (((gau_2 (a:=q) (b:=s) (by linarith) Q x).mul (gau p P x)).eq (fun y=>?_) ?_).2
    --> y : Space  ⊢ gau p P x * gau q Q y * rexp (-s * ‖x - y‖ ^ 2) = gau p P x * (gau q Q y * gau s x y)
    rw [e s,mul_assoc]; rfl; rw [e _ x]; /-> ⊢ … = gau p P x * (gau (q * s / (q + s)) Q x * √(π / (q + s)) ^ 3) -/ ring
  simp only [f]; rw [integral_const_mul,(gau_2 (by positivity) _ _).2,mul_comm (gau _ _ _),gau]
  --> ⊢ √(π / (q + s)) ^ 3 * (√(π / (p + q * s / (q + s))) ^ 3 * rexp (-(p * (q * s / (q + s)) / (p + q * s / (q + s))) * ‖P - Q‖ ^ 2)) = …
  simp only [←mul_assoc,←mul_pow]; congr 2
  --> ⊢ √(π / (q + s)) * √(π / (p + q * s / (q + s))) = √(π / p) * √(π / q) * …
  · rw [←sqrt_mul (by positivity),←sqrt_mul (by positivity),←sqrt_mul (by positivity)]; congr 1; field_simp; /-> ⊢ q * p + s * (p + q) = (q + s) * p + q * s -/ ring
  --> ⊢ … * ‖P - Q‖ ^ 2 = … * ‖P - Q‖ ^ 2
  · congr 2; field_simp; /-> ⊢ s * (p * q + s * (p + q)) = s * (p * (q + s) + q * s) -/ ring
lemma gau_d (k p P) : PD k (gau p P) fun x=> -2*p*(x k-P k)*gau p P x := fun x=>((PD.ns P x).const_mul (-p)).exp.congr_deriv (by simp [gau]; /-> ⊢ rexp (-(p * ‖x - P‖ ^ 2)) * (p * (2 * (x.ofLp k - P.ofLp k))) = 2 * p * (x.ofLp k - P.ofLp k) * rexp (-(p * ‖x - P‖ ^ 2)) -/ ring)
end
variable {N : ℕ}
lemma Bd.ext {up nuc E} (h : Bd N up 1 nuc E) {ψ : Cfg N→ℝ} (s : ContDiff ℝ (⊤:ℕ∞) ψ) (p : Pauli up ψ) {n v} {T : Fin N→Fin 3→ℝ} (a : HI (fun x=>ψ x^2) n) (b : HI (fun x=>coulomb nuc x*ψ x^2) v) (c : ∀ i k, HI (fun x=>fderiv ℝ ψ x (Pi.single i (ee k))^2) (T i k)) [IsProbabilityMeasure nu] : E*n≤∑ i, ∑ k, T i k/2+v := by
  let B : ContDiffBump (0:Space) := default
  obtain ⟨η,s1,s2,s3,s4⟩ : ∃ η : Cfg N→ℝ, ContDiff ℝ (⊤:ℕ∞) η ∧ HasCompactSupport η ∧ η 0=1 ∧ ∀ x (σ : Equiv.Perm (Fin N)), η (x∘σ)=η x :=
    ⟨fun x=>∏ i, B (x i),contDiff_prod fun i _=>B.contDiff.comp (by fun_prop),.intro (isCompact_univ_pi fun _=>B.hasCompactSupport) fun x h=>by
      --> x : Cfg N;  h : x ∉ Set.univ.pi fun x => tsupport ↑B  ⊢ ∏ i, ↑B (x i) = 0
      simp at h; obtain ⟨i,h⟩:=h; exact Finset.prod_eq_zero (Finset.mem_univ i) (image_eq_zero_of_notMem_tsupport h),by simp [B.one_of_mem_closedBall (Metric.mem_closedBall_self B.rIn_pos.le)],fun x σ=>σ.prod_comp (Finset.univ) (fun i=>B (x i)) (by simp)⟩
  obtain ⟨c1,C,b1⟩ := BC.cs s1.continuous s2
  --> c1 : Continuous η;  C : ℝ;  b1 : ∀ (x : Cfg N), ‖η x‖ ≤ C
  have c2 := s.continuous
  --> c2 : Continuous ψ
  have L {W : Cfg N→ℝ} {v} (h : HI (fun x=>W x*ψ x^2) v) : Tendsto (fun t:ℝ=>∫ x, W x*(η (t•x)*ψ x)^2) (𝓝 0) (𝓝 v) := by
    simp only [mul_pow,mul_left_comm (W _)]
    --> ⊢ Tendsto (fun t => ∫ (x : Cfg N), η (t • x) ^ 2 * (W x * ψ x ^ 2)) (𝓝 0) (𝓝 v)
    exact (continuous_of_dominated (F:=fun (t:ℝ) x=>η (t•x)^2*(W x*ψ x^2)) (fun t=>(Continuous.aestronglyMeasurable (by fun_prop)).mul h.1.1) (fun t=>.of_forall fun x=>by rw [norm_mul,norm_pow]; gcongr; exact b1 _) (h.1.norm.const_mul (C^2)) (.of_forall fun x=>by fun_prop)).tendsto' _ _ (by simp [s3,h.2])
  have K {e v} (h : HI (fun x=>fderiv ℝ ψ x e^2) v) : Tendsto (fun t:ℝ=>∫ x, fderiv ℝ (fun x=>η (t•x)*ψ x) x e^2) (𝓝 0) (𝓝 v) := by
    have d (t:ℝ) x : fderiv ℝ (fun x=>η (t•x)*ψ x) x e=η (t•x)*fderiv ℝ ψ x e+t*fderiv ℝ η (t•x) e*ψ x := by
      rw [HasFDerivAt.fderiv (f:=fun x=>η (t•x)*ψ x) (((s1.differentiable (by simp) _).hasFDerivAt.comp x ((hasFDerivAt_id x).fun_const_smul t)).fun_mul (s.differentiable (by simp) x).hasFDerivAt)]; simp; /-> ⊢ ψ x * (t * (fderiv ℝ η (t • x)) e) = t * (fderiv ℝ η (t • x)) e * ψ x -/ ring
    have c3 := s1.continuous_fderiv (by simp); have c4 := s.continuous_fderiv (by simp)
    --> c3 : Continuous (fderiv ℝ η);  c4 : Continuous (fderiv ℝ ψ)
    obtain ⟨_,D,b2⟩ := BC.cs (c3.clm_apply continuous_const) (s2.fderiv_apply ℝ e)
    --> left✝ : Continuous fun x => (fderiv ℝ η x) e;  D : ℝ
    --> b2 : ∀ (x : Cfg N), ‖(fun x => (fderiv ℝ η x) e) x‖ ≤ D
    simp only [d,←h.2]
    --> ⊢ Tendsto (fun t => ∫ (x : Cfg N), (η (t • x) * (fderiv ℝ ψ x) e + t * (fderiv ℝ η (t • x)) e * ψ x) ^ 2) (𝓝 0) (𝓝 (∫ (x : Cfg N), (fderiv ℝ ψ x) e ^ 2))
    refine tendsto_integral_filter_of_dominated_convergence (fun x=>2*(C^2*fderiv ℝ ψ x e^2+(1*D)^2*ψ x^2)) (.of_forall fun t=>Continuous.aestronglyMeasurable (by fun_prop)) ?_ (((h.mul _).add (a.mul _)).mul 2).1 (.of_forall fun x=>Continuous.tendsto' (by fun_prop) _ _ (by simp [s3]))
    --> ⊢ ∀ᶠ (n : ℝ) in 𝓝 0, ∀ᵐ (a : Cfg N), ‖(η (n • a) * (fderiv ℝ ψ a) e + n * (fderiv ℝ η (n • a)) e * ψ a) ^ 2‖ ≤ 2 * (C ^ 2 * (fderiv ℝ ψ a) e ^ 2 + (1 * D) ^ 2 * ψ a ^ 2)
    filter_upwards [Metric.closedBall_mem_nhds 0 one_pos] with t ht
    --> t : ℝ;  ht : t ∈ Metric.closedBall 0 1
    --> ⊢ ∀ᵐ (a : Cfg N), ‖(η (t • a) * (fderiv ℝ ψ a) e + t * (fderiv ℝ η (t • a)) e * ψ a) ^ 2‖ ≤ …
    refine .of_forall fun x=>?_
    --> x : Cfg N
    --> ⊢ ‖(η (t • x) * (fderiv ℝ ψ x) e + t * (fderiv ℝ η (t • x)) e * ψ x) ^ 2‖ ≤ 2 * (C ^ 2 * (fderiv ℝ ψ x) e ^ 2 + (1 * D) ^ 2 * ψ x ^ 2)
    rw [Real.norm_of_nonneg (sq_nonneg _)]; refine add_sq_le.trans ?_
    --> ⊢ 2 * ((η (t • x) * (fderiv ℝ ψ x) e) ^ 2 + (t * (fderiv ℝ η (t • x)) e * ψ x) ^ 2) ≤ …
    rw [mul_pow,mul_pow,←sq_abs (η _),←sq_abs (t*_),abs_mul]; gcongr; /-> ⊢ |η (t • x)| ≤ C -/ exacts [b1 _,by simpa using ht,b2 _]
  refine le_of_tendsto_of_tendsto (b:=𝓝[≠] (0:ℝ)) (((L (W:=fun _=>1) (by simpa using a)).const_mul E).mono_left nhdsWithin_le_nhds) (((tendsto_finset_sum _ fun i _=>tendsto_finset_sum _ fun k _=>(K (c i k)).div_const 2).add (L b)).mono_left nhdsWithin_le_nhds) (eventually_nhdsWithin_of_forall fun t ht=>?_)
  --> t : ℝ;  ht : t ∈ {0}ᶜ
  --> ⊢ (fun x => E * ∫ (x_1 : Cfg N), 1 * (η (x • x_1) * ψ x_1) ^ 2) t ≤ (fun x => ∑ c, ∑ c_1, (∫ (x_1 : Cfg N), (fderiv ℝ (fun x_2 => η (x • x_2) * ψ x_2) x_1) (Pi.single c (ee c_1)) ^ 2) / 2 + ∫ (x_1 : Cfg N), coulomb nuc x_1 * (η (x • x_1) * ψ x_1) ^ 2) t
  have S : Sm fun x=>η (t•x)*ψ x := ⟨by fun_prop,(s2.comp_smul ht).mul_right⟩
  have := h _ S fun i j u v x=>by simp only [p i j u v,mul_neg]; rw [←s4 (t•x) (.swap i j)]; /-> b : HI (fun x => coulomb nuc x * ψ x ^ 2) v✝;  i j : Fin N;  u : i ≠ j;  v : ↑i < up ↔ ↑j < up;  x : Fin N → Space  ⊢ -(η (t • x ∘ ⇑(Equiv.swap i j)) * ψ x) = -(η ((t • x) ∘ ⇑(Equiv.swap i j)) * ψ x) -/ rfl
  --> this : E * ∫ (x : Cfg N), (η (t • x) * ψ x) ^ 2 ≤ (1 * ∫ (x : Fin N → Space), kin (fun x => η (t • x) * ψ x) x) + ∫ (x : Fin N → Space), coulomb nuc x * (η (t • x) * ψ x) ^ 2
  simp only [kin,kinetic,one_mul,mul_one] at this ⊢
  --> this : … ≤ (∫ (x : Fin N → Space), ∑ x_1, ∑ x_2, (fderiv ℝ (fun x => η (t • x) * ψ x) x) (Pi.single x_1 (EuclideanSpace.single x_2 1)) ^ 2 / 2) + …
  --> ⊢ E * ∫ (x : Cfg N), (η (t • x) * ψ x) ^ 2 ≤ ∑ c, ∑ c_1, (∫ (x : Cfg N), (fderiv ℝ (fun x => η (t • x) * ψ x) x) (Pi.single c (ee c_1)) ^ 2) / 2 + ∫ (x : Cfg N), coulomb nuc x * (η (t • x) * ψ x) ^ 2
  rw [(HI.sum _ fun i _=>.sum _ fun k _=>⟨(S.dI _).div_const 2,integral_div _ _⟩).2] at this; /-> this : … ≤ ∑ i, ∑ i_1, (∫ (a : Cfg N), (fderiv ℝ (fun x => η (t • x) * ψ x) a) (Pi.single i (EuclideanSpace.single i_1 1)) ^ 2) / 2 + … -/ exact this
lemma pi1 {f : Fin N→Space→ℝ} {u : Fin N→ℝ} (h : ∀ k, HI (f k) (u k)) (i) {g : Space→ℝ} {v} (k : HI g v) : HI (fun x:Cfg N=>g (x i)*∏ k, if k=i then 1 else f k (x k)) (v*∏ k, if k=i then 1 else u k) := by
  cases N; /-> f : Fin 0 → Space → ℝ;  u : Fin 0 → ℝ;  h : ∀ (k : Fin 0), HI (f k) (u k);  i : Fin 0 -/ exact i.elim0
  --> f : Fin (n✝ + 1) → Space → ℝ;  u : Fin (n✝ + 1) → ℝ;  h : ∀ (k : Fin (n✝ + 1)), HI (f k) (u k)
  --> i : Fin (n✝ + 1)
  exact ((k.prod (.pi fun k=>h (i.succAbove k))).comp (volume_preserving_piFinSuccAbove (fun _=>Space) i)).eq (fun x=>by simp [Fin.prod_univ_succAbove _ i,Fin.removeNth]) (by simp [Fin.prod_univ_succAbove _ i])
lemma pi2 {f : Fin N→Space→ℝ} {u : Fin N→ℝ} (h : ∀ k, HI (f k) (u k)) {i j} (e : j≠i) {v} (k : HI (fun p:Space×Space=>f i p.1*f j p.2/‖p.1-p.2‖) v) : HI (fun x:Cfg N=>1/‖x i-x j‖*∏ k, f k (x k)) (v*∏ k, if k=i∨k=j then 1 else u k) := by
  cases N; /-> f : Fin 0 → Space → ℝ;  u : Fin 0 → ℝ;  h : ∀ (k : Fin 0), HI (f k) (u k);  i j : Fin 0 -/ exact i.elim0
  --> f : Fin (n✝ + 1) → Space → ℝ;  u : Fin (n✝ + 1) → ℝ;  h : ∀ (k : Fin (n✝ + 1)), HI (f k) (u k)
  --> i j : Fin (n✝ + 1)
  rename_i n; obtain ⟨j,rfl⟩ := Fin.exists_succAbove_eq e
  --> n : ℕ;  f : Fin (n + 1) → Space → ℝ;  u : Fin (n + 1) → ℝ;  h : ∀ (k : Fin (n + 1)), HI (f k) (u k)
  --> i : Fin (n + 1);  j : Fin n;  e : i.succAbove j ≠ i
  --> k : HI (fun p => f i p.1 * f (i.succAbove j) p.2 / ‖p.1 - p.2‖) v
  --> ⊢ HI (fun x => 1 / ‖x i - x (i.succAbove j)‖ * ∏ k, f k (x k)) (v * ∏ k, if k = i ∨ k = i.succAbove j then 1 else u k)
  cases n; /-> f : Fin (0 + 1) → Space → ℝ;  u : Fin (0 + 1) → ℝ;  h : ∀ (k : Fin (0 + 1)), HI (f k) (u k);  i : Fin (0 + 1);  j : Fin 0 -/ exact j.elim0
  --> f : Fin (n✝ + 1 + 1) → Space → ℝ;  u : Fin (n✝ + 1 + 1) → ℝ
  --> h : ∀ (k : Fin (n✝ + 1 + 1)), HI (f k) (u k);  i : Fin (n✝ + 1 + 1);  j : Fin (n✝ + 1)
  exact ((k.prod (.pi fun k=>h (i.succAbove (j.succAbove k)))).comp (volume_preserving_prodAssoc.symm.comp (((MeasurePreserving.id volume).prod (volume_preserving_piFinSuccAbove (fun _=>Space) j)).comp (volume_preserving_piFinSuccAbove (fun _=>Space) i)))).eq (fun x=>by simp [Fin.prod_univ_succAbove _ i,Fin.prod_univ_succAbove _ j,Fin.removeNth,MeasurableEquiv.prodAssoc]; ring) (by simp [Fin.prod_univ_succAbove _ i,Fin.prod_univ_succAbove _ j])
lemma half (f : Fin N→Fin N→ℝ) (h : ∀ i j, f i j=f j i) : ∑ i, ∑ j, f i j=2*∑ i, ∑ j∈Finset.Iio i, f i j+∑ i, f i i := …  -- left out, as it's proved elsewhere
lemma tri_sum (n) (f : ℕ→ℕ→ℝ) (h : ∀ i j, f i j=f j i) : (∑ i∈Finset.range n, ∑ j∈Finset.range n, if j< i then 2*f i j else if j=i then f i j else 0)=∑ i∈Finset.range n, ∑ j∈Finset.range n, f i j := by
  apply mul_left_cancel₀ (two_ne_zero' ℝ); rw [two_mul,two_mul]; nth_rw 1 [Finset.sum_comm]
  simp only [←Finset.sum_add_distrib]; congr! 2 with i _ j; rw [h j i]; split_ifs <;> first | omega | ring
lemma sgn_ex (N) : ∃ s : Equiv.Perm (Fin N)→ℝ, (∀ σ, s σ*s σ=1) ∧ ∀ σ {i j}, i≠j → s (σ*Equiv.swap i j)= -s σ :=
  ⟨fun σ=>(σ.sign:ℤ),fun σ=>by rw [←Int.cast_mul,Int.units_coe_mul_self,Int.cast_one],fun σ i j e=>by beta_reduce; /-> ⊢ ↑↑(Equiv.Perm.sign (σ * Equiv.swap i j)) = -↑↑(Equiv.Perm.sign σ) -/ rw [map_mul,Equiv.Perm.sign_swap e,mul_neg_one,Units.val_neg,Int.cast_neg]⟩
open Equiv in
lemma slater [IsProbabilityMeasure nu] {up nuc E} (h : Bd N up 1 nuc E) (φ : Fin N→Space→ℝ) (sm : ∀ i, ContDiff ℝ (⊤:ℕ∞) (φ i)) (d : Fin 3→Fin N→Space→ℝ) (hd : ∀ k i, PD k (φ i) (d k i))
    {S V : Fin N→Fin N→ℝ} {T : Fin 3→Fin N→Fin N→ℝ} {W : Fin N→Fin N→Fin N→Fin N→ℝ} (hS : ∀ i j, HI (fun x=>φ i x*φ j x) (S i j)) (hT : ∀ k i j, HI (fun x=>d k i x*d k j x) (T k i j)) (hV : ∀ i j, HI (fun x=>Vn nuc x*(φ i x*φ j x)) (V i j))
    (hW : ∀ i j k l, HI (fun p:Space×Space=>φ i p.1*φ j p.1*(φ k p.2*φ l p.2)/‖p.1-p.2‖) (W i j k l)) (o : ∀ i j : Fin N, (i.val<up↔j.val<up) → S i j=if i=j then 1 else 0) :
    E≤∑ i, (∑ k, T k i i/2-V i i)+(∑ i, ∑ j, (W i i j j-if i.val<up↔j.val<up then W i j j i else 0))/2 := by
  obtain ⟨G,mG⟩ : ∃ G : Finset (Perm (Fin N)), ∀ σ, σ∈G↔∀ i, (σ i).val<up↔i.val<up := (Set.toFinite {σ : Perm (Fin N) | ∀ i, (σ i).val<up↔i.val<up}).exists_finset
  obtain ⟨s,s2,ss⟩ := sgn_ex N
  --> s : Perm (Fin N) → ℝ;  s2 : ∀ (σ : Perm (Fin N)), s σ * s σ = 1
  --> ss : ∀ (σ : Perm (Fin N)) {i j : Fin N}, i ≠ j → s (σ * Equiv.swap i j) = -s σ
  have sG {σ} (g : σ∈G) i j : σ*Equiv.swap i j∈G↔(i.val<up↔j.val<up) := by
    rw [mG] at g ⊢; simp only [Perm.mul_apply,g]
    --> g : ∀ (i : Fin N), ↑(σ i) < up ↔ ↑i < up
    --> ⊢ (∀ (i_1 : Fin N), ↑((Equiv.swap i j) i_1) < up ↔ ↑i_1 < up) ↔ (↑i < up ↔ ↑j < up)
    exact ⟨fun h=>by simpa using h j,fun h k=>by rw [swap_apply_def]; split_ifs with a b; /-> h : ↑i < up ↔ ↑j < up;  k : Fin N;  a : k = i  ⊢ ↑j < up ↔ ↑k < up -/ exacts [a ▸ h.symm,b ▸ h,Iff.rfl]⟩
  have pr {σ τ} (a : σ∈G) (b : τ∈G) (p : Fin N→Prop) [DecidablePred p] : (∏ k, if p k then 1 else S (σ k) (τ k))=if ∀ k, p k∨σ k=τ k then 1 else 0 := by
    refine Eq.trans (b:=∏ k, if p k∨σ k=τ k then (1:ℝ) else 0) ?_ (by rw [Fintype.prod_boole]; split_ifs <;> rfl); refine Finset.prod_congr rfl fun k _=>?_; rw [o _ _ (((mG _).1 a k).trans ((mG _).1 b k).symm)]; /-> k : Fin N;  x✝ : k ∈ Finset.univ  ⊢ (if p k then 1 else if σ k = τ k then 1 else 0) = if p k ∨ σ k = τ k then 1 else 0 -/ grind
  have two (σ τ : Perm (Fin N)) i j (h : ∀ k, (k=i∨k=j)∨σ k=τ k) : τ=σ∨τ=σ*Equiv.swap i j := by
    have a := h (σ.symm (τ i)); have b := h (σ.symm (τ j)); simp only [apply_symm_apply,τ.injective.eq_iff,symm_apply_eq,eq_comm (b:=σ.symm _)] at a b
    --> a : (τ i = σ i ∨ τ i = σ j) ∨ τ i = σ i;  b : (τ j = σ i ∨ τ j = σ j) ∨ τ j = σ j
    have := @τ.injective _ _ i j
    --> this : τ i = τ j → i = j
    by_cases e : τ i=σ i
    --> e : τ i = σ i
    · left; refine Equiv.ext fun k=>?_; have := h k; /-> k : Fin N;  this : (k = i ∨ k = j) ∨ σ k = τ k  ⊢ τ k = σ k -/ grind
    --> e : ¬τ i = σ i
    · right; refine Equiv.ext fun k=>?_; have := h k; rw [Perm.mul_apply,swap_apply_def]; /-> k : Fin N;  this : (k = i ∨ k = j) ∨ σ k = τ k  ⊢ τ k = σ (if k = i then j else if k = j then i else k) -/ grind
  have S1 i : S i i=1 := by simp [o]
  let R (i : Fin N) (f : Fin N→Space→ℝ) (x : Cfg N) := ∑ σ∈G, s σ*(f (σ i) (x i)*∏ k, if k=i then 1 else φ (σ k) (x k))
  let ψ (x : Cfg N) := ∑ σ∈G, s σ*∏ k, φ (σ k) (x k)
  have Re i x : ψ x=R i φ x := by
    simp only [ψ,R]; congr! 2; cases N; exact i.elim0; simp [Fin.prod_univ_succAbove _ i]
  have one i (U : Space→ℝ) f (M : Fin N→Fin N→ℝ) (h : ∀ a b, HI (fun x=>U x*(f a x*f b x)) (M a b)) : HI (fun x=>U (x i)*R i f x^2) (∑ σ∈G, M (σ i) (σ i)) := by
    simp only [sq]
    --> ⊢ HI (fun x => U (x i) * (R i f x * R i f x)) (∑ σ ∈ G, M (σ i) (σ i))
    refine (HI.bil G s s (fun x:Cfg N=>U (x i)) _ _ fun σ _ τ _=>(pi1 (fun k=>hS (σ k) (τ k)) i (h (σ i) (τ i))).eq (fun x=>?_) rfl).eq (fun _=>rfl) (Finset.sum_congr rfl fun σ a=>?_)
    --> σ : Perm (Fin N);  x✝¹ : σ ∈ G;  τ : Perm (Fin N);  x✝ : τ ∈ G;  x : Cfg N
    --> ⊢ U (x i) * ((f (σ i) (x i) * ∏ k, if k = i then 1 else φ (σ k) (x k)) * (f (τ i) (x i) * ∏ k, if k = i then 1 else φ (τ k) (x k))) = U (x i) * (f (σ i) (x i) * f (τ i) (x i)) * ∏ k, if k = i then 1 else φ (σ k) (x k) * φ (τ k) (x k)
    · rw [mul_mul_mul_comm,←Finset.prod_mul_distrib,←mul_assoc]; congr! 2; /-> a✝ : x✝ ∈ Finset.univ  ⊢ ((if x✝ = i then 1 else φ (σ x✝) (x x✝)) * if x✝ = i then 1 else φ (τ x✝) (x x✝)) = if x✝ = i then 1 else φ (σ x✝) (x x✝) * φ (τ x✝) (x x✝) -/ split_ifs <;> simp
    --> σ : Perm (Fin N);  a : σ ∈ G
    --> ⊢ M (σ i) (σ i) = ∑ b ∈ G, s σ * s b * (M (σ i) (b i) * ∏ k, if k = i then 1 else S (σ k) (b k))
    · rw [Finset.sum_eq_single_of_mem σ a]; /-> ⊢ M (σ i) (σ i) = s σ * s σ * (M (σ i) (σ i) * ∏ k, if k = i then 1 else S (σ k) (σ k)) -/ simp [s2,S1]
      --> ⊢ ∀ b ∈ G, b ≠ σ → s σ * s b * (M (σ i) (b i) * ∏ k, if k = i then 1 else S (σ k) (b k)) = 0
      intro τ b n; rw [pr a b,if_neg]; /-> τ : Perm (Fin N);  b : τ ∈ G;  n : τ ≠ σ  ⊢ s σ * s τ * (M (σ i) (τ i) * 0) = 0 -/ simp
      --> τ : Perm (Fin N);  b : τ ∈ G;  n : τ ≠ σ  ⊢ ¬∀ (k : Fin N), k = i ∨ σ k = τ k
      exact fun h=>n (by simpa [←Perm.one_def] using two σ τ i i (by simpa using h))
  have n : HI (fun x=>ψ x^2) G.card := by
    refine (HI.bil G s s (fun _:Cfg N=>1) _ _ fun σ _ τ _=>(HI.pi fun k=>hS (σ k) (τ k)).eq (fun x=>by rw [one_mul,Finset.prod_mul_distrib]) rfl : HI (fun x=>1*(ψ x*ψ x)) (∑ σ∈G, ∑ τ∈G, s σ*s τ*∏ k, S (σ k) (τ k))).eq (fun x=>by ring) ?_
    --> ⊢ ↑G.card = ∑ a ∈ G, ∑ b ∈ G, s a * s b * ∏ k, S (a k) (b k)
    rw [Finset.cast_card]; refine Finset.sum_congr rfl fun σ a=>?_
    --> σ : Perm (Fin N);  a : σ ∈ G  ⊢ 1 = ∑ b ∈ G, s σ * s b * ∏ k, S (σ k) (b k)
    rw [Finset.sum_eq_single_of_mem σ a]; /-> ⊢ 1 = s σ * s σ * ∏ k, S (σ k) (σ k) -/ simp [s2,S1]
    --> ⊢ ∀ b ∈ G, b ≠ σ → s σ * s b * ∏ k, S (σ k) (b k) = 0
    intro τ b n; have := pr a b fun _=>False; simp only [if_false,false_or,←Equiv.ext_iff,n.symm] at this; /-> τ : Perm (Fin N);  b : τ ∈ G;  n : τ ≠ σ;  this : ∏ x, S (σ x) (τ x) = 0  ⊢ s σ * s τ * ∏ k, S (σ k) (τ k) = 0 -/ simp [this]
  let J (i j : Fin N) := W i i j j-if i.val<up↔j.val<up then W i j j i else 0
  have w i j (e : j≠i) : HI (fun x=>1/‖x i-x j‖*ψ x^2) (∑ σ∈G, J (σ i) (σ j)) := by
    simp only [sq]
    --> ⊢ HI (fun x => 1 / ‖x i - x j‖ * (ψ x * ψ x)) (∑ σ ∈ G, J (σ i) (σ j))
    refine (HI.bil G s s (fun x:Cfg N=>1/‖x i-x j‖) _ _ fun σ _ τ _=>(pi2 (fun k=>hS (σ k) (τ k)) e (hW _ _ _ _)).eq (fun x=>?_) rfl).eq (fun _=>rfl) (Finset.sum_congr rfl fun σ a=>?_)
    --> σ : Perm (Fin N);  x✝¹ : σ ∈ G;  τ : Perm (Fin N);  x✝ : τ ∈ G;  x : Cfg N
    --> ⊢ 1 / ‖x i - x j‖ * ((∏ k, φ (σ k) (x k)) * ∏ k, φ (τ k) (x k)) = 1 / ‖x i - x j‖ * ∏ k, φ (σ k) (x k) * φ (τ k) (x k)
    · rw [Finset.prod_mul_distrib]
    --> σ : Perm (Fin N);  a : σ ∈ G
    --> ⊢ J (σ i) (σ j) = ∑ b ∈ G, s σ * s b * (W (σ i) (b i) (σ j) (b j) * ∏ k, if k = i ∨ k = j then 1 else S (σ k) (b k))
    have ne : σ*Equiv.swap i j≠σ := by simp [e.symm]
    trans ∑ τ∈G, ((if τ=σ then W (σ i) (σ i) (σ j) (σ j) else 0)-if τ=σ*Equiv.swap i j then W (σ i) (σ j) (σ j) (σ i) else 0)
    --> ⊢ J (σ i) (σ j) = ∑ τ ∈ G, ((if τ = σ then W (σ i) (σ i) (σ j) (σ j) else 0) - if τ = σ * Equiv.swap i j then W (σ i) (σ j) (σ j) (σ i) else 0)
    · simp [a,sG a,J,(mG _).1 a]
    --> ⊢ ∑ τ ∈ G, ((if τ = σ then W (σ i) (σ i) (σ j) (σ j) else 0) - if τ = σ * Equiv.swap i j then W (σ i) (σ j) (σ j) (σ i) else 0) = …
    refine Finset.sum_congr rfl fun τ b=>?_
    --> τ : Perm (Fin N);  b : τ ∈ G
    --> ⊢ … = s σ * s τ * (W (σ i) (τ i) (σ j) (τ j) * ∏ k, if k = i ∨ k = j then 1 else S (σ k) (τ k))
    rw [pr a b]
    --> ⊢ … = s σ * s τ * (W (σ i) (τ i) (σ j) (τ j) * if ∀ (k : Fin N), (k = i ∨ k = j) ∨ σ k = τ k then 1 else 0)
    by_cases u : τ=σ; /-> u : τ = σ -/ simp [u,ne.symm,s2]
    --> u : ¬τ = σ
    by_cases v : τ=σ*Equiv.swap i j
    --> v : τ = σ * Equiv.swap i j
    · rw [if_neg u,if_pos v,if_pos,v,ss _ e.symm]; /-> ⊢ 0 - W (σ i) (σ j) (σ j) (σ i) = s σ * -s σ * (W (σ i) ((σ * Equiv.swap i j) i) (σ j) ((σ * Equiv.swap i j) j) * 1) -/ simp [s2]
      --> ⊢ ∀ (k : Fin N), (k = i ∨ k = j) ∨ σ k = τ k
      intro k; rw [v,Perm.mul_apply,swap_apply_def]; /-> k : Fin N  ⊢ (k = i ∨ k = j) ∨ σ k = σ (if k = i then j else if k = j then i else k) -/ grind
    --> v : ¬τ = σ * Equiv.swap i j
    · rw [if_neg u,if_neg v,if_neg fun h=>(two σ τ i j h).elim u v]; /-> ⊢ 0 - 0 = s σ * s τ * (W (σ i) (τ i) (σ j) (τ j) * 0) -/ simp
  have sψ : ContDiff ℝ (⊤:ℕ∞) ψ := ContDiff.sum fun σ _=>contDiff_const.mul (contDiff_prod fun k _=>(sm _).comp (by fun_prop))
  have dψ i k x : fderiv ℝ ψ x (Pi.single i (ee k))=R i (d k) x := by
    refine ((sψ.differentiable (by simp) x).hasFDerivAt.hasLineDerivAt _).unique ?_
    --> ⊢ HasLineDerivAt ℝ ψ (R i (d k) x) x (Pi.single i (ee k))
    refine (HasDerivAt.fun_sum fun σ _=>((hd k (σ i) (x i)).mul_const _).const_mul (s σ)).congr_of_eventuallyEq (.of_forall fun t=>?_)
    --> t : ℝ
    --> ⊢ (fun t => ψ (x + t • Pi.single i (ee k))) t = (fun y => ∑ i_1 ∈ G, s i_1 * (φ (i_1 i) (x i + y • ee k) * ∏ k, if k = i then 1 else φ (i_1 k) (x k))) t
    simp only [Re i,R]; congr! 3; simp; congr! 1; /-> x✝¹ : Perm (Fin N);  a✝¹ : x✝¹ ∈ G;  a✝ : x✝ ∈ Finset.univ  ⊢ (if x✝ = i then 1 else φ (x✝¹ x✝) ((x + t • Pi.single i (ee k)) x✝)) = if x✝ = i then 1 else φ (x✝¹ x✝) (x x✝) -/ split_ifs with h <;> simp [h]
  have := h.ext sψ (fun i j e u x=>by
      --> i j : Fin N;  e : i ≠ j;  u : ↑i < up ↔ ↑j < up;  x : Fin N → Space
      --> ⊢ ψ (x ∘ ⇑(Equiv.swap i j)) = -ψ x
      simp only [ψ,←Finset.sum_neg_distrib]
      --> ⊢ ∑ σ ∈ G, s σ * ∏ k, φ (σ k) ((x ∘ ⇑(Equiv.swap i j)) k) = ∑ x_1 ∈ G, -(s x_1 * ∏ k, φ (x_1 k) (x k))
      refine Finset.sum_nbij' (·*Equiv.swap i j) (·*Equiv.swap i j) (fun σ a=>(sG a _ _).2 u) (fun σ a=>(sG a _ _).2 u) (by simp) (by simp) fun σ _=>?_
      --> σ : Perm (Fin N);  x✝ : σ ∈ G
      --> ⊢ … = -(s (σ * Equiv.swap i j) * ∏ k, φ ((σ * Equiv.swap i j) k) (x k))
      rw [←Equiv.prod_comp (Equiv.swap i j)]; simp [ss _ e]) n
    (((HI.sum .univ fun i _=>.sum (.Iio i) fun j h=>w i j (Finset.mem_Iio.1 h).ne).sub (.sum .univ fun i _=>one i _ _ _ hV)).eq (fun x=>by simp only [cou_e,Vee,sub_mul,Finset.sum_mul,←Re]) rfl)
    fun i k=>(one i (fun _=>1) (d k) (T k) (by simpa using hT k)).eq (fun x=>by rw [dψ,one_mul]) rfl
  --> this : E * ↑G.card ≤ ∑ i, ∑ k, (∑ σ ∈ G, T k (σ i) (σ i)) / 2 + (∑ i, ∑ i_1 < i, ∑ σ ∈ G, J (σ i) (σ i_1) - ∑ i, ∑ σ ∈ G, V (σ i) (σ i))
  have Ws i j k l : W i j k l=W k l i j := (hW i j k l).2.symm.trans (((hW k l i j).comp Measure.measurePreserving_swap).eq (fun p=>by simp [norm_sub_rev p.1,mul_comm]) rfl).2
  refine le_of_mul_le_mul_right (this.trans_eq ?_) (Nat.cast_pos.2 (Finset.card_pos.2 ⟨1,by simp [mG]⟩))
  --> ⊢ ∑ i, ∑ k, (∑ σ ∈ G, T k (σ i) (σ i)) / 2 + (∑ i, ∑ i_1 < i, ∑ σ ∈ G, J (σ i) (σ i_1) - ∑ i, ∑ σ ∈ G, V (σ i) (σ i)) = (∑ i, (∑ k, T k i i / 2 - V i i) + …) * ↑G.card
  rw [mul_comm,←nsmul_eq_mul,←Finset.sum_const]
  --> ⊢ … = ∑ _x ∈ G, …
  simp only [Finset.sum_div G,Finset.sum_comm (t:=G)]; rw [←Finset.sum_sub_distrib,←Finset.sum_add_distrib]
  --> ⊢ ∑ x ∈ G, (∑ x_1, ∑ x_2, T x_2 (x x_1) (x x_1) / 2 + (∑ x_1, ∑ x_2 < x_1, J (x x_1) (x x_2) - ∑ x_1, V (x x_1) (x x_1))) = …
  refine Finset.sum_congr rfl fun σ _=>?_
  --> σ : Perm (Fin N);  x✝ : σ ∈ G
  --> ⊢ ∑ x, ∑ x_1, T x_1 (σ x) (σ x) / 2 + (∑ x, ∑ x_1 < x, J (σ x) (σ x_1) - ∑ x, V (σ x) (σ x)) = ∑ i, (∑ k, T k i i / 2 - V i i) + …
  have := half (fun i j=>J (σ i) (σ j)) fun i j=>by simp only [J,Ws (σ i) _ (σ j),Iff.comm]
  --> this : ∑ i, ∑ j, J (σ i) (σ j) = 2 * ∑ i, ∑ j < i, J (σ i) (σ j) + ∑ i, J (σ i) (σ i)
  simp only [Equiv.sum_comp σ (J _),Equiv.sum_comp σ fun i=>∑ j, J i j,show ∀ i, J i i=0 by simp [J],Finset.sum_const_zero] at this
  --> this : ∑ i, ∑ j, J i j = 2 * ∑ i, ∑ j < i, J (σ i) (σ j) + 0
  rw [Equiv.sum_comp σ fun i=>V i i,Equiv.sum_comp σ fun i=>∑ k, T k i i/2,Finset.sum_sub_distrib]; simp only [J] at this ⊢; linarith
end
end

section
open MeasureTheory Filter Topology ComplexConjugate Numerics
set_option maxHeartbeats 1000000
noncomputable section
macro "sc " a:Lean.binderIdent h:Lean.binderIdent : tactic => `(tactic| (refine Finset.sum_congr rfl ?_; intro _ _; rename_i $a $h))
macro "sc" : tactic => `(tactic| refine Finset.sum_congr rfl fun _ _=>?_)
lemma mr {a n : ℕ} (h : a∈Rg n) : a<n := Finset.mem_range.1 h
lemma sw {ι κ : Type} (s : Finset ι) (A : Finset κ) (f : ι→ℝ) (c : κ→ℝ) (g : κ→ι→ℝ) : ∑ i∈s, f i*∑ a∈A, c a*g a i=∑ a∈A, c a*∑ i∈s, f i*g a i := by
  simp only [Finset.mul_sum]; rw [Finset.sum_comm]; congr! 2; /-> x✝¹ : κ;  a✝¹ : x✝¹ ∈ A;  x✝ : ι;  a✝ : x✝ ∈ s  ⊢ f x✝ * (c x✝¹ * g x✝¹ x✝) = c x✝¹ * (f x✝ * g x✝¹ x✝) -/ ring
lemma sw' {ι κ : Type} (s : Finset ι) (A : Finset κ) (f : ι→ℝ) (c : κ→ℝ) (g : κ→ι→ℝ) : ∑ i∈s, (∑ a∈A, c a*g a i)*f i=∑ a∈A, c a*∑ i∈s, g a i*f i := by
  simpa only [mul_comm (f _)] using sw s A f c g
lemma PSD.pull {ι κ : Type} {s : Finset ι} {M} (h : PSD s M) (t : Finset κ) (f : κ→ι) (k : ∀ a∈t, f a∈s) : PSD t fun a b=>M (f a) (f b) := by
  classical
  intro x; refine (h fun i=>∑ a∈t with f a=i, x a).trans_eq ?_
  have e (g : ι→ℝ) : ∑ i∈s, (∑ a∈t with f a=i, x a)*g i=∑ a∈t, x a*g (f a) := by
    rw [←Finset.sum_fiberwise_of_maps_to k]; sc; rw [Finset.sum_mul]; sc a h; rw [(Finset.mem_filter.1 h).2]
  simp only [mul_assoc,←Finset.mul_sum _ (fun _=>M _ _*_)]; simp only [mul_comm (M _ _),e]
lemma blocks {κ : Type} (t : Finset κ) (M : κ→κ→ℝ) (β p : κ→ℕ) {n : ℕ→ℕ} {B : ℕ→ℕ→ℕ→ℝ} (h : ∀ b, b<81 → psd (n b) (B b)) (k : ∀ a∈t, β a<81 ∧ p a<n (β a)) (e : ∀ a∈t, ∀ b∈t, M a b=if β a=β b then B (β a) (p a) (p b) else 0) : PSD t M := by
  intro x; rw [←Finset.sum_fiberwise_of_maps_to fun a h=>Finset.mem_range.2 (k a h).1]
  --> x : κ → ℝ  ⊢ 0 ≤ ∑ j ∈ Rg 81, ∑ i ∈ t with β i = j, ∑ b ∈ t, x i * M i b * x b
  refine Finset.sum_nonneg fun b hb=>(PSD.pull (s:=Rg (n b)) (h b (mr hb)) {a∈t | β a=b} p (by grind) x).trans_eq ?_
  --> b : ℕ;  hb : b ∈ Rg 81
  --> ⊢ ∑ a ∈ t with β a = b, ∑ b_1 ∈ t with β b_1 = b, x a * (fun a b_2 => B b (p a) (p b_2)) a b_1 * x b_1 = ∑ i ∈ t with β i = b, ∑ b ∈ t, x i * M i b * x b
  sc a ha; rw [Finset.sum_filter]; sc c hc; obtain ⟨u,rfl⟩ := Finset.mem_filter.1 ha; rw [e a u c hc]; /-> a c : κ;  hc : c ∈ t;  u : a ∈ t;  hb : β a ∈ Rg 81;  ha : a ∈ {i ∈ t | β i = β a}  ⊢ (if β c = β a then x a * (fun a_1 b => B (β a) (p a_1) (p b)) a c * x c else 0) = (x a * if β a = β c then B (β a) (p a) (p c) else 0) * x c -/ grind
def qf (n : ℕ) (y : ℕ→ℝ) (M : ℕ→ℕ→ℝ) : ℝ := ∑ r∈Rg n, y r*∑ t∈Rg n, y t*M r t
section
variable (n : ℕ) (y : ℕ→ℝ) (M K : ℕ→ℕ→ℝ)
lemma qf_e : qf n y M=∑ r∈Rg n, ∑ t∈Rg n, y r*M r t*y t := by simp only [qf,Finset.mul_sum]; congr! 2; /-> a✝¹ : x✝¹ ∈ Rg n;  a✝ : x✝ ∈ Rg n  ⊢ y x✝¹ * (y x✝ * M x✝¹ x✝) = y x✝¹ * M x✝¹ x✝ * y x✝ -/ ring
lemma qf_add : qf n y (fun r t=>M r t+K r t)=qf n y M+qf n y K := by simp only [qf,mul_add,Finset.sum_add_distrib]
lemma qf_sub : qf n y (fun r t=>M r t-K r t)=qf n y M-qf n y K := by simp only [qf,mul_sub,Finset.sum_sub_distrib]
lemma qf_mul (c) : qf n y (fun r t=>c*M r t)=c*qf n y M := by simp only [qf,mul_left_comm _ c,←Finset.mul_sum]
lemma qf_div (c) : qf n y (fun r t=>M r t/c)=qf n y M/c := by simp only [div_eq_inv_mul,qf_mul]
lemma qf_sum (s : Finset ℕ) (M : ℕ→ℕ→ℕ→ℝ) : qf n y (fun r t=>∑ a∈s, M a r t)=∑ a∈s, qf n y (M a) := by simp only [qf,Finset.mul_sum,Finset.sum_comm (t:=s)]
lemma qf_one (f g : ℕ→ℝ) : qf n y (fun r t=>f r*g t)=(∑ r∈Rg n, y r*f r)*∑ r∈Rg n, y r*g r := by rw [qf_e,Finset.sum_mul_sum]; congr! 2; ring
lemma qf_tri (h : ∀ i j, M i j=M j i) : qf n y (fun i j=>if j< i then 2*M i j else if j=i then M i j else 0)=qf n y M := by
  rw [qf_e,qf_e,←tri_sum n (fun r t=>y r*M r t*y t) fun i j=>by rw [h]; ring]; sc; sc; /-> x✝² : x✝³ ∈ Rg n;  x✝ : x✝¹ ∈ Rg n  ⊢ (y x✝³ * if x✝¹ < x✝³ then 2 * M x✝³ x✝¹ else if x✝¹ = x✝³ then M x✝³ x✝¹ else 0) * y x✝¹ = if x✝¹ < x✝³ then 2 * (y x✝³ * M x✝³ x✝¹ * y x✝¹) else if x✝¹ = x✝³ then y x✝³ * M x✝³ x✝¹ * y x✝¹ else 0 -/ split_ifs <;> ring
end
def Em (μ : ℕ×ℕ) (x : Space) : ℝ := (Complex.I^μ.2*zz x^μ.1).re
@[fun_prop] lemma Em_b (μ) : BC (Em μ) := BC.re (by fun_prop)
def JS (D : ℕ) : Finset (ℕ×ℕ) := {μ∈Rg D×ˢRg 2 | μ.1≠0∨μ.2=0}
lemma mJ {D μ} : μ∈JS D↔μ.1<D ∧ μ.2<2 ∧ (μ.1≠0∨μ.2=0) := by simp [JS,and_assoc]
def NN (m : ℕ) : ℝ := if m=0 then 1 else 1/2
lemma NN_pos (m) : 0<NN m := by unfold NN; positivity
lemma MomR.m {W S} (h : MomR W S) : Mom W (S 0) := by simpa using h 0
lemma orth {W S} (h : MomR W S) {D μ ν} (a : μ∈JS D) (b : ν∈JS D) (r) : ∫ x, W x*(mon r x*(Em μ x*Em ν x)) ∂nu=if μ=ν then NN μ.1*S μ.1 r else 0 := by
  have z := Zm_i (S:=fun m=>S m r) (h.m.mn r).a fun m=>by simp only [mul_right_comm _ (mon _ _)]; /-> m : ℕ  ⊢ ∫ (x : Space), W x * rr x ^ m * mon r x ∂nu = S m r -/ exact (h m).e r
  --> z : ∀ (a b : ℤ), ∫ (x : Space), ↑(W x * mon r x) * (Zm a x * Zm b x) ∂nu = if a + b = 0 then ↑(S a.natAbs r) else 0
  have I (a b) (c:ℂ) : Integrable (fun x=>c*(((W x*mon r x:ℝ):ℂ)*(Zm a x*Zm b x))) nu := by
    obtain ⟨u,C,v⟩ := (Zm_b a).mul (Zm_b b)
    --> u : Continuous fun x => Zm a x * Zm b x;  C : ℝ
    --> v : ∀ (x : Space), ‖(fun x => Zm a x * Zm b x) x‖ ≤ C
    exact ((h.m.mn r).i.ofReal.mul_bdd u.aestronglyMeasurable (.of_forall v)).const_mul c
  have := integral_re ((I μ.1 ν.1 (Complex.I^μ.2*Complex.I^ν.2)).fun_add (I μ.1 (-ν.1) (Complex.I^μ.2*conj (Complex.I^ν.2))))
  rw [integral_add (I _ _ _) (I _ _ _),integral_const_mul,integral_const_mul,z,z] at this
  apply mul_left_cancel₀ (two_ne_zero' ℝ); rw [←integral_const_mul]
  --> ⊢ ∫ (a : Space), 2 * (W a * (mon r a * (Em μ a * Em ν a))) ∂nu = 2 * if μ = ν then NN μ.1 * S μ.1 r else 0
  refine Eq.trans ?_ (this.trans ?_)
  --> ⊢ … = ∫ (x : Space), RCLike.re (Complex.I ^ μ.2 * Complex.I ^ ν.2 * (↑(W x * mon r x) * (Zm (↑μ.1) x * Zm (↑ν.1) x)) + Complex.I ^ μ.2 * (starRingEnd ℂ) (Complex.I ^ ν.2) * (↑(W x * mon r x) * (Zm (↑μ.1) x * Zm (-↑ν.1) x))) ∂nu
  · congr 1; ext x; simp only [←Zm_cj,Zm_n,Em]; generalize Complex.I^μ.2=c,Complex.I^ν.2=d,zz x^μ.1=e,zz x^ν.1=f; simp; ring
  --> ⊢ RCLike.re ((Complex.I ^ μ.2 * Complex.I ^ ν.2 * if ↑μ.1 + ↑ν.1 = 0 then ↑(S (↑μ.1).natAbs r) else 0) + Complex.I ^ μ.2 * (starRingEnd ℂ) (Complex.I ^ ν.2) * if ↑μ.1 + -↑ν.1 = 0 then ↑(S (↑μ.1).natAbs r) else 0) = …
  obtain ⟨m,s⟩:=μ; obtain ⟨n,t⟩:=ν; clear this
  --> m s : ℕ;  a : (m, s) ∈ JS D;  n t : ℕ;  b : (n, t) ∈ JS D
  --> ⊢ RCLike.re ((Complex.I ^ (m, s).2 * Complex.I ^ (n, t).2 * if ↑(m, s).1 + ↑(n, t).1 = 0 then ↑(S (↑(m, s).1).natAbs r) else 0) + Complex.I ^ (m, s).2 * (starRingEnd ℂ) (Complex.I ^ (n, t).2) * if ↑(m, s).1 + -↑(n, t).1 = 0 then ↑(S (↑(m, s).1).natAbs r) else 0) = 2 * if (m, s) = (n, t) then NN (m, s).1 * S (m, s).1 r else 0
  obtain ⟨-,a,c⟩ := mJ.1 a; obtain ⟨-,b,d⟩ := mJ.1 b; simp only [NN,Prod.mk.injEq] at a b c d ⊢
  --> a : s < 2;  c : m ≠ 0 ∨ s = 0;  b : t < 2;  d : n ≠ 0 ∨ t = 0
  --> ⊢ RCLike.re ((Complex.I ^ s * Complex.I ^ t * if ↑m + ↑n = 0 then ↑(S (↑m).natAbs r) else 0) + Complex.I ^ s * (starRingEnd ℂ) (Complex.I ^ t) * if ↑m + -↑n = 0 then ↑(S (↑m).natAbs r) else 0) = 2 * if m = n ∧ s = t then (if m = 0 then 1 else 1 / 2) * S m r else 0
  interval_cases s <;> interval_cases t <;> split_ifs <;> first | omega | (exfalso; simp only [and_true,and_false,one_ne_zero,zero_ne_one,or_false] at *; first | done | omega) | (simp <;> ring)
def fam (D F : ℕ) (P : ℕ×ℕ→ℕ→ℝ) (x : Space) : ℝ := ∑ μ∈JS D, Em μ x*ev (F-μ.1) (P μ) x
@[fun_prop] lemma fam_b (D F P) : BC (fam D F P) := by unfold fam; /-> ⊢ BC fun x => ∑ μ ∈ JS D, Em μ x * ev (F - μ.1) (P μ) x -/ fun_prop
def tv (S : ℕ→ℕ→ℝ) (F m : ℕ) (P : ℕ→ℝ) (r : ℕ) : ℝ := ∑ t∈Rg (tri (F-m)), P t*S m (ad r t)
lemma isum {ι : Type} {W : Space→ℝ} (h : Integrable W nu) (s : Finset ι) (f : ι→Space→ℝ) (k : ∀ i, BC (f i)) : ∫ x, W x*∑ i∈s, f i x ∂nu=∑ i∈s, ∫ x, W x*f i x ∂nu := by
  simp only [Finset.mul_sum]; /-> ⊢ ∫ (x : Space), ∑ i ∈ s, W x * f i x ∂nu = ∑ i ∈ s, ∫ (x : Space), W x * f i x ∂nu -/ exact integral_finset_sum _ fun i _=>BC.imul h (k i)
lemma iev {W : Space→ℝ} (h : Integrable W nu) (μ D P) : ∫ x, W x*(Em μ x*ev D P x) ∂nu=∑ r∈Rg (tri D), P r*∫ x, W x*(Em μ x*mon r x) ∂nu := by
  simp only [ev,Finset.mul_sum _ _ (Em _ _)]; rw [isum h _ _ (by intro; fun_prop)]; sc; rw [←integral_const_mul]; congr 1; ext; /-> x✝¹ : x✝² ∈ Rg (tri D);  x✝ : Space  ⊢ W x✝ * (Em μ x✝ * (P x✝² * mon x✝² x✝)) = P x✝² * (W x✝ * (Em μ x✝ * mon x✝² x✝)) -/ ring
section
variable {W : Space→ℝ} {S : ℕ→ℕ→ℝ} (h : MomR W S) {D : ℕ}
include h
lemma fam_mon {μ} (a : μ∈JS D) (F P r) : ∫ x, W x*fam D F P x*(Em μ x*mon r x) ∂nu=NN μ.1*tv S F μ.1 (P μ) r := by
  have I := BC.imul h.m.i ((Em_b μ).mul (mon_b r))
  --> I : Integrable (fun x => W x * (Em μ x * mon r x)) nu
  simp only [mul_right_comm _ (fam _ _ _ _)]; unfold fam; rw [isum I _ _ (by intro; /-> ⊢ BC fun x => Em i✝ x * ev (F - i✝.1) (P i✝) x -/ fun_prop)]
  --> ⊢ ∑ i ∈ JS D, ∫ (x : Space), W x * (Em μ x * mon r x) * (Em i x * ev (F - i.1) (P i) x) ∂nu = NN μ.1 * tv S F μ.1 (P μ) r
  have e ν t x : W x*(Em μ x*mon r x)*(Em ν x*mon t x)=W x*(mon (ad r t) x*(Em μ x*Em ν x)) := by rw [mon_ad]; /-> ⊢ W x * (Em μ x * mon r x) * (Em ν x * mon t x) = W x * (mon r x * mon t x * (Em μ x * Em ν x)) -/ ring
  simp only [iev I,e]; rw [Finset.sum_eq_single_of_mem μ a fun ν b n=>by simp [orth h a b,n.symm]]
  --> ⊢ ∑ x ∈ Rg (tri (F - μ.1)), P μ x * ∫ (x_1 : Space), W x_1 * (mon (ad r x) x_1 * (Em μ x_1 * Em μ x_1)) ∂nu = NN μ.1 * tv S F μ.1 (P μ) r
  simp [orth h a a,tv,Finset.mul_sum,mul_left_comm (NN _)]
lemma fam_ev {μ} (a : μ∈JS D) (F P G Q) : ∫ x, W x*fam D F P x*(Em μ x*ev (G-μ.1) Q x) ∂nu=NN μ.1*∑ r∈Rg (tri (F-μ.1)), P μ r*tv S G μ.1 Q r := by
  simp only [iev (BC.imul h.m.i (fam_b _ _ _)),fam_mon h a,mul_left_comm _ (NN _),←Finset.mul_sum,tv]; rw [sw]; /-> ⊢ NN μ.1 * ∑ a ∈ Rg (tri (F - μ.1)), P μ a * ∑ i ∈ Rg (tri (G - μ.1)), Q i * S μ.1 (ad i a) = NN μ.1 * ∑ r ∈ Rg (tri (F - μ.1)), P μ r * ∑ t ∈ Rg (tri (G - μ.1)), Q t * S μ.1 (ad r t) -/ simp only [ad_c]
lemma fam_fam (F P G Q) : ∫ x, W x*fam D F P x*fam D G Q x ∂nu=∑ μ∈JS D, NN μ.1*∑ r∈Rg (tri (F-μ.1)), P μ r*tv S G μ.1 (Q μ) r :=
  (isum (BC.imul h.m.i (fam_b _ _ _)) _ _ (by intro; fun_prop)).trans (Finset.sum_congr rfl fun μ a=>fam_ev h a _ _ _ _)
end
lemma ev_mem {D F} (h : F≤D) (μ P) : (fun x=>Em μ x*ev (F-μ.1) P x)∈PP D := by
  convert (PP D).sum_mem (t:=Rg (tri (F-μ.1))) fun r k=>(PP D).smul_mem (P r) (bm_mem (Complex.I^μ.2) μ.1 (bb r) (cc r) (by have := mr k; rw [lt_tri,dg_e] at this; omega)) using 1
  --> ⊢ (fun x => Em μ x * ev (F - μ.1) P x) = ∑ i ∈ Rg (tri (F - μ.1)), P i • bm (Complex.I ^ μ.2) μ.1 (bb i) (cc i)
  ext; simp only [ev,Finset.mul_sum,Finset.sum_apply]; sc; /-> x✝² : Space;  x✝ : x✝¹ ∈ Rg (tri (F - μ.1))  ⊢ Em μ x✝² * (P x✝¹ * mon x✝¹ x✝²) = (P x✝¹ • bm (Complex.I ^ μ.2) μ.1 (bb x✝¹) (cc x✝¹)) x✝² -/ exact mul_left_comm _ _ _
lemma fam_mem (D P) : fam D D P∈PP D := by convert (PP D).sum_mem (t:=JS D) fun μ _=>ev_mem le_rfl μ (P μ) using 1; ext; /-> x✝ : Space  ⊢ fam D D P x✝ = (∑ i ∈ JS D, fun x => Em i x * ev (D - i.1) (P i) x) x✝ -/ simp [fam]
lemma fam_ex {D u} (h : u∈PP D) : ∃ P, fam D D P=u := by
  let L : (ℕ×ℕ→ℕ→ℝ)→ₗ[ℝ] Space→ℝ := ⟨⟨fam D D,fun P Q=>by ext; simp [fam,ev,add_mul,mul_add,Finset.sum_add_distrib]⟩,fun c P=>by ext; /-> c : ℝ;  P : ℕ × ℕ → ℕ → ℝ;  x✝ : Space  ⊢ { toFun := fam D D, map_add' := ⋯ }.toFun (c • P) x✝ = ((RingHom.id ℝ) c • { toFun := fam D D, map_add' := ⋯ }.toFun P) x✝ -/ simp [fam,ev,mul_assoc,←Finset.mul_sum,mul_left_comm _ c]⟩
  refine Submodule.span_le (p:=L.range).2 ?_ h
  --> ⊢ {f | ∃ s m b c, m + b + c < D ∧ f = bm s m b c} ⊆ ↑L.range
  rintro _ ⟨s,m,b,c,h,rfl⟩
  --> s : ℂ;  m b c : ℕ;  h : m + b + c < D  ⊢ bm s m b c ∈ ↑L.range
  have k σ (a : (m,σ)∈JS D) : bm (Complex.I^σ) m b c∈L.range := ⟨fun μ t=>if μ=(m,σ) then if t=ix b c then 1 else 0 else 0,by
    --> σ : ℕ;  a : (m, σ) ∈ JS D
    --> ⊢ (L fun μ t => if μ = (m, σ) then if t = ix b c then 1 else 0 else 0) = bm (Complex.I ^ σ) m b c
    have : b+c<D-m := by omega
    ext; simp [L,fam,ev,a,lt_tri,this,mon_ix]; /-> x✝ : Space  ⊢ Em (m, σ) x✝ * (xx x✝ ^ b * yy x✝ ^ c) = bm (Complex.I ^ σ) m b c x✝ -/ rfl⟩
  rw [bm_split]; refine L.range.add_mem (Submodule.smul_mem _ _ (k 0 (mJ.2 (by simp; omega)))) (Submodule.smul_mem _ _ ?_)
  --> ⊢ bm Complex.I m b c ∈ L.range
  by_cases e : m=0
  --> e : m = 0
  · convert L.range.zero_mem; ext; /-> x✝ : Space  ⊢ bm Complex.I m b c x✝ = 0 x✝ -/ simp [bm,e]
  --> e : ¬m = 0
  · simpa using k 1 (mJ.2 (by simp; /-> ⊢ m < D ∧ ¬m = 0 -/ omega))
def LM (m r t : ℕ) : ℝ := lamb (m+bb t+cc t)*S0 m (ad r t)-bb t*(bb t-1)*S0 m (ad r (ix (bb t-2) (cc t)))-cc t*(cc t-1)*S0 m (ad r (ix (bb t) (cc t-2)))
lemma fam_Q {D P v} (a : Dv v) (o : Perp D fun x=>v x-fam D D P x) : QQ v=QQ (fun x=>v x-fam D D P x)+∑ μ∈JS D, NN μ.1*qf (tri (D-μ.1)) (P μ) (LM μ.1) := by
  have L := Lap.sum (JS D) fun μ=>.sum (Rg (tri (D-μ.1))) fun t=>(lap_bm (Complex.I^μ.2) μ.1 (bb t) (cc t)).smul (P μ t)
  have b := a.bc
  --> b : BC v
  have e μ b c x : bm (Complex.I^μ.2) μ.1 b c x=Em μ x*mon (ix b c) x := by rw [mon_ix]; /-> ⊢ bm (Complex.I ^ μ.2) μ.1 b c x = Em μ x * (xx x ^ b * yy x ^ c) -/ rfl
  simp only [Pi.smul_apply,smul_eq_mul] at L
  rw [show (fun x=>∑ μ∈JS D, ∑ t∈Rg (tri (D-μ.1)), P μ t*bm (Complex.I^μ.2) μ.1 (bb t) (cc t) x)=fam D D P by ext; simp only [e,ix_e,fam,ev,Finset.mul_sum,mul_left_comm]] at L
  --> L : Lap (fam D D P) fun x => ∑ x_1 ∈ JS D, ∑ x_2 ∈ Rg (tri (D - x_1.1)), P x_1 x_2 * (lamb (x_1.1 + bb x_2 + cc x_2) * bm (Complex.I ^ x_1.2) x_1.1 (bb x_2) (cc x_2) x - ↑(bb x_2) * (↑(bb x_2) - 1) * bm (Complex.I ^ x_1.2) x_1.1 (bb x_2 - 2) (cc x_2) x - ↑(cc x_2) * (↑(cc x_2) - 1) * bm (Complex.I ^ x_1.2) x_1.1 (bb x_2) (cc x_2 - 2) x)
  have k {f : Space→ℝ} (hf : BC f) (p u v w : ℝ) (s m b c d e) : ∫ x, f x*(p*(u*bm s m b c x-v*bm s m d c x-w*bm s m b e x)) ∂nu=p*(u*∫ x, f x*bm s m b c x ∂nu-v*∫ x, f x*bm s m d c x ∂nu-w*∫ x, f x*bm s m b e x ∂nu) := by
    simp only [mul_left_comm (f _),mul_sub (f _)]; rw [integral_const_mul,integral_sub (by bi) (by bi),integral_sub (by bi) (by bi)]; /-> ⊢ p * (∫ (a : Space), u * (f a * bm s m b c a) ∂nu - ∫ (a : Space), v * (f a * bm s m d c a) ∂nu - ∫ (a : Space), w * (f a * bm s m b e a) ∂nu) = … -/ simp only [integral_const_mul]
  rw [L.q a]
  --> ⊢ (QQ fun x => v x - fam D D P x) + ∫ (x : Space), fam D D P x * ∑ x_1 ∈ JS D, ∑ x_2 ∈ Rg (tri (D - x_1.1)), P x_1 x_2 * (lamb (x_1.1 + bb x_2 + cc x_2) * bm (Complex.I ^ x_1.2) x_1.1 (bb x_2) (cc x_2) x - ↑(bb x_2) * (↑(bb x_2) - 1) * bm (Complex.I ^ x_1.2) x_1.1 (bb x_2 - 2) (cc x_2) x - ↑(cc x_2) * (↑(cc x_2) - 1) * bm (Complex.I ^ x_1.2) x_1.1 (bb x_2) (cc x_2 - 2) x) ∂nu = …
  · congr 1; rw [isum (by bi) _ _ (by intro; fun_prop)]; sc μ h; rw [isum (by bi) _ _ (by intro; fun_prop),qf,sw,Finset.mul_sum]; sc t _
    --> μ : ℕ × ℕ;  h : μ ∈ JS D;  t : ℕ;  a✝ : t ∈ Rg (tri (D - μ.1))
    --> ⊢ ∫ (x : Space), fam D D P x * (P μ t * (lamb (μ.1 + bb t + cc t) * bm (Complex.I ^ μ.2) μ.1 (bb t) (cc t) x - ↑(bb t) * (↑(bb t) - 1) * bm (Complex.I ^ μ.2) μ.1 (bb t - 2) (cc t) x - ↑(cc t) * (↑(cc t) - 1) * bm (Complex.I ^ μ.2) μ.1 (bb t) (cc t - 2) x)) ∂nu = NN μ.1 * (P μ t * ∑ i ∈ Rg (tri (D - μ.1)), P μ i * LM μ.1 i t)
    have := fam_mon S0_m h D P; simp only [one_mul] at this
    --> this : ∀ (r : ℕ), ∫ (x : Space), fam D D P x * (Em μ x * mon r x) ∂nu = NN μ.1 * tv S0 D μ.1 (P μ) r
    rw [k (fam_b _ _ _)]; simp only [e,this,tv,Finset.mul_sum,←Finset.sum_sub_distrib,ix_e]; sc r _; simp only [LM,ad_c r]; /-> r : ℕ;  a✝ : r ∈ Rg (tri (D - μ.1))  ⊢ (long) -/ ring
  --> ⊢ ∫ (x : Space), (v x - fam D D P x) * ∑ x_1 ∈ JS D, ∑ x_2 ∈ Rg (tri (D - x_1.1)), P x_1 x_2 * (lamb (x_1.1 + bb x_2 + cc x_2) * bm (Complex.I ^ x_1.2) x_1.1 (bb x_2) (cc x_2) x - ↑(bb x_2) * (↑(bb x_2) - 1) * bm (Complex.I ^ x_1.2) x_1.1 (bb x_2 - 2) (cc x_2) x - ↑(cc x_2) * (↑(cc x_2) - 1) * bm (Complex.I ^ x_1.2) x_1.1 (bb x_2) (cc x_2 - 2) x) ∂nu = 0
  · rw [isum (by bi) _ _ (by intro; fun_prop)]; refine Finset.sum_eq_zero fun μ _=>?_
    --> μ : ℕ × ℕ;  x✝ : μ ∈ JS D
    --> ⊢ ∫ (x : Space), (v x - fam D D P x) * ∑ x_1 ∈ Rg (tri (D - μ.1)), P μ x_1 * (lamb (μ.1 + bb x_1 + cc x_1) * bm (Complex.I ^ μ.2) μ.1 (bb x_1) (cc x_1) x - ↑(bb x_1) * (↑(bb x_1) - 1) * bm (Complex.I ^ μ.2) μ.1 (bb x_1 - 2) (cc x_1) x - ↑(cc x_1) * (↑(cc x_1) - 1) * bm (Complex.I ^ μ.2) μ.1 (bb x_1) (cc x_1 - 2) x) ∂nu = 0
    rw [isum (by bi) _ _ (by intro; fun_prop)]; refine Finset.sum_eq_zero fun t h=>?_
    --> t : ℕ;  h : t ∈ Rg (tri (D - μ.1))
    --> ⊢ ∫ (x : Space), (v x - fam D D P x) * (P μ t * (lamb (μ.1 + bb t + cc t) * bm (Complex.I ^ μ.2) μ.1 (bb t) (cc t) x - ↑(bb t) * (↑(bb t) - 1) * bm (Complex.I ^ μ.2) μ.1 (bb t - 2) (cc t) x - ↑(cc t) * (↑(cc t) - 1) * bm (Complex.I ^ μ.2) μ.1 (bb t) (cc t - 2) x)) ∂nu = 0
    have := mr h; rw [lt_tri,dg_e] at this
    --> this : bb t + cc t < D - μ.1
    rw [k (b.sub (fam_b _ _ _)),o _ (bm_mem _ _ _ _ (by omega)),o _ (bm_mem _ _ _ _ (by omega)),o _ (bm_mem _ _ _ _ (by omega))]; /-> ⊢ P μ t * (lamb (μ.1 + bb t + cc t) * 0 - ↑(bb t) * (↑(bb t) - 1) * 0 - ↑(cc t) * (↑(cc t) - 1) * 0) = 0 -/ simp
def cb (m : ℕ) (f : ℕ→ℝ) (j : ℕ) : ℝ := ∑ t∈Rg (cn j), Cc m j t*f (ci j t)
def Res (S T : ℕ→ℕ→ℝ) (D F m : ℕ) (P Q : ℕ→ℝ) : ℝ := ∑ r∈Rg (tri (F-m)), Q r*tv T F m P r-∑ j∈Rg (tri (D-m)), cb m (tv S F m P) j*cb m (tv S F m Q) j
def ResOK (D : ℕ) : Prop := ∀ m<D, ∀ s : ℕ→ℝ, ∃ g : ℕ→ℝ, (∀ f : ℕ→ℝ, ∑ r∈Rg (tri (D-m)), g r*f r=∑ j∈Rg (tri (D-m)), s j*cb m f j) ∧ ∑ r∈Rg (tri (D-m)), g r*tv S0 D m g r≤∑ j∈Rg (tri (D-m)), s j*s j
lemma resOK (H : Facts) {D} (h : D≤DM) : ResOK D := by
  intro m hm s
  --> m : ℕ;  hm : m < D;  s : ℕ → ℝ
  --> ⊢ ∃ g, (∀ (f : ℕ → ℝ), ∑ r ∈ Rg (tri (D - m)), g r * f r = ∑ j ∈ Rg (tri (D - m)), s j * cb m f j) ∧ ∑ r ∈ Rg (tri (D - m)), g r * tv S0 D m g r ≤ ∑ j ∈ Rg (tri (D - m)), s j * s j
  have le j (k : j∈Rg (tri (D-m))) : dg j<DM-m := by have := mr k; rw [lt_tri] at this; /-> this : dg j < D - m -/ omega
  obtain ⟨g,e⟩ : ∃ g : ℕ→ℝ, ∀ f : ℕ→ℝ, ∑ r∈Rg (tri (D-m)), g r*f r=∑ j∈Rg (tri (D-m)), s j*cb m f j := ⟨fun r=>∑ j∈Rg (tri (D-m)), s j*∑ t∈Rg (cn j), Cc m j t*if ci j t=r then 1 else 0,fun f=>by
    --> f : ℕ → ℝ
    --> ⊢ ∑ r ∈ Rg (tri (D - m)), (fun r => ∑ j ∈ Rg (tri (D - m)), s j * ∑ t ∈ Rg (cn j), Cc m j t * if ci j t = r then 1 else 0) r * f r = …
    rw [sw']; sc j a; rw [sw']; congr 1; sc t b
    --> j : ℕ;  a : j ∈ Rg (tri (D - m));  t : ℕ;  b : t ∈ Rg (cn j)
    --> ⊢ Cc m j t * ∑ i ∈ Rg (tri (D - m)), (if ci j t = i then 1 else 0) * f i = Cc m j t * f (ci j t)
    have := (H.1 j (by have := le j a; rw [lt_tri]; omega) t (mr b)).trans_lt ((lt_tri _ _).1 (mr a)); /-> this : dg (ci j t) < D - m -/ simp [lt_tri,this]⟩
  refine ⟨g,e,?_⟩
  --> ⊢ ∑ r ∈ Rg (tri (D - m)), g r * tv S0 D m g r ≤ ∑ j ∈ Rg (tri (D - m)), s j * s j
  have p := PSD.pull (s:=Rg (tri (DM-m))) (H.2.1 m (by omega)) (Rg (tri (D-m))) (fun i=>i) (fun j k=>by simpa [lt_tri] using le j k) s
  --> p : 0 ≤ ∑ a ∈ Rg (tri (D - m)), ∑ b ∈ Rg (tri (D - m)), s a * (fun a b => (if a = b then 1.0 else 0) - if b < a then 2 * CG m a b else if b = a then CG m a b else 0) a b * s b
  rw [←qf_e,qf_sub,qf_tri _ _ (CG m) fun i j=>by simp only [CG,CS_eq,CSr]; rw [sw]; simp only [ad_c],sub_nonneg] at p
  --> p : qf (tri (D - m)) s (CG m) ≤ qf (tri (D - m)) s fun a b => if a = b then 1.0 else 0
  refine le_trans (le_of_eq ?_) (p.trans_eq ?_)
  --> ⊢ ∑ r ∈ Rg (tri (D - m)), g r * tv S0 D m g r = qf (tri (D - m)) s (CG m)
  · rw [e,qf]; sc i _; congr 1; simp only [cb,tv,e]; rw [sw]; sc; rw [sw]; /-> i : ℕ;  a✝ : i ∈ Rg (tri (D - m));  x✝ : x✝¹ ∈ Rg (tri (D - m))  ⊢ s x✝¹ * ∑ a ∈ Rg (cn x✝¹), Cc m x✝¹ a * ∑ i_1 ∈ Rg (cn i), Cc m i i_1 * S0 m (ad (ci i i_1) (ci x✝¹ a)) = s x✝¹ * CG m i x✝¹ -/ simp only [CG,CS_eq,CSr]
  --> ⊢ (qf (tri (D - m)) s fun a b => if a = b then 1.0 else 0) = ∑ j ∈ Rg (tri (D - m)), s j * s j
  · sc i a; /-> i : ℕ;  a : i ∈ Rg (tri (D - m))  ⊢ s i * ∑ t ∈ Rg (tri (D - m)), s t * (fun a b => if a = b then 1.0 else 0) i t = s i * s i -/ simp [one0,mr a]
lemma resid {W S T D} (ok : ResOK D) (h : MomR W S) (k : MomR (fun x=>W x^2) T) {d : Space→ℝ} (b : BC d) (o : Perp D d) (F P) (c : ℝ) {l : ℝ} (hl : 0<l) :
    0≤2*c*∫ x, W x*(d x*fam D F P x) ∂nu+l*∫ x, d x^2 ∂nu+c^2/l*∑ μ∈JS D, NN μ.1*Res S T D F μ.1 (P μ) (P μ) := by
  choose! g g1 g2 using fun μ (a : μ∈JS D)=>ok μ.1 (mJ.1 a).1 (cb μ.1 (tv S F μ.1 (P μ)))
  --> g : ℕ × ℕ → ℕ → ℝ
  --> g1 : ∀ μ ∈ JS D, ∀ (f : ℕ → ℝ), ∑ r ∈ Rg (tri (D - μ.1)), g μ r * f r = ∑ j ∈ Rg (tri (D - μ.1)), cb μ.1 (tv S F μ.1 (P μ)) j * cb μ.1 f j
  --> g2 : ∀ μ ∈ JS D, ∑ r ∈ Rg (tri (D - μ.1)), g μ r * tv S0 D μ.1 (g μ) r ≤ ∑ j ∈ Rg (tri (D - μ.1)), cb μ.1 (tv S F μ.1 (P μ)) j * cb μ.1 (tv S F μ.1 (P μ)) j
  have I1 := BC.imul h.m.i (b.mul (fam_b D F P))
  --> I1 : Integrable (fun x => W x * (d x * fam D F P x)) nu
  have I2 := BC.imul (BC.imul k.m.i (fam_b D F P)) (fam_b D F P)
  --> I2 : Integrable (fun x => W x ^ 2 * fam D F P x * fam D F P x) nu
  have I3 := (BC.imul (BC.imul h.m.i (fam_b D D g)) (fam_b D F P)).const_mul 2
  --> I3 : Integrable (fun x => 2 * (W x * fam D D g x * fam D F P x)) nu
  have I4 : Integrable (fun x=>1*fam D D g x*fam D D g x) nu := by bi
  have I5 : Integrable (fun x=>d x*fam D D g x) nu := by bi
  have I6 : Integrable (fun x=>l*d x^2) nu := by bi
  have p : 0≤∫ x, 2*c*(W x*(d x*fam D F P x)-d x*fam D D g x)+l*d x^2+c^2/l*(W x^2*fam D F P x*fam D F P x-2*(W x*fam D D g x*fam D F P x)+1*fam D D g x*fam D D g x) ∂nu :=
    integral_nonneg fun x=>(by positivity : 0≤(l*d x+c*(W x*fam D F P x-fam D D g x))^2/l).trans_eq (by field_simp; /-> x : Space  ⊢ (l * d x + c * (W x * fam D F P x - fam D D g x)) ^ 2 = l * d x * (c * (W x * fam D F P x - fam D D g x) * 2 + l * d x) + c ^ 2 * (W x * fam D F P x * (W x * fam D F P x - fam D D g x * 2) + fam D D g x ^ 2) -/ ring)
  rw [integral_add (((I1.sub' I5).const_mul _).fun_add I6) (((I2.sub' I3).fun_add I4).const_mul _),integral_add ((I1.sub' I5).const_mul _) I6] at p
  --> p : 0 ≤ ∫ (a : Space), 2 * c * (W a * (d a * fam D F P a) - d a * fam D D g a) ∂nu + ∫ (a : Space), l * d a ^ 2 ∂nu + ∫ (a : Space), c ^ 2 / l * (W a ^ 2 * fam D F P a * fam D F P a - 2 * (W a * fam D D g a * fam D F P a) + 1 * fam D D g a * fam D D g a) ∂nu
  simp only [integral_const_mul] at p
  --> p : 0 ≤ 2 * c * ∫ (a : Space), W a * (d a * fam D F P a) - d a * fam D D g a ∂nu + l * ∫ (a : Space), d a ^ 2 ∂nu + c ^ 2 / l * ∫ (a : Space), … + 1 * fam D D g a * fam D D g a ∂nu
  rw [integral_sub I1 I5,o _ (fam_mem _ _),sub_zero,integral_add (I2.sub' I3) I4,integral_sub I2 I3,integral_const_mul,fam_fam h,fam_fam k,fam_fam S0_m,Finset.mul_sum,←Finset.sum_sub_distrib,←Finset.sum_add_distrib] at p
  --> p : 0 ≤ 2 * c * ∫ (a : Space), W a * (d a * fam D F P a) ∂nu + l * ∫ (a : Space), d a ^ 2 ∂nu + c ^ 2 / l * ∑ x ∈ JS D, (NN x.1 * ∑ r ∈ Rg (tri (F - x.1)), P x r * tv T F x.1 (P x) r - 2 * (NN x.1 * ∑ r ∈ Rg (tri (D - x.1)), g x r * tv S F x.1 (P x) r) + NN x.1 * ∑ r ∈ Rg (tri (D - x.1)), g x r * tv S0 D x.1 (g x) r)
  refine p.trans ?_; gcongr with μ a
  --> μ : ℕ × ℕ;  a : μ ∈ JS D
  --> ⊢ NN μ.1 * ∑ r ∈ Rg (tri (F - μ.1)), P μ r * tv T F μ.1 (P μ) r - 2 * (NN μ.1 * ∑ r ∈ Rg (tri (D - μ.1)), g μ r * tv S F μ.1 (P μ) r) + NN μ.1 * ∑ r ∈ Rg (tri (D - μ.1)), g μ r * tv S0 D μ.1 (g μ) r ≤ …
  rw [g1 μ a,Res]; /-> ⊢ … - 2 * (NN μ.1 * ∑ j ∈ Rg (tri (D - μ.1)), cb μ.1 (tv S F μ.1 (P μ)) j * cb μ.1 (tv S F μ.1 (P μ)) j) + … ≤ NN μ.1 * (∑ r ∈ Rg (tri (F - μ.1)), P μ r * tv T F μ.1 (P μ) r - ∑ j ∈ Rg (tri (D - μ.1)), cb μ.1 (tv S F μ.1 (P μ)) j * cb μ.1 (tv S F μ.1 (P μ)) j) -/ nlinarith [g2 μ a,NN_pos μ.1]
lemma Res_sum (S T D F m) (A : Finset ℕ) (c : ℕ→ℝ) (P : ℕ→ℕ→ℝ) : Res S T D F m (fun t=>∑ a∈A, c a*P a t) (fun t=>∑ a∈A, c a*P a t)=∑ a∈A, c a*∑ b∈A, c b*Res S T D F m (P a) (P b) := by
  have a S r : tv S F m (fun t=>∑ a∈A, c a*P a t) r=∑ a∈A, c a*tv S F m (P a) r := sw' ..
  have b j : cb m (tv S F m (fun t=>∑ a∈A, c a*P a t)) j=∑ a∈A, c a*cb m (tv S F m (P a)) j := by simp only [cb,a]; /-> ⊢ ∑ x ∈ Rg (cn j), Cc m j x * ∑ a ∈ A, c a * tv S F m (P a) (ci j x) = ∑ a ∈ A, c a * ∑ t ∈ Rg (cn j), Cc m j t * tv S F m (P a) (ci j t) -/ rw [sw]
  simp only [Res,b,a,mul_sub,Finset.sum_sub_distrib]; congr 1
  --> ⊢ ∑ x ∈ Rg (tri (F - m)), (∑ a ∈ A, c a * P a x) * ∑ a ∈ A, c a * tv T F m (P a) x = ∑ x ∈ A, c x * ∑ x_1 ∈ A, c x_1 * ∑ r ∈ Rg (tri (F - m)), P x_1 r * tv T F m (P x) r
  · rw [sw]; /-> ⊢ ∑ a ∈ A, c a * ∑ i ∈ Rg (tri (F - m)), (∑ a ∈ A, c a * P a i) * tv T F m (P a) i = … -/ simp only [sw']
  --> ⊢ ∑ x ∈ Rg (tri (D - m)), (∑ a ∈ A, c a * cb m (tv S F m (P a)) x) * ∑ a ∈ A, c a * cb m (tv S F m (P a)) x = ∑ x ∈ A, c x * ∑ x_1 ∈ A, c x_1 * ∑ j ∈ Rg (tri (D - m)), cb m (tv S F m (P x)) j * cb m (tv S F m (P x_1)) j
  · rw [sw']; sc; /-> x✝ : x✝¹ ∈ A  ⊢ c x✝¹ * ∑ i ∈ Rg (tri (D - m)), cb m (tv S F m (P x✝¹)) i * ∑ a ∈ A, c a * cb m (tv S F m (P a)) i = c x✝¹ * ∑ x ∈ A, c x * ∑ j ∈ Rg (tri (D - m)), cb m (tv S F m (P x✝¹)) j * cb m (tv S F m (P x)) j -/ rw [sw]
lemma gamE {D} (m : ℤ) (h : m.natAbs<D) {f g : Space→ℝ} (a : BC f) (b : BC g) : (conj (∫ x, Zm m x*f x ∂nu)*∫ x, Zm m x*g x ∂nu).re=∑ μ∈JS D, if m.natAbs=μ.1 then (∫ x, Em μ x*f x ∂nu)*∫ x, Em μ x*g x ∂nu else 0 := by
  have k (n σ : ℕ) {f : Space→ℝ} (a : BC f) : ∫ x, Em (n,σ) x*f x ∂nu=(Complex.I^σ*∫ x, Zm n x*f x ∂nu).re := by
    rw [←integral_const_mul]; refine Eq.trans ?_ (integral_re (𝕜:=ℂ) (by bi)); /-> ⊢ ∫ (x : Space), Em (n, σ) x * f x ∂nu = ∫ (x : Space), RCLike.re (Complex.I ^ σ * (Zm (↑n) x * ↑(f x))) ∂nu -/ simp only [RCLike.re_to_complex,←mul_assoc,Complex.re_mul_ofReal,Zm_n,Em]
  have c (n : ℤ) (f : Space→ℝ) : ∫ x, Zm (-n) x*f x ∂nu=conj (∫ x, Zm n x*f x ∂nu) := by rw [←integral_conj]; /-> ⊢ ∫ (x : Space), Zm (-n) x * ↑(f x) ∂nu = ∫ (x : Space), (starRingEnd ℂ) (Zm n x * ↑(f x)) ∂nu -/ simp [Zm_cj]
  rw [JS,Finset.sum_filter_of_ne,Finset.sum_product_right]
  --> ⊢ … = ∑ y ∈ Rg 2, ∑ x ∈ Rg D, if m.natAbs = (x, y).1 then (∫ (x_1 : Space), Em (x, y) x_1 * f x_1 ∂nu) * ∫ (x_1 : Space), Em (x, y) x_1 * g x_1 ∂nu else 0
  · simp only [Finset.sum_ite_eq,Finset.mem_range,h,if_true,k _ _ a,k _ _ b]
    --> ⊢ … = ∑ x ∈ Rg 2, (Complex.I ^ x * ∫ (x : Space), Zm (↑m.natAbs) x * ↑(f x) ∂nu).re * (Complex.I ^ x * ∫ (x : Space), Zm (↑m.natAbs) x * ↑(g x) ∂nu).re
    obtain ⟨n,rfl|rfl⟩ := m.eq_nat_or_neg <;> simp [Finset.sum_range_succ,c]
  --> ⊢ ∀ x ∈ Rg D ×ˢ Rg 2, (if m.natAbs = x.1 then (∫ (x_1 : Space), Em x x_1 * f x_1 ∂nu) * ∫ (x_1 : Space), Em x x_1 * g x_1 ∂nu else 0) ≠ 0 → x.1 ≠ 0 ∨ x.2 = 0
  · rintro ⟨n,s⟩ u v; by_contra! w; simp at u w; obtain rfl : s=1 := by omega
    --> n : ℕ  ⊢ False
    simp [Em,w.1] at v
-- enclosures
lemma encl (K : ℕ) (hK : 0<K) (P : ℕ→ℝ) {y y0 h : ℝ} (e : |y-y0|≤h) : |∑ c∈Rg K, P c*y^c-∑ c∈Rg K, P c*ch c 0*y0^(c-0)|≤∑ k∈Rg (K-1), |∑ c∈Rg K, P c*ch c (k+1)*y0^(c-(k+1))| *h^(k+1) := by
  have : ∑ c∈Rg K, P c*y^c=∑ k∈Rg (K-1+1), (∑ c∈Rg K, P c*ch c k*y0^(c-k))*(y-y0)^k := by
    simp only [Finset.sum_mul]; rw [Finset.sum_comm]; sc c a
    --> c : ℕ;  a : c ∈ Rg K
    --> ⊢ P c * y ^ c = ∑ x ∈ Rg (K - 1 + 1), P c * ch c x * y0 ^ (c - x) * (y - y0) ^ x
    conv_lhs => rw [←sub_add_cancel y y0,add_pow,Finset.mul_sum]
    --> ⊢ ∑ i ∈ Rg (c + 1), P c * ((y - y0) ^ i * y0 ^ (c - i) * ↑(c.choose i)) = …
    refine (Finset.sum_subset (Finset.range_mono (by have := mr a; omega : c+1≤K-1+1)) fun k _ b=>by simp [Nat.choose_eq_zero_of_lt (by simpa using b : c<k)]).trans ?_
    --> ⊢ ∑ x ∈ Rg (K - 1 + 1), P c * ((y - y0) ^ x * y0 ^ (c - x) * ↑(c.choose x)) = …
    sc; unfold ch; /-> x✝ : x✝¹ ∈ Rg (K - 1 + 1)  ⊢ P c * ((y - y0) ^ x✝¹ * y0 ^ (c - x✝¹) * ↑(c.choose x✝¹)) = P c * ↑(c.choose x✝¹) * y0 ^ (c - x✝¹) * (y - y0) ^ x✝¹ -/ ring
  rw [this,Finset.sum_range_succ',pow_zero,mul_one,add_sub_cancel_right]
  --> ⊢ |∑ k ∈ Rg (K - 1), (∑ c ∈ Rg K, …) * (y - y0) ^ (k + 1)| ≤ ∑ k ∈ Rg (K - 1), |∑ c ∈ Rg K, P c * ch c (k + 1) * y0 ^ (c - (k + 1))| * h ^ (k + 1)
  refine (Finset.abs_sum_le_sum_abs _ _).trans ?_; simp only [abs_mul,abs_pow]; /-> ⊢ ∑ x ∈ Rg (K - 1), |∑ c ∈ Rg K, P c * ch c (x + 1) * y0 ^ (c - (x + 1))| * |y - y0| ^ (x + 1) ≤ … -/ gcongr
lemma nmul {x y a b r s : ℝ} (h : |x-a|≤r) (k : |y-b|≤ s) : |x*y-a*b|≤|a| *s+r*(|b|+s) := by
  rw [show x*y-a*b=a*(y-b)+(x-a)*(b+(y-b)) by ring]
  exact norm_add_le_of_le (E:=ℝ) (norm_mul_le_of_le le_rfl k) (norm_mul_le_of_le h (norm_add_le_of_le le_rfl k))
lemma plo_le {x y a b r s : ℝ} (h : |x-a|≤r) (k : |y-b|≤ s) : plo a r b s≤x*y := by have := (abs_le.1 (nmul h k)).1; unfold plo; /-> this : -(|a| * s + r * (|b| + s)) ≤ x * y - a * b  ⊢ a * b - |a| * s - r * (|b| + s) ≤ x * y -/ linarith
lemma bnd_le {c e l d : ℝ} (hc : 0<c) (he : 0≤e) (hd : 0<d) (h : l≤d) (k : 0<e∨0<l) : c*d⁻¹≤e*d⁻¹^2+bnd c e l := by
  have p : 0 < max (c*l) (4*e) := by rcases k with k|k <;> positivity
  unfold bnd; rcases max_choice (c*l) (4*e) with u|u <;> rw [u] at p ⊢
  --> p : 0 < c * l;  u : max (c * l) (4 * e) = c * l  ⊢ c * d⁻¹ ≤ e * d⁻¹ ^ 2 + c ^ 2 / (c * l)
  · have : 0<l := by nlinarith
    refine le_add_of_nonneg_of_le (by positivity) ?_; field_simp; /-> ⊢ l ≤ d -/ exact h
  --> p : 0 < 4 * e;  u : max (c * l) (4 * e) = 4 * e  ⊢ c * d⁻¹ ≤ e * d⁻¹ ^ 2 + c ^ 2 / (4 * e)
  · have : 0<e := by linarith
    field_simp; /-> ⊢ c * d * e * 4 ≤ e ^ 2 * 4 + c ^ 2 * d ^ 2 -/ nlinarith [sq_nonneg (c*d-2*e)]
lemma cell (H : Facts) {w : ℝ} (a : 0≤w) (b : w≤2) : ∃ n<NC, 0≤wl n ∧ wl n≤w ∧ w≤wl (n+1) ∧ |w-wm n|≤1/NC := by
  have p := H.2.2.1; have q : (0:ℝ)<NC := by exact_mod_cast p
  --> p : 0 < NC
  obtain ⟨n,h,u,v⟩ : ∃ n<NC, (n:ℝ)≤w*NC/2 ∧ w*NC/2≤n+1 := by
    rcases b.eq_or_lt with rfl|b
    --> a : 0 ≤ 2;  b : 2 ≤ 2  ⊢ ∃ n < NC, ↑n ≤ 2 * ↑NC / 2 ∧ 2 * ↑NC / 2 ≤ ↑n + 1
    · exact ⟨NC-1,by omega,by simp,by simp [Nat.cast_pred p]⟩
    --> b : w < 2
    · exact ⟨⌊w*NC/2⌋₊,(Nat.floor_lt (by positivity)).2 (by nlinarith),Nat.floor_le (by positivity),(Nat.lt_floor_add_one _).le⟩
  simp only [wm,wl,abs_le]; push_cast
  --> ⊢ ∃ n < NC, 0 ≤ 2 * ↑n / ↑NC ∧ 2 * ↑n / ↑NC ≤ w ∧ w ≤ 2 * (↑n + 1) / ↑NC ∧ -(1 / ↑NC) ≤ w - (2 * ↑n / ↑NC + 1 / ↑NC) ∧ w - (2 * ↑n / ↑NC + 1 / ↑NC) ≤ 1 / ↑NC
  refine ⟨n,h,by positivity,?_,?_,?_,?_⟩ <;> field_simp <;> linarith
def dotS (x y : Space) : ℝ := (zz x*conj (zz y)).re+(xx x*xx y+yy x*yy y)
lemma dotS_e (x y) : 2-2*dotS x y=(om x*om y*‖x-y‖)^2 := by
  simp only [mul_pow,om_sq,nsq]; simp [dotS,zz,xx,yy]; unfold ww; field_simp; /-> ⊢ (1 + (x.ofLp 0 ^ 2 + x.ofLp 1 ^ 2 + x.ofLp 2 ^ 2)) * (1 + (y.ofLp 0 ^ 2 + y.ofLp 1 ^ 2 + y.ofLp 2 ^ 2)) - (2 ^ 2 * (x.ofLp 0 * y.ofLp 0 + x.ofLp 1 * y.ofLp 1) + (2 ^ 2 * x.ofLp 2 * y.ofLp 2 + (2 - (1 + (x.ofLp 0 ^ 2 + x.ofLp 1 ^ 2 + x.ofLp 2 ^ 2))) * (2 - (1 + (y.ofLp 0 ^ 2 + y.ofLp 1 ^ 2 + y.ofLp 2 ^ 2))))) = 2 * ((x.ofLp 0 - y.ofLp 0) ^ 2 + (x.ofLp 1 - y.ofLp 1) ^ 2 + (x.ofLp 2 - y.ofLp 2) ^ 2) -/ ring
lemma dotS_s (x) : dotS x x=1 := by have := dotS_e x x; simp at this; /-> this : 2 - 2 * dotS x x = 0 -/ linarith
lemma dotS_c (x y) : dotS x y=dotS y x := by simp [dotS]; /-> ⊢ (zz x).re * (zz y).re + (zz x).im * (zz y).im + (xx x * xx y + yy x * yy y) = (zz y).re * (zz x).re + (zz y).im * (zz x).im + (xx y * xx x + yy y * yy x) -/ ring
lemma dotS_l (x y) : -1≤dotS x y := by
  have a := dotS_s x; have b := dotS_s y; simp [dotS] at *
  --> a : (zz x).re * (zz x).re + (zz x).im * (zz x).im + (xx x * xx x + yy x * yy x) = 1
  --> b : (zz y).re * (zz y).re + (zz y).im * (zz y).im + (xx y * xx y + yy y * yy y) = 1
  --> ⊢ -1 ≤ (zz x).re * (zz y).re + (zz x).im * (zz y).im + (xx x * xx y + yy x * yy y)
  nlinarith [sq_nonneg ((zz x).re+(zz y).re),sq_nonneg ((zz x).im+(zz y).im),sq_nonneg (xx x+xx y),sq_nonneg (yy x+yy y)]
lemma nsum {ι : Type} (s : Finset ι) (g : ι→ℝ) (V : ι→ℂ) : Complex.normSq (∑ r∈s, g r*V r)=∑ r∈s, ∑ t∈s, g r*g t*(conj (V r)*V t).re := by
  simp only [Complex.normSq_apply,Complex.re_sum,Complex.im_sum,Finset.sum_mul_sum,←Finset.sum_add_distrib]; sc; sc; simp; /-> x✝³ : ι;  x✝² : x✝³ ∈ s;  x✝¹ : ι;  x✝ : x✝¹ ∈ s  ⊢ g x✝³ * (V x✝³).re * (g x✝¹ * (V x✝¹).re) + g x✝³ * (V x✝³).im * (g x✝¹ * (V x✝¹).im) = g x✝³ * g x✝¹ * ((V x✝³).re * (V x✝¹).re + (V x✝³).im * (V x✝¹).im) -/ ring
lemma df_e (a b : ℕ) : df a b=((a:ℤ)-b).natAbs := by unfold df; omega
lemma kern {N} (x : Cfg N) (L : ℕ) (hL : L≤20) (p : ℕ→ℝ) (F : ℕ→ℕ→ℕ→ℝ)
    (h : ∀ b, b<81 → psd (tri (L-df b 40)) fun r t=>(∑ n∈Rg L, ∑ i∈Rg (n+1), ∑ j∈Rg (i+1), ∑ l∈Rg (n-i+1), if b=40+j-(i-j) then p n*ch n i*ch i j*ch (n-i) l/2.0^i*gk (min j (i-j)) (ix l (n-i-l)) r*gk (min j (i-j)) (ix l (n-i-l)) t else 0)-∑ k∈Rg (tri (L-df b 40)), F b k r*F b k t) :
    ∑ b∈Rg 81, ∑ k∈Rg (tri (L-df b 40)), Complex.normSq (∑ a, Zm (b-40) (x a)*((om (x a)*ev (L-df b 40) (F b k) (x a):ℝ):ℂ))≤∑ a, ∑ c, om (x a)*om (x c)*∑ n∈Rg L, p n*dotS (x a) (x c)^n := by
  let V (b r : ℕ) : ℂ := ∑ a, Zm (b-40) (x a)*om (x a)*mon r (x a)
  have e (b:ℕ) D P : ∑ a, Zm (b-40) (x a)*((om (x a)*ev D P (x a):ℝ):ℂ)=∑ r∈Rg (tri D), (P r:ℂ)*V b r := by
    simp only [V,ev]; push_cast; simp only [Finset.mul_sum]; rw [Finset.sum_comm]; sc; sc; /-> x✝² : x✝³ ∈ Rg (tri D);  x✝¹ : Fin N;  x✝ : x✝¹ ∈ Finset.univ  ⊢ Zm (↑b - 40) (x x✝¹) * (↑(om (x x✝¹)) * (↑(P x✝³) * ↑(mon x✝³ (x x✝¹)))) = ↑(P x✝³) * (Zm (↑b - 40) (x x✝¹) * ↑(om (x x✝¹)) * ↑(mon x✝³ (x x✝¹))) -/ ring
  have m (s t : Finset ℕ) (f : ℕ→ℕ→ℕ→ℝ) : ∑ a∈s, ∑ b∈s, ∑ c∈t, f a b c=∑ c∈t, ∑ a∈s, ∑ b∈s, f a b c := Finset.sum_comm_cycle
  have k b (hb : b∈Rg 81) := PSD.c (s:=Rg _) (h b (mr hb)) (V b)
  --> k : ∀ b ∈ Rg 81, 0 ≤ ∑ a ∈ Rg (tri (L - df b 40)), ∑ b_1 ∈ Rg (tri (L - df b 40)), ((∑ n ∈ Rg L, ∑ i ∈ Rg (n + 1), ∑ j ∈ Rg (i + 1), ∑ l ∈ Rg (n - i + 1), if b = 40 + j - (i - j) then p n * ch n i * ch i j * ch (n - i) l / 2.0 ^ i * gk (min j (i - j)) (ix l (n - i - l)) a * gk (min j (i - j)) (ix l (n - i - l)) b_1 else 0) - ∑ k ∈ Rg (tri (L - df b 40)), F b k a * F b k b_1) * ((starRingEnd ℂ) (V b a) * V b b_1).re
  simp only [sub_mul,Finset.sum_sub_distrib,sub_nonneg,Finset.sum_mul] at k
  refine (Finset.sum_le_sum fun b hb=>le_trans (le_of_eq (by simp only [e,nsum]; exact (m _ _ _).symm)) (k b hb)).trans_eq ?_
  clear k h
  have m (f : ℕ→ℕ→ℕ→ℕ→ℝ) (s : Finset ℕ) : ∑ b∈Rg 81, ∑ r∈Rg (tri (L-df b 40)), ∑ t∈Rg (tri (L-df b 40)), ∑ n∈s, f b r t n=∑ n∈s, ∑ b∈Rg 81, ∑ r∈Rg (tri (L-df b 40)), ∑ t∈Rg (tri (L-df b 40)), f b r t n := by simp only [Finset.sum_comm (t:=s)]
  let g (n i j l : ℕ) (x : Space) : ℂ := zz x^j*conj (zz x)^(i-j)*(xx x^l*yy x^(n-i-l))
  have d n x y : dotS x y^n=∑ i∈Rg (n+1), ∑ j∈Rg (i+1), ∑ l∈Rg (n-i+1), ch n i*ch i j*ch (n-i) l/2^i*(conj (g n i j l x)*g n i j l y).re := by
    simp only [←Complex.re_ofReal_mul,←Complex.re_sum]; rw [←Complex.ofReal_re (_^n)]; congr 1
    --> ⊢ ↑(dotS x y ^ n) = ∑ i ∈ Rg (n + 1), ∑ i_1 ∈ Rg (i + 1), ∑ i_2 ∈ Rg (n - i + 1), ↑(ch n i * ch i i_1 * ch (n - i) i_2 / 2 ^ i) * ((starRingEnd ℂ) (g n i i_1 i_2 x) * g n i i_1 i_2 y)
    rw [dotS_c,dotS]; push_cast; rw [Complex.re_eq_add_conj,add_pow]; sc; rw [div_pow,add_pow,add_pow,Finset.sum_div,Finset.sum_mul_sum]; simp only [Finset.sum_mul]; sc; sc; simp [g,ch]; /-> e : ∀ (b D : ℕ) (P : ℕ → ℝ), ∑ a, Zm (↑b - 40) (x✝⁶ a) * ↑(om (x✝⁶ a) * ev D P (x✝⁶ a)) = ∑ r ∈ Rg (tri D), ↑(P r) * V b r;  x✝⁴ : x✝⁵ ∈ Rg (n + 1);  x✝² : x✝³ ∈ Rg (x✝⁵ + 1);  x✝ : x✝¹ ∈ Rg (n - x✝⁵ + 1)  ⊢ (long) -/ ring
  simp only [d,Finset.mul_sum]
  rw [m,Finset.sum_comm_cycle (s:=.univ)]; sc n hn
  --> n : ℕ;  hn : n ∈ Rg L  ⊢ (long)
  rw [m,Finset.sum_comm_cycle (s:=.univ)]; sc i hi
  --> i : ℕ;  hi : i ∈ Rg (n + 1)  ⊢ (long)
  rw [m,Finset.sum_comm_cycle (s:=.univ)]; sc j hj
  --> j : ℕ;  hj : j ∈ Rg (i + 1)  ⊢ (long)
  rw [m,Finset.sum_comm_cycle (s:=.univ)]; sc l hl
  --> l : ℕ;  hl : l ∈ Rg (n - i + 1)  ⊢ (long)
  simp only [Finset.mem_range] at hn hi hj hl
  --> hn : n < L;  hi : i < n + 1;  hj : j < i + 1;  hl : l < n - i + 1  ⊢ (long)
  rw [Finset.sum_eq_single_of_mem (40+j-(i-j)) (by simp; omega) (by simp +contextual)]
  trans p n*ch n i*ch i j*ch (n-i) l/2^i*Complex.normSq (∑ a, om (x a)*g n i j l (x a))
  swap; rw [nsum]; simp only [Finset.mul_sum]; sc; sc; /-> x✝³ : Fin N;  x✝² : x✝³ ∈ Finset.univ;  x✝¹ : Fin N;  x✝ : x✝¹ ∈ Finset.univ  ⊢ p n * ch n i * ch i j * ch (n - i) l / 2 ^ i * (om (x x✝³) * om (x x✝¹) * ((starRingEnd ℂ) (g n i j l (x x✝³)) * g n i j l (x x✝¹)).re) = om (x x✝³) * om (x x✝¹) * (p n * (ch n i * ch i j * ch (n - i) l / 2 ^ i * ((starRingEnd ℂ) (g n i j l (x x✝³)) * g n i j l (x x✝¹)).re)) -/ ring
  have := e (40+j-(i-j)) (L-df (40+j-(i-j)) 40) (gk (min j (i-j)) (ix l (n-i-l)))
  --> this : ∑ a, Zm (↑(40 + j - (i - j)) - 40) (x a) * ↑(om (x a) * ev (L - df (40 + j - (i - j)) 40) (gk (min j (i - j)) (ix l (n - i - l))) (x a)) = ∑ r ∈ Rg (tri (L - df (40 + j - (i - j)) 40)), ↑(gk (min j (i - j)) (ix l (n - i - l)) r) * V (40 + j - (i - j)) r
  --> ⊢ (long)
  rw [show ∑ a, om (x a)*g n i j l (x a)=_ from Eq.trans ?_ this,nsum]
  · simp only [Finset.mul_sum,if_true,two0]; sc; sc; /-> x✝² : x✝³ ∈ Rg (tri (L - df (40 + j - (i - j)) 40));  x✝ : x✝¹ ∈ Rg (tri (L - df (40 + j - (i - j)) 40))  ⊢ (long) -/ ring
  --> ⊢ ∑ a, ↑(om (x a)) * g n i j l (x a) = ∑ a, Zm (↑(40 + j - (i - j)) - 40) (x a) * ↑(om (x a) * ev (L - df (40 + j - (i - j)) 40) (gk (min j (i - j)) (ix l (n - i - l))) (x a))
  sc; rw [show gk (min j (i-j)) (ix l (n-i-l))=cnv (2*min j (i-j)+1) (Rho (min j (i-j))) (dg (ix l (n-i-l))+1) (fun t=>if t=ix l (n-i-l) then 1.0 else 0) from rfl,ev_cnv _ _ _ _ _ _ (by simp only [dg_ix,df]; omega),ev_Rho]
  --> x✝¹ : Fin N;  x✝ : x✝¹ ∈ Finset.univ
  --> ⊢ ↑(om (x x✝¹)) * g n i j l (x x✝¹) = Zm (↑(40 + j - (i - j)) - 40) (x x✝¹) * ↑(om (x x✝¹) * (rr (x x✝¹) ^ min j (i - j) * ev (dg (ix l (n - i - l)) + 1) (fun t => if t = ix l (n - i - l) then 1.0 else 0) (x x✝¹)))
  simp only [g]; rw [Zm_p j (i-j) (((40+j-(i-j):ℕ):ℤ)-40) _ _ (by omega) rfl]; simp [ev,lt_tri,one0,mon_ix]; /-> ⊢ ↑(om (x x✝¹)) * (… * ↑(rr (x x✝¹)) ^ min j (i - j) * (↑(xx (x x✝¹)) ^ l * ↑(yy (x x✝¹)) ^ (n - i - l))) = Zm (↑(40 + j - (i - j)) - 40) (x x✝¹) * (↑(om (x x✝¹)) * (↑(rr (x x✝¹)) ^ min j (i - j) * (↑(xx (x x✝¹)) ^ l * ↑(yy (x x✝¹)) ^ (n - i - l)))) -/ ring
end
end

section
open MeasureTheory Filter Topology Numerics
set_option maxHeartbeats 1000000
noncomputable section
def gB (s : ℕ) (f g : ℕ→ℝ) : ℝ := ∑ a∈Rg (gn s), ∑ b∈Rg (gn s), f a*gS s a b*g b
lemma gp_c (s a b) : gp s a b=gp s b a := add_comm _ _
lemma gS_c (s a b) : gS s a b=gS s b a := by simp only [gS,gp_c s a,gd,mul_comm (ga s a),sub_sq_comm (gc s a _)]
lemma gP_c (s a b k) : gP s a b k=gP s b a k := by simp only [gP,gp,add_comm]
lemma gB_c (s f g) : gB s f g=gB s g f := by rw [gB,Finset.sum_comm]; sc; sc; rw [gS_c]; /-> x✝² : x✝³ ∈ Rg (gn s);  x✝ : x✝¹ ∈ Rg (gn s)  ⊢ f x✝¹ * gS s x✝³ x✝¹ * g x✝³ = g x✝³ * gS s x✝³ x✝¹ * f x✝¹ -/ ring
lemma gs_o (s) (h : ∀ i<9, 0<gN s i) (i) : i<9 → ∀ j< i, gB s (gs s i) (gs s j)=0 := by
  induction i using Nat.strong_induction_on with | _ i ih => ?_
  --> ih : ∀ m < i, m < 9 → ∀ j < m, gB s (gs s m) (gs s j) = 0
  intro hi j hj
  --> hi : i < 9;  j : ℕ;  hj : j < i
  have e c : gs s i c=gv s i c-∑ k∈Rg i, gB s (gv s i) (gs s k)/gN s k*gs s k c := by rw [gs]; /-> ⊢ gv s i c - ∑ j ∈ Rg i, ((∑ a ∈ Rg (gn s), ∑ b ∈ Rg (gn s), gv s i a * gS s a b * gs s j b) / ∑ a ∈ Rg (gn s), ∑ b ∈ Rg (gn s), gs s j a * gS s a b * gs s j b) * gs s j c = … -/ rfl
  have : gB s (gs s i) (gs s j)=gB s (gv s i) (gs s j)-∑ k∈Rg i, gB s (gv s i) (gs s k)/gN s k*gB s (gs s k) (gs s j) := by
    rw [gB]; simp only [e,sub_mul,Finset.sum_sub_distrib,Finset.sum_mul]; congr 1; rw [Finset.sum_comm_cycle]; sc k _
    --> k : ℕ;  a✝ : k ∈ Rg i
    --> ⊢ ∑ x ∈ Rg (gn s), ∑ y ∈ Rg (gn s), gB s (gv s i) (gs s k) / gN s k * gs s k x * gS s x y * gs s j y = …
    generalize gB s (gv s i) (gs s k)/gN s k=t; /-> t : ℝ  ⊢ ∑ x ∈ Rg (gn s), ∑ y ∈ Rg (gn s), t * gs s k x * gS s x y * gs s j y = t * gB s (gs s k) (gs s j) -/ simp only [gB,Finset.mul_sum,mul_assoc]
  rw [this,Finset.sum_eq_single_of_mem j (by simpa)]
  --> ⊢ gB s (gv s i) (gs s j) - gB s (gv s i) (gs s j) / gN s j * gB s (gs s j) (gs s j) = 0
  · exact sub_eq_zero.2 (div_mul_cancel₀ _ (h j (by omega)).ne').symm
  --> ⊢ ∀ b ∈ Rg i, b ≠ j → gB s (gv s i) (gs s b) / gN s b * gB s (gs s b) (gs s j) = 0
  intro k a n; have := mr a
  --> k : ℕ;  a : k ∈ Rg i;  n : k ≠ j;  this : k < i
  --> ⊢ gB s (gv s i) (gs s k) / gN s k * gB s (gs s k) (gs s j) = 0
  rcases n.lt_or_gt with l|l
  --> l : k < j
  · rw [gB_c s (gs s k),ih j hj (by omega) k l,mul_zero]
  --> l : j < k
  · rw [ih k this (by omega) j l,mul_zero]
lemma hf (H : Facts) (s) (hs : s<3) {E} (h : Bd (2*hU s) (hU s) 1 [(hZ s 0,ax (hz 0)),(hZ s 1,ax (hz 1))] E) : E≤EH s := by
  let C a : Space := !₂[gc s a 0,gc s a 1,gc s a 2]
  let g a := gau (ga s a) (C a)
  let P a b := mid (ga s a) (ga s b) (C a) (C b)
  let K a b := gau (ga s a*ga s b/(ga s a+ga s b)) (C b) (C a)
  let R := Rg (gn s)
  have p {a b} (u : a∈R) (v : b∈R) : 0<ga s a+ga s b := add_pos (fh0 H s hs a (mr u)) (fh0 H s hs b (mr v))
  have eS a b : gS s a b=K a b*√(Real.pi/(ga s a+ga s b))^3 := by simp only [K,gau,nsq]; /-> ⊢ gS s a b = Real.exp (-(ga s a * ga s b / (ga s a + ga s b)) * ((C a - C b).ofLp 0 ^ 2 + (C a - C b).ofLp 1 ^ 2 + (C a - C b).ofLp 2 ^ 2)) * √(Real.pi / (ga s a + ga s b)) ^ 3 -/ simp [gS,gp,gd,Finset.sum_range_succ,C]
  have m {a b} (u : a∈R) (v : b∈R) x : g a x*g b x=K a b*gau (ga s a+ga s b) (P a b) x := gau_m (p u v) _ _ x
  have eP a b (k : Fin 3) : P a b k=gP s a b k := by fin_cases k <;> simp [P,mid,C,gP,gp] <;> ring
  let c (i : Fin (2*hU s)) := gC s i
  have := slater h (fun i x=>∑ a∈R, c i a*g a x) (fun i=>.sum fun a _=>contDiff_const.mul (contDiff_const.mul ((contDiff_id.sub contDiff_const).norm_sq ℝ)).exp) (fun k i x=>∑ a∈R, c i a*(-2*ga s a*(x k-C a k)*g a x)) (fun k i x=>HasDerivAt.fun_sum fun a _=>(gau_d k _ _ x).const_mul _)
    (fun i j=>(HI.bil R (c i) (c j) (fun _=>1) g g (M:=gS s) fun a u b v=>(gau_2 (p u v) _ _).eq (fun _=>one_mul _) (eS a b)).eq (fun _=>(one_mul _).symm) rfl)
    (fun k i j=>(HI.bil R (c i) (c j) (fun _=>1) (fun a x=> -2*ga s a*(x k-C a k)*g a x) (fun a x=> -2*ga s a*(x k-C a k)*g a x) fun a u b v=>(((gau_i (p u v) (P a b)).2 k (C a k) (C b k)).mul (4*ga s a*ga s b*K a b)).eq (fun x=>by rw [mul_mul_mul_comm,m u v]; ring) rfl).eq (fun _=>(one_mul _).symm) rfl)
    (fun i j=>HI.bil R (c i) (c j) _ g g fun a u b v=>(((gau_v (p u v) (P a b) (ax (hz 0))).mul (hZ s 0*K a b)).add ((gau_v (p u v) (P a b) (ax (hz 1))).mul (hZ s 1*K a b))).eq (fun x=>by rw [m u v]; simp [Vn]; ring) rfl)
    (W:=fun i j k l=>∑ a∈R, ∑ b∈R, c i a*c j b*∑ d∈R, ∑ e∈R, c k d*c l e*eri s a b d e)
    (fun i j k l=>(HI.bil R (c i) (c j) (fun x:Space×Space=>(∑ a∈R, c k a*g a x.2)*(∑ a∈R, c l a*g a x.2)/‖x.1-x.2‖) (fun a x=>g a x.1) (fun a x=>g a x.1) fun a u b v=>(HI.bil R (c k) (c l) (fun x:Space×Space=>g a x.1*g b x.1/‖x.1-x.2‖) (fun a x=>g a x.2) (fun a x=>g a x.2) (M:=eri s a b) fun d w e z=>((gau_w (p u v) (p w z) (P a b) (P d e)).mul (K a b*K d e)).eq (fun x=>by rw [m u v,m w z]; ring) (by simp only [eri,eS,gp,nsq]; simp [Finset.sum_range_succ,eP,-Real.sqrt_div,-Real.sqrt_div']; ring)).eq (fun x=>by ring) rfl).eq (fun x=>by ring) rfl) (fun i j l=>by
      --> i j : Fin (2 * hU s);  l : ↑i < hU s ↔ ↑j < hU s
      --> ⊢ ∑ a ∈ R, ∑ b ∈ R, c i a * c j b * gS s a b = if i = j then 1 else 0
      obtain ⟨a,b⟩ := fh2 H s hs i i.2 j j.2; have d := (fh2 H s hs j j.2 j j.2).1
      --> a : go s ↑i < 9;  b : ↑i = ↑j ∨ go s ↑i ≠ go s ↑j ∨ ↑i / hU s ≠ ↑j / hU s;  d : go s ↑j < 9
      have n := fh1 H s hs
      --> n : ∀ i < 9, 0 < gN s i
      trans gB s (gs s (go s i)) (gs s (go s j))/(√(gN s (go s i))*√(gN s (go s j)))
      --> ⊢ … = gB s (gs s (go s ↑i)) (gs s (go s ↑j)) / (√(gN s (go s ↑i)) * √(gN s (go s ↑j)))
      · simp only [gB,Finset.sum_div,c,gC]; sc; sc; /-> x✝² : x✝³ ∈ Rg (gn s);  x✝ : x✝¹ ∈ Rg (gn s)  ⊢ gs s (go s ↑i) x✝³ / √(gN s (go s ↑i)) * (gs s (go s ↑j) x✝¹ / √(gN s (go s ↑j))) * gS s x✝³ x✝¹ = gs s (go s ↑i) x✝³ * gS s x✝³ x✝¹ * gs s (go s ↑j) x✝¹ / … -/ ring
      --> ⊢ gB s (gs s (go s ↑i)) (gs s (go s ↑j)) / (√(gN s (go s ↑i)) * √(gN s (go s ↑j))) = if i = j then 1 else 0
      split_ifs with e
      --> e : i = j  ⊢ gB s (gs s (go s ↑i)) (gs s (go s ↑j)) / (√(gN s (go s ↑i)) * √(gN s (go s ↑j))) = 1
      · rw [e,Real.mul_self_sqrt (n _ d).le]; /-> ⊢ gB s (gs s (go s ↑j)) (gs s (go s ↑j)) / gN s (go s ↑j) = 1 -/ exact div_self (n _ d).ne'
      --> e : ¬i = j  ⊢ gB s (gs s (go s ↑i)) (gs s (go s ↑j)) / (√(gN s (go s ↑i)) * √(gN s (go s ↑j))) = 0
      have q (i : Fin (2*hU s)) : i/hU s=if i.val<hU s then 0 else 1 := by split <;> apply Nat.div_eq_of_lt_le <;> omega
      simp only [q,l] at b
      --> b : ↑i = ↑j ∨ go s ↑i ≠ go s ↑j ∨ (if ↑j < hU s then 0 else 1) ≠ if ↑j < hU s then 0 else 1
      rcases (by omega : go s i<go s j∨go s j<go s i) with u|u
      --> u : go s ↑i < go s ↑j
      · rw [gB_c,gs_o s n _ d _ u,zero_div]
      --> u : go s ↑j < go s ↑i
      · rw [gs_o s n _ a _ u,zero_div])
  refine this.trans_eq ?_; clear this
  have U a b : gU s a b=∑ i : Fin (2*hU s), if i.val<hU s then c i a*c i b else 0 := Finset.sum_range _
  have W a b : gW s a b=∑ i : Fin (2*hU s), if i.val<hU s then 0 else c i a*c i b := Finset.sum_range _
  have T a b : gT s a b=∑ i, c i a*c i b := by rw [gT,U,W,←Finset.sum_add_distrib]; sc; /-> x✝¹ : Fin (2 * hU s);  x✝ : x✝¹ ∈ Finset.univ  ⊢ ((if ↑x✝¹ < hU s then c x✝¹ a * c x✝¹ b else 0) + if ↑x✝¹ < hU s then 0 else c x✝¹ a * c x✝¹ b) = c x✝¹ a * c x✝¹ b -/ split <;> simp
  have Tc a b : gT s a b=gT s b a := by simp only [T,mul_comm]
  unfold EH; congr 1
  · simp only [Finset.sum_div,Finset.sum_comm (s:=Finset.univ (α:=Fin 3)) (t:=R),←Finset.sum_sub_distrib]; rw [←Finset.sum_comm_cycle]; sc a u; sc b v
    --> a : ℕ;  u : a ∈ Rg (gn s);  b : ℕ;  v : b ∈ Rg (gn s)  ⊢ (long)
    rw [T,Finset.sum_mul]; sc
    --> x✝¹ : Fin (2 * hU s);  x✝ : x✝¹ ∈ Finset.univ  ⊢ (long)
    have := p u v
    --> this : 0 < ga s a + ga s b  ⊢ (long)
    simp only [gH,eS,gp,nsq,Fin.sum_univ_three,Finset.sum_range_succ,Finset.sum_range_zero,PiLp.sub_apply,eP,gd]
    simp only [ax,C,Matrix.cons_val,sub_zero,Fin.val_zero,Fin.val_one,Fin.val_two]
    generalize cou _ _=c1; generalize cou _ _=c2; generalize √_=t; simp only [gP,gp]; field_simp; /-> c1 c2 t : ℝ  ⊢ (long) -/ ring
  --> ⊢ (∑ i, ∑ j, (∑ a ∈ R, ∑ b ∈ R, c i a * c i b * ∑ d ∈ R, ∑ e ∈ R, c j d * c j e * eri s a b d e - if ↑i < hU s ↔ ↑j < hU s then ∑ a ∈ R, ∑ b ∈ R, c i a * c j b * ∑ d ∈ R, ∑ e ∈ R, c j d * c i e * eri s a b d e else 0)) / 2 = (∑ a ∈ Rg (gn s), ∑ b ∈ Rg (gn s), if b < a then 2 * g4 s a b else if b = a then g4 s a b else 0) / 2
  have e1 a b d e : eri s a b d e=eri s a b e d := by simp only [eri,gS_c s d,gp_c s d,gP_c s d]
  have e2 a b d e : eri s a b d e=eri s b a d e := by simp only [eri,gS_c s a,gp_c s a,gP_c s a]
  have G a b : g4 s a b=∑ d∈R, ∑ e∈R, g3 s a b d e := tri_sum _ _ fun d e=>by simp only [g3,gG,e1 a b d,Tc d]; /-> a b d e : ℕ  ⊢ eri s a b e d * (gT s a b * gT s e d - (gU s a e * gU s b d + gW s a e * gW s b d + gU s a d * gU s b e + gW s a d * gW s b e) / 2) = eri s a b e d * (gT s a b * gT s e d - (gU s a d * gU s b e + gW s a d * gW s b e + gU s a e * gU s b d + gW s a e * gW s b d) / 2) -/ ring
  rw [tri_sum _ _ fun a b=>by simp only [G]; sc; sc; simp only [g3,gG,e2 a,Tc a]; ring]; congr 1
  --> ⊢ ∑ i, … = ∑ i ∈ Rg (gn s), ∑ j ∈ Rg (gn s), g4 s i j
  simp only [←Finset.sum_ite_irrel,←mul_boole _ (∑ _∈R, _)]
  --> ⊢ ∑ x, ∑ x_1, (∑ a ∈ R, ∑ b ∈ R, c x a * c x b * ∑ d ∈ R, ∑ e ∈ R, c x_1 d * c x_1 e * eri s a b d e - (∑ a ∈ R, ∑ b ∈ R, c x a * c x_1 b * ∑ d ∈ R, ∑ e ∈ R, c x_1 d * c x e * eri s a b d e) * if ↑x < hU s ↔ ↑x_1 < hU s then 1 else 0) = …
  simp only [Finset.sum_mul,Finset.mul_sum,←Finset.sum_sub_distrib,Finset.sum_comm (s:=Finset.univ (α:=Fin (2*hU s))) (t:=R),G]; sc a _; sc b _
  --> a : ℕ;  a✝¹ : a ∈ Rg (gn s);  b : ℕ;  a✝ : b ∈ Rg (gn s)
  --> ⊢ ∑ x ∈ R, ∑ y ∈ R, ∑ x_1, ∑ x_2, (c x_1 a * c x_1 b * (c x_2 x * c x_2 y * eri s a b x y) - c x_1 a * c x_2 b * (c x_2 x * c x_1 y * eri s a b x y) * if ↑x_1 < hU s ↔ ↑x_2 < hU s then 1 else 0) = ∑ d ∈ R, ∑ e ∈ R, g3 s a b d e
  trans ∑ d∈R, ∑ e∈R, eri s a b d e*(gT s a b*gT s d e-(gU s a e*gU s b d+gW s a e*gW s b d))
  --> ⊢ … = ∑ d ∈ R, ∑ e ∈ R, eri s a b d e * (gT s a b * gT s d e - (gU s a e * gU s b d + gW s a e * gW s b d))
  · sc; sc; simp only [T,U,W,Finset.sum_mul_sum,←Finset.sum_add_distrib,←Finset.sum_sub_distrib]; simp only [Finset.mul_sum]; sc i _; sc j _
    --> x✝² : x✝³ ∈ R;  x✝ : x✝¹ ∈ R;  i : Fin (2 * hU s);  a✝¹ : i ∈ Finset.univ;  j : Fin (2 * hU s)
    --> a✝ : j ∈ Finset.univ
    --> ⊢ (c i a * c i b * (c j x✝³ * c j x✝¹ * eri s a b x✝³ x✝¹) - c i a * c j b * (c j x✝³ * c i x✝¹ * eri s a b x✝³ x✝¹) * if ↑i < hU s ↔ ↑j < hU s then 1 else 0) = eri s a b x✝³ x✝¹ * (c i a * c i b * (c j x✝³ * c j x✝¹) - (((if ↑i < hU s then c i a * c i x✝¹ else 0) * if ↑j < hU s then c j b * c j x✝³ else 0) + (if ↑i < hU s then 0 else c i a * c i x✝¹) * if ↑j < hU s then 0 else c j b * c j x✝³))
    by_cases u : i.val<hU s <;> by_cases v : j.val<hU s <;> simp [u,v] <;> ring
  --> ⊢ ∑ d ∈ R, ∑ e ∈ R, eri s a b d e * (gT s a b * gT s d e - (gU s a e * gU s b d + gW s a e * gW s b d)) = ∑ d ∈ R, ∑ e ∈ R, g3 s a b d e
  apply mul_left_cancel₀ (two_ne_zero' ℝ); rw [two_mul,two_mul]; nth_rw 1 [Finset.sum_comm]
  --> ⊢ ∑ y ∈ R, ∑ x ∈ R, eri s a b x y * (gT s a b * gT s x y - (gU s a y * gU s b x + gW s a y * gW s b x)) + … = ∑ d ∈ R, ∑ e ∈ R, g3 s a b d e + ∑ d ∈ R, ∑ e ∈ R, g3 s a b d e
  simp only [←Finset.sum_add_distrib]; sc d _; sc e _; simp only [g3,gG,e1 a b e,Tc e]; /-> d : ℕ;  a✝¹ : d ∈ R;  e : ℕ;  a✝ : e ∈ R  ⊢ eri s a b d e * (gT s a b * gT s d e - (gU s a d * gU s b e + gW s a d * gW s b e)) + … = eri s a b d e * (gT s a b * gT s d e - (gU s a e * gU s b d + gW s a e * gW s b d + gU s a d * gU s b e + gW s a d * gW s b e) / 2) + eri s a b d e * (gT s a b * gT s d e - (gU s a e * gU s b d + gW s a e * gW s b d + gU s a d * gU s b e + gW s a d * gW s b e) / 2) -/ ring
section
variable {N up : ℕ} {nuc nuc' : List (ℝ×Space)} {τ E : ℝ}
lemma Bd.scale (h : Bd N up τ nuc E) {a : ℝ} (ha : 0<a) (c : Space) (e : ∀ y, Vn nuc' (a•y+c)=Vn nuc y/a) {τ' E'} (ht : τ'=τ*a) (hE : E'=E/a) : Bd N up τ' nuc' E' := by
  intro ψ s p
  --> ψ : Cfg N → ℝ;  s : Sm ψ;  p : Pauli up ψ
  --> ⊢ E' * ∫ (x : Cfg N), ψ x ^ 2 ≤ (τ' * ∫ (x : Fin N → Space), kin ψ x) + ∫ (x : Fin N → Space), coulomb nuc' x * ψ x ^ 2
  let C : Cfg N := fun _=>c
  have := h (fun x=>ψ (a•x+C)) ⟨s.1.comp (by fun_prop),(s.2.comp_homeomorph (Homeomorph.addRight C)).comp_smul ha.ne'⟩ fun i j u v x=>p i j u v (a•x+C)
  --> this : E * ∫ (x : Cfg N), ψ (a • x + C) ^ 2 ≤ (τ * ∫ (x : Fin N → Space), kin (fun x => ψ (a • x + C)) x) + ∫ (x : Fin N → Space), coulomb nuc x * ψ (a • x + C) ^ 2
  obtain ⟨k,kp,I⟩ : ∃ k>0, ∀ f : Cfg N→ℝ, ∫ x, f (a•x+C)=k*∫ x, f x := ⟨(a^Module.finrank ℝ (Cfg N))⁻¹,by positivity,fun f=>by
    --> f : Cfg N → ℝ  ⊢ ∫ (x : Cfg N), f (a • x + C) = (a ^ Module.finrank ℝ (Cfg N))⁻¹ * ∫ (x : Cfg N), f x
    rw [Measure.integral_comp_smul_of_nonneg volume (fun x=>f (x+C)) a (hR:=ha.le),integral_add_right_eq_self]; /-> ⊢ (a ^ Module.finrank ℝ (Cfg N))⁻¹ • ∫ (x : Cfg N), f x = (a ^ Module.finrank ℝ (Cfg N))⁻¹ * ∫ (x : Cfg N), f x -/ rfl⟩
  have K x : kin (fun x=>ψ (a•x+C)) x=a^2*kin ψ (a•x+C) := by
    simp only [kinetic]; rw [HasFDerivAt.fderiv (f:=fun x=>ψ (a•x+C)) ((s.1.differentiable (by simp) _).hasFDerivAt.comp x (((hasFDerivAt_id x).fun_const_smul a).add_const C))]
    --> ⊢ ∑ i, ∑ k, (fderiv ℝ ψ (a • x + C) ∘SL (a • ContinuousLinearMap.id ℝ (Fin N → Space))) (Pi.single i (EuclideanSpace.single k 1)) ^ 2 / (2 * 1) = a ^ 2 * ∑ i, ∑ k, (fderiv ℝ ψ (a • x + C)) (Pi.single i (EuclideanSpace.single k 1)) ^ 2 / (2 * 1)
    simp [Finset.mul_sum,mul_pow,mul_div_assoc]
  have V (x : Cfg N) : coulomb nuc x=a*coulomb nuc' (a•x+C) := by
    simp [cou_e,Vee,C,e,←smul_sub,norm_smul,abs_of_pos ha,←Finset.sum_mul,←Finset.sum_div]; /-> ⊢ ∑ x_1, ∑ x_2 < x_1, ‖x x_1 - x x_2‖⁻¹ - ∑ i, Vn nuc (x i) = a * ((∑ i, ∑ i_1 < i, ‖x i - x i_1‖⁻¹) * a⁻¹ - (∑ i, Vn nuc (x i)) / a) -/ field_simp
  simp only [K,V,mul_assoc,integral_const_mul] at this
  --> this : … ≤ τ * (a ^ 2 * ∫ (a_1 : Fin N → Space), kin ψ (a • a_1 + C)) + a * ∫ (a_1 : Fin N → Space), coulomb nuc' (a • a_1 + C) * ψ (a • a_1 + C) ^ 2
  rw [I fun x=>ψ x^2,I (kin ψ),I fun x=>coulomb nuc' x*ψ x^2] at this
  --> this : E * (k * ∫ (x : Cfg N), ψ x ^ 2) ≤ τ * (a ^ 2 * (k * ∫ (x : Cfg N), kin ψ x)) + a * (k * ∫ (x : Cfg N), coulomb nuc' x * ψ x ^ 2)
  rw [ht,hE,div_mul_eq_mul_div,div_le_iff₀ ha]; apply le_of_mul_le_mul_left _ kp; /-> ⊢ k * (E * ∫ (x : Cfg N), ψ x ^ 2) ≤ k * (((τ * a * ∫ (x : Fin N → Space), kin ψ x) + …) * a) -/ linarith
lemma Bd.same (h : Bd N up τ nuc E) (e : ∀ y, Vn nuc' y=Vn nuc y) : Bd N up τ nuc' E := h.scale one_pos 0 (by simpa) (by simp) (by simp)
lemma Bd.mix {σ F ρ} (h : Bd N up τ nuc E) (k : Bd N up σ nuc F) {a b : ℝ} (u : 0≤a) (v : 0≤b) (w : a+b=1) (l : a*τ+b*σ≤ρ) : Bd N up ρ nuc (a*E+b*F) := fun ψ s p=>by
  --> ⊢ (a * E + b * F) * ∫ (x : Cfg N), ψ x ^ 2 ≤ (ρ * ∫ (x : Fin N → Space), kin ψ x) + ∫ (x : Fin N → Space), coulomb nuc x * ψ x ^ 2
  have : 0≤∫ x, kin ψ x := by unfold kin kinetic; /-> ⊢ 0 ≤ ∫ (x : Fin N → Space), ∑ i, ∑ k, (fderiv ℝ ψ x) (Pi.single i (EuclideanSpace.single k 1)) ^ 2 / (2 * (fun x => 1) i) -/ positivity
  linear_combination a*h ψ s p+b*k ψ s p+(∫ x, kin ψ x)*l+(∫ x, coulomb nuc x*ψ x^2)*w
lemma en_e {ψ : Cfg N→ℝ} (s : Sm ψ) : (molecule N up nuc).energy ψ=(∫ x, kin ψ x)+(∫ x, coulomb nuc x*ψ x^2)+nuclearRepulsion nuc*∫ x, ψ x^2 :=
  ((((HI.add ⟨s.kI,rfl⟩ ⟨s.I (cou_I nuc),rfl⟩).add ⟨s.I (integrable_const (nuclearRepulsion nuc)),integral_const_mul _ _⟩)).eq (fun x=>by simp only [molecule]; ring) rfl).2
lemma Bd.low (h : Bd N up 1 nuc E) : E+nuclearRepulsion nuc∈lowerBounds ((molecule N up nuc).energy '' {ψ | (molecule N up nuc).IsState ψ}) := by
  rintro _ ⟨ψ,⟨a,b,c,d⟩,rfl⟩; have := h ψ ⟨a,b⟩ c; rw [en_e ⟨a,b⟩]; rw [d] at this ⊢; /-> ψ : (Fin N → Space) → ℝ;  a : ContDiff ℝ (↑⊤) ψ;  b : HasCompactSupport ψ;  c : (molecule N up nuc).Allowed ψ;  d : ∫ (x : Fin N → Space), ψ x ^ 2 = 1;  this : E * 1 ≤ (1 * ∫ (x : Fin N → Space), kin ψ x) + ∫ (x : Fin N → Space), coulomb nuc x * ψ x ^ 2  ⊢ E + nuclearRepulsion nuc ≤ ((∫ (x : Fin N → Space), kin ψ x) + ∫ (x : Fin N → Space), coulomb nuc x * ψ x ^ 2) + nuclearRepulsion nuc * 1 -/ linarith
lemma Bd.of (h : ∀ ψ, (molecule N up nuc).IsState ψ → E+nuclearRepulsion nuc≤(molecule N up nuc).energy ψ) : Bd N up 1 nuc E := by
  intro ψ s p
  --> ψ : Cfg N → ℝ;  s : Sm ψ;  p : Pauli up ψ
  --> ⊢ E * ∫ (x : Cfg N), ψ x ^ 2 ≤ (1 * ∫ (x : Fin N → Space), kin ψ x) + ∫ (x : Fin N → Space), coulomb nuc x * ψ x ^ 2
  rcases (by positivity : 0≤∫ x, ψ x^2).eq_or_lt with z|z
  --> z : 0 = ∫ (x : Cfg N), ψ x ^ 2
  · have := (integral_eq_zero_iff_of_nonneg (fun x=>sq_nonneg (ψ x)) (by simpa using s.I (integrable_const 1))).1 z.symm
    --> this : (fun x => ψ x ^ 2) =ᵐ[volume] 0
    rw [←z,integral_eq_zero_of_ae (f:=fun x=>coulomb nuc x*ψ x^2) (this.mono (by simp +contextual)),mul_zero]; unfold kin kinetic; /-> ⊢ 0 ≤ (1 * ∫ (x : Fin N → Space), ∑ i, ∑ k, (fderiv ℝ ψ x) (Pi.single i (EuclideanSpace.single k 1)) ^ 2 / (2 * (fun x => 1) i)) + 0 -/ positivity
  --> z : 0 < ∫ (x : Cfg N), ψ x ^ 2
  obtain ⟨c,e⟩ : ∃ c:ℝ, c^2=(∫ x, ψ x^2)⁻¹ := ⟨_,Real.sq_sqrt (by positivity)⟩
  have S : Sm fun x=>c*ψ x := ⟨contDiff_const.mul s.1,s.2.mul_left⟩
  have n : ∫ x, (c*ψ x)^2=1 := by simp [mul_pow,integral_const_mul,e,z.ne']
  have := h _ ⟨S.1,S.2,fun i j u v x=>by simp [p i j u v],n⟩
  --> this : E + nuclearRepulsion nuc ≤ (molecule N up nuc).energy fun x => c * ψ x
  have K x : kin (fun x=>c*ψ x) x=c^2*kin ψ x := by simp [kinetic,fderiv_const_mul (s.1.differentiable (by simp) x),Finset.mul_sum,mul_pow,mul_div_assoc]
  rw [en_e S,n] at this; simp only [K,mul_pow,mul_left_comm _ (c^2),integral_const_mul] at this
  --> this : E + nuclearRepulsion nuc ≤ ((c ^ 2 * ∫ (a : Fin N → Space), kin ψ a) + c ^ 2 * ∫ (a : Fin N → Space), coulomb nuc a * ψ a ^ 2) + nuclearRepulsion nuc * 1
  rw [←le_div_iff₀ z,div_eq_inv_mul,←e]; /-> ⊢ E ≤ c ^ 2 * ((1 * ∫ (x : Fin N → Space), kin ψ x) + ∫ (x : Fin N → Space), coulomb nuc x * ψ x ^ 2) -/ linarith
lemma g_up {U} (h : Bd N up 1 nuc E) (k : ∀ E, Bd N up 1 nuc E → E≤U) : (molecule N up nuc).groundEnergy≤U+nuclearRepulsion nuc :=
  sub_le_iff_le_add.1 (k _ (.of fun ψ s=>by rw [sub_add_cancel]; /-> ⊢ (molecule N up nuc).groundEnergy ≤ (molecule N up nuc).energy ψ -/ exact csInf_le ⟨_,h.low⟩ ⟨ψ,s,rfl⟩))
lemma g_lo {U} (h : Bd N up 1 nuc E) (k : ∀ E, Bd N up 1 nuc' E → E≤U) : E+nuclearRepulsion nuc≤(molecule N up nuc).groundEnergy := by
  refine le_csInf ?_ h.low; by_contra n
  --> n : ¬((molecule N up nuc).energy '' {ψ | (molecule N up nuc).IsState ψ}).Nonempty  ⊢ False
  linarith [k (U+1) (.of fun ψ s=>(n ⟨_,ψ,s,rfl⟩).elim)]
lemma bd_any (A B : Space) : Bd N up 1 [(10,A),(6,B)] (-N*1000) := by
  refine assemble up _ _ 0 _ ∅ 0 0 (fun _=>1000) (.const _) (fun _=>0) (.const _) (fun v a cs=>?_) (by simp) fun x _=>by simp [Vee]; /-> x : Cfg N;  x✝ : ∀ (i j : Fin N), i ≠ j → x i ≠ x j  ⊢ 0 ≤ ∑ x_1, ∑ x_2 < x_1, ‖x x_1 - x x_2‖⁻¹ -/ positivity
  --> v : Space → ℝ;  a : Dv v;  cs : HasCompactSupport v
  --> ⊢ ∑ a ∈ ∅, ((starRingEnd ℂ) (ell (fun y => v y / ww y) (0 a)) * ell (fun y => v y / ww y) (0 a)).re ≤ 1 / 2 * QQ v + ∫ (y : Space), (1000 - Vn [(10, A), (6, B)] y) * (v y / ww y) ^ 2 ∂nu
  have I := (nu_I _).1 (BC.imul ((integrable_const 1000).sub' (Vn_I [(10,A),(6,B)])) ((BC.cs (f:=fun x=>v x/ww x) (a.bc.1.div ww_c fun x=>(ww_pos x).ne') (cs.mono fun x=>by simp +contextual)).pow 2))
  --> I : Integrable (fun x => ww x ^ 3 * ((1000 - Vn [(10, A), (6, B)] x) * (v x / ww x) ^ 2)) volume
  obtain ⟨i,u⟩ := hardy a A; obtain ⟨j,w⟩ := hardy a B
  --> i : Integrable (fun x => (om x * v x) ^ 2 / ‖x - A‖ ^ 2) volume
  --> u : ∫ (x : Space), (om x * v x) ^ 2 / ‖x - A‖ ^ 2 ≤ 4 * Kf fun x => om x * v x
  --> j : Integrable (fun x => (om x * v x) ^ 2 / ‖x - B‖ ^ 2) volume
  --> w : ∫ (x : Space), (om x * v x) ^ 2 / ‖x - B‖ ^ 2 ≤ 4 * Kf fun x => om x * v x
  have := integral_mono ((i.fun_add j).const_mul (-1/16)) I fun x=>by
    --> x : Space
    --> ⊢ -1 / 16 * ((om x * v x) ^ 2 / ‖x - A‖ ^ 2 + (om x * v x) ^ 2 / ‖x - B‖ ^ 2) ≤ ww x ^ 3 * ((1000 - Vn [(10, A), (6, B)] x) * (v x / ww x) ^ 2)
    have := om_pos x
    --> this : 0 < om x
    simp only [Vn,List.map,List.sum_cons,List.sum_nil,div_eq_mul_inv,←inv_pow,←om_sq]; generalize ‖x-A‖⁻¹=s,‖x-B‖⁻¹=t
    --> s t : ℝ
    --> ⊢ -1 * 16⁻¹ * ((om x * v x) ^ 2 * s ^ 2 + (om x * v x) ^ 2 * t ^ 2) ≤ (om x ^ 2) ^ 3 * ((1000 - (10 * s + (6 * t + 0))) * (v x * (om x)⁻¹ ^ 2) ^ 2)
    rw [←sub_nonneg]; /-> ⊢ 0 ≤ … - -1 * 16⁻¹ * ((om x * v x) ^ 2 * s ^ 2 + (om x * v x) ^ 2 * t ^ 2) -/ exact (by positivity : 0≤(om x*v x)^2*((s/4-20)^2+(t/4-12)^2+456)).trans_eq (by field_simp; /-> ⊢ v x ^ 2 * ((s - 4 * 20) ^ 2 + (t - 4 * 12) ^ 2 + 4 ^ 2 * 456) * 16 = v x ^ 2 * 4 ^ 2 * ((1000 - (s * 10 + (t * 6 + 0))) * 16 - -(s ^ 2 + t ^ 2)) -/ ring)
  --> this : ∫ (x : Space), -1 / 16 * ((om x * v x) ^ 2 / ‖x - A‖ ^ 2 + (om x * v x) ^ 2 / ‖x - B‖ ^ 2) ≤ ∫ (x : Space), ww x ^ 3 * ((1000 - Vn [(10, A), (6, B)] x) * (v x / ww x) ^ 2)
  rw [integral_const_mul,integral_add i j] at this
  --> this : -1 / 16 * ((∫ (a : Space), (om a * v a) ^ 2 / ‖a - A‖ ^ 2) + ∫ (a : Space), (om a * v a) ^ 2 / ‖a - B‖ ^ 2) ≤ …
  rw [nu_i,QQ,Finset.sum_empty,mul_left_comm,←mul_add]; /-> ⊢ 0 ≤ c0 * ((1 / 2 * Kf fun x => om x * v x) + ∫ (x : Space), ww x ^ 3 * ((1000 - Vn [(10, A), (6, B)] x) * (v x / ww x) ^ 2)) -/ exact mul_nonneg c0_pos.le (by linarith)
def dia (z w : ℝ) : List (ℝ×Space) := [(10,ax z),(6,ax w)]
lemma ax0 : ax 0=0 := by ext i; fin_cases i <;> rfl
lemma Bd.dia {z w u} (h : Bd N up τ (dia z w) E) {a : ℝ} (ha : 0<a) (e : u=a*(w-z)) {τ' E'} (ht : τ'=τ*a) (hE : E'=E/a) : Bd N up τ' (dia 0 u) E' :=
  h.scale ha (-a•ax z) (fun y=>by
    --> ⊢ Vn (_root_.dia 0 u) (a • y + -a • ax z) = Vn (_root_.dia z w) y / a
    have k w u (e : u=a*(w-z)) : a•y+ -a•ax z-ax u=a•(y-ax w) := by ext i; fin_cases i <;> simp [ax,e]; /-> ⊢ a * y.ofLp 2 + -(a * z) - a * (w - z) = a * (y.ofLp 2 - w) -/ ring
    simp only [Vn,_root_.dia,List.map,k w u e,k z 0 (by simp)]; simp [norm_smul,abs_of_pos ha]; ring) ht hE
lemma Bd.atom {Z} (h : Bd N up τ [(Z,ax 0)] E) (p : 0<τ) : Bd N up 1 [(Z,0)] (E*τ) :=
  h.scale (inv_pos.2 p) 0 (fun y=>by simp [Vn,ax0,norm_smul,abs_of_pos p]; field_simp) (by field_simp) (by simp)
lemma rep {t} (h : 0<t) : nuclearRepulsion (dia 0 t)=60/t := by
  simp [dia,nuclearRepulsion,ax0]; rw [←Real.sqrt_sq (norm_nonneg _),nsq]; simp [ax,h.le]; /-> ⊢ 10 * 6 / t = 60 / t -/ norm_num
lemma final {r R T E1 E2 a b Ua Ub U : ℝ} (r0 : 0<r) (rR : r<R) (T0 : 0<T) (h1 : Bd 16 8 (1/r) (dia 0 1) (E1*r)) (h2 : Bd 16 8 (1/R) (dia 0 1) (E2*R))
    (ha : Bd 10 5 1 [(10,0)] a) (hb : Bd 6 3 1 [(6,0)] b) (ua : ∀ E, Bd 10 5 1 [(10,0)] E → E≤Ua) (ub : ∀ E, Bd 6 3 1 [(6,0)] E → E≤Ub) (u : ∀ E, Bd 16 8 1 (dia 0 T) E → E≤U)
    (c1 : U+60/T≤a+b+67) (c2 : Ua+Ub+67<E2+60/R) (c3 : 0≤E1+60/r) (c4 : Ua+Ub+67<0) (c5 : R≤2*r) : R≤quantity ∧ quantity≤T := by
  have a1 := g_lo ha ua; have a2 := g_up ha ua; have b1 := g_lo hb ub; have b2 := g_up hb ub
  --> a1 : a + nuclearRepulsion [(10, 0)] ≤ (molecule 10 5 [(10, 0)]).groundEnergy
  --> a2 : (molecule 10 5 [(10, 0)]).groundEnergy ≤ Ua + nuclearRepulsion [(10, 0)]
  --> b1 : b + nuclearRepulsion [(6, 0)] ≤ (molecule 6 3 [(6, 0)]).groundEnergy
  --> b2 : (molecule 6 3 [(6, 0)]).groundEnergy ≤ Ub + nuclearRepulsion [(6, 0)]
  simp [nuclearRepulsion] at a1 a2 b1 b2
  --> a1 : a ≤ (molecule 10 5 [(10, 0)]).groundEnergy;  a2 : (molecule 10 5 [(10, 0)]).groundEnergy ≤ Ua
  --> b1 : b ≤ (molecule 6 3 [(6, 0)]).groundEnergy;  b2 : (molecule 6 3 [(6, 0)]).groundEnergy ≤ Ub
  have m : curve T≤U+60/T := rep T0 ▸ g_up (nuc:=dia 0 T) (bd_any _ _) u
  refine ⟨le_csInf ⟨T,T0,by linarith⟩ fun t ⟨t0,h⟩=>?_,csInf_le ⟨0,fun _ h=>h.1.le⟩ ⟨T0,by linarith⟩⟩
  --> t : ℝ
  --> x✝ : t ∈ {t | 0 < t ∧ curve t ≤ (molecule 10 5 [(10, 0)]).groundEnergy + (molecule 6 3 [(6, 0)]).groundEnergy + 67}
  --> t0 : 0 < t
  --> h : curve t ≤ (molecule 10 5 [(10, 0)]).groundEnergy + (molecule 6 3 [(6, 0)]).groundEnergy + 67
  --> ⊢ R ≤ t
  by_contra! l
  --> l : t < R  ⊢ False
  have R0 := r0.trans rR
  --> R0 : 0 < R
  obtain ⟨M,e⟩ : ∃ M, Ua+Ub+67=M := ⟨_,rfl⟩
  rw [e] at c2 c4
  --> c4 : M < 0;  c2 : M < E2 + 60 / R
  have k {x y : ℝ} (p : 0≤x) (q : 0≤y) (s : x+y=1) (z : x*(1/r)+y*(1/R)≤1/t) : y*R*(E2+60/R)≤M*t := by
    have : _≤curve t := g_lo ((h1.mix h2 p q s z).dia t0 (u:=t) (by simp) (by field_simp) rfl) u
    --> this : (x * (E1 * r) + y * (E2 * R)) / t + nuclearRepulsion [(10, !₂[0, 0, 0]), (6, !₂[0, 0, t])] ≤ curve t
    rw [show nuclearRepulsion [(10,!₂[0,0,0]),(6,!₂[0,0,t])]=_ from rep t0,←add_div] at this
    --> this : (x * (E1 * r) + y * (E2 * R) + 60) / t ≤ curve t
    have := (div_le_iff₀ t0).1 (this.trans (by linarith : curve t≤M))
    --> this : x * (E1 * r) + y * (E2 * R) + 60 ≤ M * t
    have w := mul_nonneg (mul_nonneg p r0.le) c3
    --> w : 0 ≤ x * r * (E1 + 60 / r)
    rw [mul_assoc,mul_add,mul_div_cancel₀ _ (by positivity)] at w ⊢; /-> w : 0 ≤ x * (r * E1 + 60)  ⊢ y * (R * E2 + 60) ≤ M * t -/ linarith
  by_cases d : t≤r
  --> d : t ≤ r
  · have := k zero_le_one le_rfl (by simp) (by simpa using inv_anti₀ t0 d); /-> this : 0 * R * (E2 + 60 / R) ≤ M * t -/ nlinarith
  --> d : ¬t ≤ r
  have d1 : 0<t-r := by linarith
  have d2 : 0<R-r := by linarith
  have d3 : 0<R-t := by linarith
  have := k (x:=r*(R-t)/(t*(R-r))) (y:=R*(t-r)/(t*(R-r))) (by positivity) (by positivity) (by field_simp; ring) (le_of_eq (by field_simp; /-> ⊢ R - t + (t - r) = R - r -/ ring))
  --> this : R * (t - r) / (t * (R - r)) * R * (E2 + 60 / R) ≤ M * t
  have p : 0<R*(t-r)/(t*(R-r))*R := by positivity
  have q : R*(t-r)/(t*(R-r))*R≤t := by field_simp; /-> ⊢ R ^ 2 * (t - r) ≤ t ^ 2 * (R - r) -/ nlinarith [mul_nonneg d3.le (by nlinarith : 0≤r*R-(R-r)*t)]
  generalize R*(t-r)/(t*(R-r))*R=z at *
  --> z : ℝ;  this : z * (E2 + 60 / R) ≤ M * t;  p : 0 < z;  q : z ≤ t
  nlinarith
end
end
end

section
open MeasureTheory Filter Topology ComplexConjugate Numerics
set_option maxHeartbeats 1000000
set_option maxRecDepth 10000
noncomputable section
def up_n (p : ℕ) (y : ℝ) : ℝ := ∑ c∈Rg (uk_n p), uc_n p c*y^c
lemma up_n_n (H : Facts) (p) {n} {w : ℝ} (h : |w-wm n|≤1/NC) : |up_n p (w-1)-cv_n p n|≤cr_n p n :=
  encl (uk_n p) (by have := fa0_n H; unfold uk_n; split <;> omega) (uc_n p) (y0:=wm n-1) (by simpa using h)
lemma fl_e_n (p) (h : p<2) (D) (k : K_n≤D) (z : 0<D) (x) : ev D (fl_n p) x=up_n p (yy x) := by
  rw [ev_box,Finset.sum_eq_single_of_mem 0 (by simpa) (by simp +contextual [fl_n]),up_n,uk_n,if_pos h,pow_zero,one_mul,←Finset.sum_subset (Finset.range_mono k) (by intro c _ n; rw [Finset.mem_range] at n; /-> c : ℕ;  a✝ : c ∈ Rg D;  n : ¬c < K_n  ⊢ (if 0 + c < D then fl_n p (ix 0 c) else 0) * yy x ^ c = 0 -/ simp [fl_n,n])]
  --> ⊢ ∑ x_1 ∈ Rg K_n, (if 0 + x_1 < D then fl_n p (ix 0 x_1) else 0) * yy x ^ x_1 = ∑ c ∈ Rg K_n, uc_n p c * yy x ^ c
  sc c a; /-> c : ℕ;  a : c ∈ Rg K_n  ⊢ (if 0 + c < D then fl_n p (ix 0 c) else 0) * yy x ^ c = uc_n p c * yy x ^ c -/ simp [fl_n,mr a,(mr a).trans_le k]
def U_n (A : ℕ) (x : Space) : ℝ := sh_n A*ev (K_n+L_n) Qp_n x-Zs_n A*ev K_n (fl_n 0) x*(dz (zn_n A) x)⁻¹
def V_n (x : Space) : ℝ := om x*ev L_n H_n x-p1_n/2*ww x+nuu_n
lemma V_b_n : BC V_n := by unfold V_n; /-> ⊢ BC fun x => om x * ev L_n H_n x - p1_n / 2 * ww x + nuu_n -/ fun_prop
def nuc_n : List (ℝ×Space) := (List.range nn_n).map fun A=>(Zn_n A,ax (zn_n A))
lemma loc_n (H : Facts) (x) (hx : ∀ A, 0<dz (zn_n A) x) : ∑ A∈Rg nn_n, (U_n A x-eps_n*(dz (zn_n A) x)⁻¹^2)≤(V_n x-Vn nuc_n x)/ww x^2 ∧ 0≤∑ A∈Rg nn_n, (U_n A x+th_n A*(dz (zn_n A) x)⁻¹^2)+MM_n := by
  have f0 := fa0_n H
  --> f0 : nI_n ≤ nE_n ∧ DE_n ≤ D_n ∧ D_n ≤ DM ∧ 0 < L_n ∧ L_n ≤ 20 ∧ L_n ≤ DE_n ∧ 0 < K_n
  have wp := ww_pos x
  --> wp : 0 < ww x
  obtain ⟨n,hn,w0,w1,w2,w⟩ := cell H wp.le (ww_le x)
  --> n : ℕ;  hn : n < NC;  w0 : 0 ≤ wl n;  w1 : wl n ≤ ww x;  w2 : ww x ≤ wl (n + 1)
  --> w : |ww x - wm n| ≤ 1 / ↑NC
  have u p : |up_n p (yy x)-cv_n p n|≤cr_n p n := up_n_n H p w
  have hx' : |xx x|≤xm n := Real.abs_le_sqrt (by
    --> ⊢ xx x ^ 2 ≤ wl (n + 1) * (2 - wl n)
    have := rr_eq x; unfold rr yy at this
    --> this : 1 - xx x ^ 2 - (ww x - 1) ^ 2 = (ww x * x.ofLp 0) ^ 2 + (ww x * x.ofLp 1) ^ 2
    nlinarith [mul_le_mul w2 (sub_le_sub_left w1 2) (by linarith [ww_le x]) (by linarith),sq_nonneg (ww x*x 0),sq_nonneg (ww x*x 1)])
  have hH : |ev L_n H_n x-cv_n 3 n|≤hr_n n := by
    have : ev L_n H_n x=∑ b∈Rg (L_n-1+1), xx x^b*up_n (b+3) (yy x) := by rw [ev_box,Nat.sub_add_cancel (by omega)]; sc b _; /-> b : ℕ;  a✝ : b ∈ Rg L_n  ⊢ xx x ^ b * ∑ c ∈ Rg L_n, (if b + c < L_n then H_n (ix b c) else 0) * yy x ^ c = xx x ^ b * up_n (b + 3) (yy x) -/ simp [up_n,uk_n,uc_n,show ¬b+3<2 by omega,show ¬b+3≤1 by omega]
    rw [this,Finset.sum_range_succ',add_sub_assoc,add_comm,pow_zero,one_mul]
    --> ⊢ |up_n (0 + 3) (yy x) - cv_n 3 n + ∑ k ∈ Rg (L_n - 1), xx x ^ (k + 1) * up_n (k + 1 + 3) (yy x)| ≤ hr_n n
    refine norm_add_le_of_le (E:=ℝ) (u 3) (norm_sum_le_of_le _ fun b _=>norm_mul_le_of_le (by rw [norm_pow]; gcongr; exact hx') ?_)
    --> b : ℕ;  x✝ : b ∈ Rg (L_n - 1)
    --> ⊢ ‖up_n (b + 1 + 3) (yy x)‖ ≤ |cv_n (b + 1 + 3) n| + cr_n (b + 1 + 3) n
    exact norm_le_norm_add_const_of_dist_le (u _)
  have hd A : dl_n A n≤dz (zn_n A) x := by
    refine Real.sqrt_le_sqrt (max_le (Real.sqrt_pos.1 (hx A)).le ?_)
    --> ⊢ 2 - 2 * (|Ax_n A| * |xm n| + Ay_n A * (wm n - 1) + |Ay_n A| * (1 / ↑NC)) ≤ 2 - 2 * (wz (zn_n A) * zn_n A * xx x + (wz (zn_n A) - 1) * yy x)
    show _≤2-2*(Ax_n A*xx x+Ay_n A*(ww x-1))
    --> ⊢ … ≤ 2 - 2 * (Ax_n A * xx x + Ay_n A * (ww x - 1))
    have a := le_of_abs_le (norm_mul_le_of_le (le_refl ‖Ax_n A‖) (a₂:=xx x) (hx'.trans (le_abs_self _)))
    --> a : Ax_n A * xx x ≤ ‖Ax_n A‖ * |xm n|
    have b := le_of_abs_le (norm_mul_le_of_le (le_refl ‖Ay_n A‖) (a₂:=ww x-wm n) w)
    --> b : Ay_n A * (ww x - wm n) ≤ ‖Ay_n A‖ * (1 / ↑NC)
    simp only [Real.norm_eq_abs] at a b; /-> a : Ax_n A * xx x ≤ |Ax_n A| * |xm n|;  b : Ay_n A * (ww x - wm n) ≤ |Ay_n A| * (1 / ↑NC) -/ linarith
  have ws : |ww x^2-wm n^2|≤1/NC*(2*wm n+1/NC) := by
    have := nmul w w; rw [abs_of_nonneg (a:=wm n) (by unfold wm; positivity)] at this; rw [sq,sq]; /-> this : |ww x * ww x - wm n * wm n| ≤ wm n * (1 / ↑NC) + 1 / ↑NC * (wm n + 1 / ↑NC)  ⊢ |ww x * ww x - wm n * wm n| ≤ 1 / ↑NC * (2 * wm n + 1 / ↑NC) -/ linarith
  have he : |om x-up_n 0 (yy x)*ww x^2-ec_n n|≤er_n n := by
    have a := abs_le.1 (nmul (u 0) ws); have b := Real.sqrt_le_sqrt w1; have c := Real.sqrt_le_sqrt w2
    --> a : -(|cv_n 0 n| * (1 / ↑NC * (2 * wm n + 1 / ↑NC)) + cr_n 0 n * (|wm n ^ 2| + 1 / ↑NC * (2 * wm n + 1 / ↑NC))) ≤ up_n 0 (yy x) * ww x ^ 2 - cv_n 0 n * wm n ^ 2 ∧ up_n 0 (yy x) * ww x ^ 2 - cv_n 0 n * wm n ^ 2 ≤ |cv_n 0 n| * (1 / ↑NC * (2 * wm n + 1 / ↑NC)) + cr_n 0 n * (|wm n ^ 2| + 1 / ↑NC * (2 * wm n + 1 / ↑NC))
    --> b : √(wl n) ≤ √(ww x);  c : √(ww x) ≤ √(wl (n + 1))
    unfold ec_n er_n om; rw [abs_le]; constructor <;> linarith [a.1,a.2]
  obtain ⟨e0,-,-,s1,-⟩ := fa8_n H
  --> e0 : 0 < eps_n;  s1 : ∑ A ∈ Rg nn_n, sh_n A = 1
  have hU : ∑ A∈Rg nn_n, U_n A x=up_n 0 (yy x)*ev L_n H_n x+up_n 1 (yy x)-up_n 0 (yy x)*∑ A∈Rg nn_n, Zs_n A*(dz (zn_n A) x)⁻¹ := by
    simp only [U_n]; rw [Finset.sum_sub_distrib,←Finset.sum_mul,s1,one_mul,show Qp_n=fun t=>cnv K_n (fl_n 0) L_n H_n t+fl_n 1 t from rfl,ev_add,ev_cnv _ _ _ _ _ _ (by omega),fl_e_n 0,fl_e_n 1,Finset.mul_sum]
    --> ⊢ … - ∑ x_1 ∈ Rg nn_n, Zs_n x_1 * up_n 0 (yy x) * (dz (zn_n x_1) x)⁻¹ = up_n 0 (yy x) * ev L_n H_n x + up_n 1 (yy x) - ∑ i ∈ Rg nn_n, up_n 0 (yy x) * (Zs_n i * (dz (zn_n i) x)⁻¹)
    congr 1; sc; ring; /-> ⊢ 1 < 2 -/ all_goals omega
  have hV : Vn nuc_n x=om x*∑ A∈Rg nn_n, Zs_n A*(dz (zn_n A) x)⁻¹ := by
    rw [Vn,nuc_n,List.map_map,Finset.mul_sum]; show ∑ A∈Rg nn_n, Zn_n A/‖x-ax (zn_n A)‖=_
    --> ⊢ ∑ A ∈ Rg nn_n, Zn_n A / ‖x - ax (zn_n A)‖ = ∑ i ∈ Rg nn_n, om x * (Zs_n i * (dz (zn_n i) x)⁻¹)
    sc A _; have := wz_pos (zn_n A); have := om_pos x; rw [dz_eq,Zs_n,show wzz=wz from rfl]; /-> A : ℕ;  a✝ : A ∈ Rg nn_n;  this✝ : 0 < wz (zn_n A);  this : 0 < om x  ⊢ Zn_n A / ‖x - ax (zn_n A)‖ = om x * (Zn_n A * √(wz (zn_n A)) * (√(wz (zn_n A)) * om x * ‖x - ax (zn_n A)‖)⁻¹) -/ field_simp
  have B (c d : ℝ) (e : ℕ→ℝ) (h : c≤d) (k : ∀ A<nn_n, 0≤e A ∧ (0<e A∨0<dl_n A n)) : c*∑ A∈Rg nn_n, Zs_n A*(dz (zn_n A) x)⁻¹≤∑ A∈Rg nn_n, e A*(dz (zn_n A) x)⁻¹^2+∑ A∈Rg nn_n, bnd (max d 0.000000001*Zs_n A) (e A) (dl_n A n) := by
    rw [Finset.mul_sum,←Finset.sum_add_distrib]; refine Finset.sum_le_sum fun A a=>?_
    --> A : ℕ;  a : A ∈ Rg nn_n
    --> ⊢ c * (Zs_n A * (dz (zn_n A) x)⁻¹) ≤ e A * (dz (zn_n A) x)⁻¹ ^ 2 + bnd (max d 1e-9 * Zs_n A) (e A) (dl_n A n)
    have z := (fa9_n H A (mr a)).2.2; have := hx A
    --> z : 0 < Zs_n A;  this : 0 < dz (zn_n A) x
    refine le_trans ?_ (bnd_le (by positivity) (k A (mr a)).1 (hx A) (hd A) (k A (mr a)).2)
    --> ⊢ c * (Zs_n A * (dz (zn_n A) x)⁻¹) ≤ max d 1e-9 * Zs_n A * (dz (zn_n A) x)⁻¹
    rw [←mul_assoc]; gcongr; /-> ⊢ c ≤ max d 1e-9 -/ exact le_max_of_le_left h
  rw [Finset.sum_sub_distrib,Finset.sum_add_distrib,hU,hV,le_div_iff₀ (by positivity),←Finset.mul_sum]; constructor
  --> ⊢ (up_n 0 (yy x) * ev L_n H_n x + up_n 1 (yy x) - up_n 0 (yy x) * ∑ A ∈ Rg nn_n, Zs_n A * (dz (zn_n A) x)⁻¹ - eps_n * ∑ i ∈ Rg nn_n, (dz (zn_n i) x)⁻¹ ^ 2) * ww x ^ 2 ≤ V_n x - om x * ∑ A ∈ Rg nn_n, Zs_n A * (dz (zn_n A) x)⁻¹
  · have a := fa6_n H n hn
    --> a : 0 ≤ plo (ec_n n) (er_n n) (cv_n 3 n) (hr_n n) + nuu_n + plo (-p1_n / 2) 0 (wm n) (1 / ↑NC) + plo (-cv_n 1 n) (cr_n 1 n) (wm n ^ 2) (1 / ↑NC * (2 * wm n + 1 / ↑NC)) - ∑ A ∈ Rg nn_n, bnd (ep_n n * Zs_n A) (eps_n * wl n ^ 2) (dl_n A n)
    have b := B (om x-up_n 0 (yy x)*ww x^2) (ec_n n+er_n n) (fun _=>eps_n*wl n^2) (by linarith [le_of_abs_le he]) fun A a=>⟨by positivity,(fa5_n H n hn A a).imp_left fun _=>by positivity⟩
    --> b : (om x - up_n 0 (yy x) * ww x ^ 2) * ∑ A ∈ Rg nn_n, Zs_n A * (dz (zn_n A) x)⁻¹ ≤ ∑ A ∈ Rg nn_n, eps_n * wl n ^ 2 * (dz (zn_n A) x)⁻¹ ^ 2 + ∑ A ∈ Rg nn_n, bnd (max (ec_n n + er_n n) 1e-9 * Zs_n A) (eps_n * wl n ^ 2) (dl_n A n)
    rw [←Finset.mul_sum] at b
    --> b : … ≤ eps_n * wl n ^ 2 * ∑ i ∈ Rg nn_n, (dz (zn_n i) x)⁻¹ ^ 2 + …
    have c : eps_n*wl n^2*∑ A∈Rg nn_n, (dz (zn_n A) x)⁻¹^2≤eps_n*ww x^2*∑ A∈Rg nn_n, (dz (zn_n A) x)⁻¹^2 := by gcongr
    have d := plo_le (x:= -p1_n/2) (a:= -p1_n/2) (r:=0) (by simp) w
    --> d : plo (-p1_n / 2) 0 (wm n) (1 / ↑NC) ≤ -p1_n / 2 * ww x
    have e := plo_le (x:= -up_n 1 (yy x)) (a:= -cv_n 1 n) (r:=cr_n 1 n) (by rw [neg_sub_neg,abs_sub_comm]; exact u 1) ws
    --> e : plo (-cv_n 1 n) (cr_n 1 n) (wm n ^ 2) (1 / ↑NC * (2 * wm n + 1 / ↑NC)) ≤ -up_n 1 (yy x) * ww x ^ 2
    unfold ep_n at a; unfold V_n; /-> a : 0 ≤ … - ∑ A ∈ Rg nn_n, bnd (max (ec_n n + er_n n) 1e-9 * Zs_n A) (eps_n * wl n ^ 2) (dl_n A n)  ⊢ … ≤ om x * ev L_n H_n x - p1_n / 2 * ww x + nuu_n - … -/ linarith [plo_le he hH]
  --> ⊢ 0 ≤ up_n 0 (yy x) * ev L_n H_n x + up_n 1 (yy x) - up_n 0 (yy x) * ∑ A ∈ Rg nn_n, Zs_n A * (dz (zn_n A) x)⁻¹ + ∑ x_1 ∈ Rg nn_n, th_n x_1 * (dz (zn_n x_1) x)⁻¹ ^ 2 + MM_n
  · have b := B (up_n 0 (yy x)) (cv_n 0 n+cr_n 0 n) th_n (by linarith [le_of_abs_le (u 0)]) fun A a=>⟨(fa9_n H A a).1.le,.inl (fa9_n H A a).1⟩
    --> b : up_n 0 (yy x) * ∑ A ∈ Rg nn_n, Zs_n A * (dz (zn_n A) x)⁻¹ ≤ ∑ A ∈ Rg nn_n, th_n A * (dz (zn_n A) x)⁻¹ ^ 2 + ∑ A ∈ Rg nn_n, bnd (max (cv_n 0 n + cr_n 0 n) 1e-9 * Zs_n A) (th_n A) (dl_n A n)
    linarith [fa7_n H n hn,plo_le (u 0) hH,(abs_le.1 (u 1)).1]
lemma U_m_n (A) : MomR (U_n A) (SU_n A) ∧ MomR (fun x=>U_n A x^2) (ST_n A) := by
  have b e (h : e≤2) : Mom (fun x=>(dz (zn_n A) x)⁻¹^e) (Bm_n A e) := dz_m _ e h
  have u e (h : e≤1) : Mom (fun x=>U_n A x*(dz (zn_n A) x)⁻¹^e) (Um_n A e) := (((b e (by omega)).ml (K_n+L_n) Qp_n).lin ((b (e+1) (by omega)).ml K_n (fl_n 0)) (sh_n A) (Zs_n A)).eq (fun x=>by unfold U_n; ring) fun _=>rfl
  exact ⟨((u 0 (by omega)).eq (by simp) fun _=>rfl).R (SU_n_eq A),((((u 0 (by omega)).ml (K_n+L_n) Qp_n).lin ((u 1 le_rfl).ml K_n (fl_n 0)) (sh_n A) (Zs_n A)).eq (no:=U2_n A) (fun x=>by unfold U_n; ring) fun _=>rfl).R (ST_n_eq A)⟩
lemma Lb_n (H : Facts) {v y} (a : Dv v) (cs : HasCompactSupport v) (o : Perp D_n fun x=>v x-fam D_n D_n y x) :
    lz_n*∫ x, (v x-fam D_n D_n y x)^2 ∂nu+∑ μ∈JS D_n, NN μ.1*(ka_n*qf (tri (D_n-μ.1)) (y μ) (LM μ.1)+∑ A∈Rg nn_n, (qf (tri (D_n-μ.1)) (y μ) (fun r t=>SU_n A μ.1 (ad r t))-Res (SU_n A) (ST_n A) D_n D_n μ.1 (y μ) (y μ)/la_n A))≤tau_n/2*QQ v+∫ x, (V_n x-Vn nuc_n x)*(v x/ww x)^2 ∂nu := by
  have q := fam_Q a o
  --> q : QQ v = (QQ fun x => v x - fam D_n D_n y x) + ∑ μ ∈ JS D_n, NN μ.1 * qf (tri (D_n - μ.1)) (y μ) (LM μ.1)
  have g := gap a cs (fam_mem _ _) o
  --> g : lamb D_n * ∫ (x : Space), (v x - fam D_n D_n y x) ^ 2 ∂nu ≤ QQ fun x => v x - fam D_n D_n y x
  have dv := a.sub (PP_Dv (fam_mem D_n y))
  --> dv : Dv fun x => v x - fam D_n D_n y x
  obtain ⟨d,hd⟩ : ∃ d : Space→ℝ, ∀ x, v x-fam D_n D_n y x=d x := ⟨_,fun _=>rfl⟩
  simp only [hd] at q g dv o ⊢
  --> q : QQ v = (QQ fun x => d x) + ∑ μ ∈ JS D_n, NN μ.1 * qf (tri (D_n - μ.1)) (y μ) (LM μ.1)
  --> g : lamb D_n * ∫ (x : Space), d x ^ 2 ∂nu ≤ QQ fun x => d x;  dv : Dv fun x => d x
  --> o : Perp D_n fun x => d x  ⊢ lz_n * ∫ (x : Space), d x ^ 2 ∂nu + … ≤ …
  have db : BC d := dv.bc
  have ae := (ae_all_iff.2 fun A=>dz_ae (zn_n A)).mono (loc_n H)
  --> ae : ∀ᵐ (x : Space) ∂nu, ∑ A ∈ Rg nn_n, (U_n A x - eps_n * (dz (zn_n A) x)⁻¹ ^ 2) ≤ (V_n x - Vn nuc_n x) / ww x ^ 2 ∧ 0 ≤ ∑ A ∈ Rg nn_n, (U_n A x + th_n A * (dz (zn_n A) x)⁻¹ ^ 2) + MM_n
  obtain ⟨e0,-,k0,-,l⟩ := fa8_n H
  --> e0 : 0 < eps_n;  k0 : 0 ≤ kb_n
  --> l : MM_n + lz_n + ∑ A ∈ Rg nn_n, la_n A ≤ kb_n * ((↑D_n + 1) ^ 2 - 1 / 4)
  have UI A {f : Space→ℝ} (b : BC f) := BC.imul (U_m_n A).1.m.i b
  --> UI : ∀ (A : ℕ) {f : Space → ℝ}, BC f → Integrable (fun x => U_n A x * f x) nu
  have K {f} (b : Dv f) (c : ℕ→ℝ) : Integrable (fun x=>∑ A∈Rg nn_n, (U_n A x*f x^2+c A*((dz (zn_n A) x)⁻¹^2*f x^2))) nu ∧ ∫ x, ∑ A∈Rg nn_n, (U_n A x*f x^2+c A*((dz (zn_n A) x)⁻¹^2*f x^2)) ∂nu=∑ A∈Rg nn_n, (∫ x, U_n A x*f x^2 ∂nu+c A*∫ x, (dz (zn_n A) x)⁻¹^2*f x^2 ∂nu) := by
    have i A := (hardyS b (zn_n A)).1.const_mul (c A)
    --> i : ∀ (A : ℕ), Integrable (fun x => c A * ((dz (zn_n A) x)⁻¹ ^ 2 * f x ^ 2)) nu
    have j A := (UI A (b.bc.pow 2)).fun_add (i A)
    --> j : ∀ (A : ℕ), Integrable (fun i => U_n A i * f i ^ 2 + c A * ((dz (zn_n A) i)⁻¹ ^ 2 * f i ^ 2)) nu
    refine ⟨integrable_finset_sum _ fun A _=>j A,?_⟩
    --> ⊢ ∫ (x : Space), ∑ A ∈ Rg nn_n, (U_n A x * f x ^ 2 + c A * ((dz (zn_n A) x)⁻¹ ^ 2 * f x ^ 2)) ∂nu = ∑ A ∈ Rg nn_n, (∫ (x : Space), U_n A x * f x ^ 2 ∂nu + c A * ∫ (x : Space), (dz (zn_n A) x)⁻¹ ^ 2 * f x ^ 2 ∂nu)
    rw [integral_finset_sum _ fun A _=>j A]; sc A _; /-> A : ℕ;  a✝ : A ∈ Rg nn_n  ⊢ ∫ (a : Space), U_n A a * f a ^ 2 + c A * ((dz (zn_n A) a)⁻¹ ^ 2 * f a ^ 2) ∂nu = … + … -/ rw [integral_add (UI A (b.bc.pow 2)) (i A),integral_const_mul]
  have h1 := integral_mono_ae (K a fun _=> -eps_n).1 (BC.imul (V_b_n.int.sub' (Vn_I nuc_n)) ((BC.cs (f:=fun x=>v x/ww x) (a.bc.1.div ww_c fun x=>(ww_pos x).ne') (cs.mono fun x=>by simp +contextual)).pow 2)) (ae.mono fun x h=>by
    --> x : Space
    --> h : ∑ A ∈ Rg nn_n, (U_n A x - eps_n * (dz (zn_n A) x)⁻¹ ^ 2) ≤ (V_n x - Vn nuc_n x) / ww x ^ 2 ∧ 0 ≤ ∑ A ∈ Rg nn_n, (U_n A x + th_n A * (dz (zn_n A) x)⁻¹ ^ 2) + MM_n
    --> ⊢ (fun x => ∑ A ∈ Rg nn_n, (U_n A x * v x ^ 2 + -eps_n * ((dz (zn_n A) x)⁻¹ ^ 2 * v x ^ 2))) x ≤ (fun x => …) x
    refine le_trans (le_of_eq ?_) ((mul_le_mul_of_nonneg_right h.1 (sq_nonneg (v x))).trans_eq (by ring)); rw [Finset.sum_mul]; sc; /-> x✝¹ : ℕ;  x✝ : x✝¹ ∈ Rg nn_n  ⊢ U_n x✝¹ x * v x ^ 2 + -eps_n * ((dz (zn_n x✝¹) x)⁻¹ ^ 2 * v x ^ 2) = (U_n x✝¹ x - eps_n * (dz (zn_n x✝¹) x)⁻¹ ^ 2) * v x ^ 2 -/ ring)
  --> h1 : ∫ (x : Space), ∑ A ∈ Rg nn_n, (U_n A x * v x ^ 2 + -eps_n * ((dz (zn_n A) x)⁻¹ ^ 2 * v x ^ 2)) ∂nu ≤ ∫ (x : Space), (V_n x - Vn nuc_n x) * (v x / ww x) ^ 2 ∂nu
  have h2 := integral_nonneg_of_ae (f:=fun x=>∑ A∈Rg nn_n, (U_n A x*d x^2+th_n A*((dz (zn_n A) x)⁻¹^2*d x^2))+MM_n*d x^2) (ae.mono fun x h=>(mul_nonneg h.2 (sq_nonneg (d x))).trans_eq (by simp only [add_mul,Finset.sum_mul,mul_assoc]))
  --> h2 : 0 ≤ ∫ (x : Space), ∑ A ∈ Rg nn_n, (U_n A x * d x ^ 2 + th_n A * ((dz (zn_n A) x)⁻¹ ^ 2 * d x ^ 2)) + MM_n * d x ^ 2 ∂nu
  rw [(K a _).2] at h1; rw [integral_add (K dv _).1 (by bi),(K dv _).2,integral_const_mul] at h2
  --> h1 : ∑ A ∈ Rg nn_n, (∫ (x : Space), U_n A x * v x ^ 2 ∂nu + -eps_n * ∫ (x : Space), (dz (zn_n A) x)⁻¹ ^ 2 * v x ^ 2 ∂nu) ≤ …
  --> h2 : 0 ≤ ∑ A ∈ Rg nn_n, (∫ (x : Space), U_n A x * d x ^ 2 ∂nu + th_n A * ∫ (x : Space), (dz (zn_n A) x)⁻¹ ^ 2 * d x ^ 2 ∂nu) + MM_n * ∫ (a : Space), d a ^ 2 ∂nu
  have h3 : ∀ A∈Rg nn_n, (∫ x, U_n A x*d x^2 ∂nu+th_n A*∫ x, (dz (zn_n A) x)⁻¹^2*d x^2 ∂nu)+∑ μ∈JS D_n, NN μ.1*(qf (tri (D_n-μ.1)) (y μ) (fun r t=>SU_n A μ.1 (ad r t))-Res (SU_n A) (ST_n A) D_n D_n μ.1 (y μ) (y μ)/la_n A)≤(∫ x, U_n A x*v x^2 ∂nu+ -eps_n*∫ x, (dz (zn_n A) x)⁻¹^2*v x^2 ∂nu)+eps_n*(8/wz (zn_n A))*QQ v+th_n A*(8/wz (zn_n A))*QQ d+la_n A*∫ x, d x^2 ∂nu := by
    intro A h; obtain ⟨t,l,-⟩ := fa9_n H A (mr h)
    --> A : ℕ;  h : A ∈ Rg nn_n;  t : 0 < th_n A;  l : 0 < la_n A
    have r := resid (resOK H (fa0_n H).2.2.1) (U_m_n A).1 (U_m_n A).2 db o D_n y 1 l
    --> r : 0 ≤ 2 * 1 * ∫ (x : Space), U_n A x * (d x * fam D_n D_n y x) ∂nu + la_n A * ∫ (x : Space), d x ^ 2 ∂nu + 1 ^ 2 / la_n A * ∑ μ ∈ JS D_n, NN μ.1 * Res (SU_n A) (ST_n A) D_n D_n μ.1 (y μ) (y μ)
    have e x : U_n A x*v x^2=U_n A x*d x^2+2*(U_n A x*(d x*fam D_n D_n y x))+U_n A x*fam D_n D_n y x*fam D_n D_n y x := by rw [←hd]; /-> ⊢ U_n A x * v x ^ 2 = U_n A x * (v x - fam D_n D_n y x) ^ 2 + 2 * (U_n A x * ((v x - fam D_n D_n y x) * fam D_n D_n y x)) + … -/ ring
    have i := UI A (db.pow 2); have j := (UI A (db.mul (fam_b D_n D_n y))).const_mul 2
    --> i : Integrable (fun x => U_n A x * d x ^ 2) nu
    --> j : Integrable (fun x => 2 * (U_n A x * (d x * fam D_n D_n y x))) nu
    simp only [e]; rw [integral_add (i.fun_add j) (BC.imul (UI A (fam_b _ _ _)) (fam_b _ _ _)),integral_add i j,integral_const_mul,fam_fam (U_m_n A).1]
    --> ⊢ … ≤ ∫ (a : Space), U_n A a * d a ^ 2 ∂nu + 2 * ∫ (a : Space), U_n A a * (d a * fam D_n D_n y a) ∂nu + ∑ μ ∈ JS D_n, NN μ.1 * ∑ r ∈ Rg (tri (D_n - μ.1)), y μ r * tv (SU_n A) D_n μ.1 (y μ) r + … + eps_n * (8 / wz (zn_n A)) * QQ v + th_n A * (8 / wz (zn_n A)) * QQ d + la_n A * ∫ (x : Space), d x ^ 2 ∂nu
    simp only [mul_sub,Finset.sum_sub_distrib,←mul_div_assoc (NN _),←Finset.sum_div,qf,tv]
    linear_combination r+eps_n*(hardyS a (zn_n A)).2+th_n A*(hardyS (v:=d) dv (zn_n A)).2
  have h3 := Finset.sum_le_sum h3
  simp only [Finset.sum_add_distrib,←Finset.sum_mul] at h1 h2 h3
  --> h1 : ∑ x ∈ Rg nn_n, ∫ (x_1 : Space), U_n x x_1 * v x_1 ^ 2 ∂nu + ∑ x ∈ Rg nn_n, -eps_n * ∫ (x_1 : Space), (dz (zn_n x) x_1)⁻¹ ^ 2 * v x_1 ^ 2 ∂nu ≤ …
  --> h2 : 0 ≤ ∑ x ∈ Rg nn_n, ∫ (x_1 : Space), U_n x x_1 * d x_1 ^ 2 ∂nu + ∑ x ∈ Rg nn_n, th_n x * ∫ (x_1 : Space), (dz (zn_n x) x_1)⁻¹ ^ 2 * d x_1 ^ 2 ∂nu + MM_n * ∫ (a : Space), d a ^ 2 ∂nu
  rw [Finset.sum_comm] at h3
  simp only [mul_add,Finset.sum_add_distrib,mul_left_comm _ ka_n,←Finset.mul_sum _ _ ka_n,Finset.mul_sum (Rg nn_n)]
  --> ⊢ lz_n * ∫ (x : Space), d x ^ 2 ∂nu + (ka_n * ∑ i ∈ JS D_n, NN i.1 * qf (tri (D_n - i.1)) (y i) (LM i.1) + ∑ x ∈ JS D_n, ∑ i ∈ Rg nn_n, NN x.1 * ((qf (tri (D_n - x.1)) (y x) fun r t => SU_n i x.1 (ad r t)) - Res (SU_n i) (ST_n i) D_n D_n x.1 (y x) (y x) / la_n i)) ≤ …
  have l := mul_le_mul_of_nonneg_right l (by positivity : 0≤∫ x, d x^2 ∂nu)
  --> l : (MM_n + lz_n + ∑ A ∈ Rg nn_n, la_n A) * ∫ (x : Space), d x ^ 2 ∂nu ≤ kb_n * ((↑D_n + 1) ^ 2 - 1 / 4) * ∫ (x : Space), d x ^ 2 ∂nu
  have g := mul_le_mul_of_nonneg_left g k0
  --> g : kb_n * (lamb D_n * ∫ (x : Space), d x ^ 2 ∂nu) ≤ kb_n * QQ fun x => d x
  have q := congrArg (ka_n*·) q
  --> q : ka_n * QQ v = ka_n * ((QQ fun x => d x) + ∑ μ ∈ JS D_n, NN μ.1 * qf (tri (D_n - μ.1)) (y μ) (LM μ.1))
  simp only [kb_n,ka_n,lamb,show wzz=wz from rfl] at l g q ⊢
  --> l : … ≤ (tau_n / 2 - ∑ x ∈ Rg nn_n, eps_n * (8 / wz (zn_n x)) - ∑ x ∈ Rg nn_n, th_n x * (8 / wz (zn_n x))) * ((↑D_n + 1) ^ 2 - 1 / 4) * ∫ (x : Space), d x ^ 2 ∂nu
  --> g : (tau_n / 2 - ∑ x ∈ Rg nn_n, eps_n * (8 / wz (zn_n x)) - ∑ x ∈ Rg nn_n, th_n x * (8 / wz (zn_n x))) * (((↑D_n + 1) ^ 2 - 1 / 4) * ∫ (x : Space), d x ^ 2 ∂nu) ≤ (tau_n / 2 - ∑ x ∈ Rg nn_n, eps_n * (8 / wz (zn_n x)) - ∑ x ∈ Rg nn_n, th_n x * (8 / wz (zn_n x))) * QQ fun x => d x
  --> q : (tau_n / 2 - ∑ x ∈ Rg nn_n, eps_n * (8 / wz (zn_n x))) * QQ v = (tau_n / 2 - ∑ x ∈ Rg nn_n, eps_n * (8 / wz (zn_n x))) * …
  --> ⊢ lz_n * ∫ (x : Space), d x ^ 2 ∂nu + ((tau_n / 2 - ∑ x ∈ Rg nn_n, eps_n * (8 / wz (zn_n x))) * … + …) ≤ …
  linarith
def pv_n (a : ℕ) := ev (DE_n-am_n a) (P_n a)
def zv_n (a : ℕ) := ev (DE_n+L_n-am_n a) (ze_n a)
@[fun_prop] lemma pv_b_n (a) : BC (pv_n a) := ev_b _ _
@[fun_prop] lemma zv_b_n (a) : BC (zv_n a) := ev_b _ _
def ev_n (a : ℕ) : B1 := BC.b (f:=fun x=>Zm (q_n a-20) x*((ww x*pv_n a x:ℝ):ℂ)) (by fun_prop)
def zw_n (a : ℕ) : B1 := BC.b (f:=fun x=>Zm (q_n a-20) x*((ww x*(om x*zv_n a x):ℝ):ℂ)) (by fun_prop)
def et_n (a : ℕ) : B1 := zw_n a+∑ b∈Rg nE_n, Mb_n a b•ev_n b
lemma am_e_n (a) : am_n a=((q_n a:ℤ)-20).natAbs := df_e _ _
lemma Mb_z_n {a b} (h : q_n a≠q_n b) : Mb_n a b=0 := by
  have u i j : Sg_n i j*(2*X_n 0 a i b j+X_n 1 a i b j)=0 := by unfold Sg_n X_n; /-> ⊢ (if q_n i = q_n j then ∑ r ∈ Rg (tri (DE_n - am_n i)), P_n j r * PV_n i r else 0) * ((2 * if q_n a + q_n i = q_n b + q_n j then Xx_n 0 a i b j else 0) + if q_n a + q_n i = q_n b + q_n j then Xx_n 1 a i b j else 0) = 0 -/ split_ifs <;> first | omega | simp
  have v i j : Sg_n i j*X_n 1 i a j b=0 := by unfold Sg_n X_n; /-> ⊢ ((if q_n i = q_n j then ∑ r ∈ Rg (tri (DE_n - am_n i)), P_n j r * PV_n i r else 0) * if q_n i + q_n a = q_n j + q_n b then Xx_n 1 i a j b else 0) = 0 -/ split_ifs <;> first | omega | simp
  simp [Mb_n,u,v,show a≠b by grind]
lemma one_n (H : Facts) (v) (a : Dv v) (cs : HasCompactSupport v) : ∑ a∈Rg nE_n, (conj (ell (fun y=>v y/ww y) (et_n a))*ell (fun y=>v y/ww y) (ev_n a)).re≤tau_n/2*QQ v+∫ y, (V_n y-Vn nuc_n y)*(v y/ww y)^2 ∂nu := by
  have f0 := fa0_n H; have vb := a.bc
  --> f0 : nI_n ≤ nE_n ∧ DE_n ≤ D_n ∧ D_n ≤ DM ∧ 0 < L_n ∧ L_n ≤ 20 ∧ L_n ≤ DE_n ∧ 0 < K_n;  vb : BC v
  obtain ⟨u,hu,o⟩ := projP D_n vb
  --> u : Space → ℝ;  hu : u ∈ PP D_n;  o : Perp D_n fun x => v x - u x
  obtain ⟨y,rfl⟩ := fam_ex hu
  --> y : ℕ × ℕ → ℕ → ℝ;  hu : fam D_n D_n y ∈ PP D_n;  o : Perp D_n fun x => v x - fam D_n D_n y x
  refine le_trans ?_ (Lb_n H a cs o)
  --> ⊢ … ≤ lz_n * ∫ (x : Space), (v x - fam D_n D_n y x) ^ 2 ∂nu + ∑ μ ∈ JS D_n, NN μ.1 * (ka_n * qf (tri (D_n - μ.1)) (y μ) (LM μ.1) + ∑ A ∈ Rg nn_n, ((qf (tri (D_n - μ.1)) (y μ) fun r t => SU_n A μ.1 (ad r t)) - Res (SU_n A) (ST_n A) D_n D_n μ.1 (y μ) (y μ) / la_n A))
  let A (m : ℕ) := {a∈Rg nE_n | am_n a=m}
  have mA {m a} (h : a∈A m) : am_n a=m := (Finset.mem_filter.1 h).2
  obtain ⟨l,hl⟩ : ∃ l : ℕ×ℕ→ℕ→ℝ, ∀ μ a, l μ a=NN μ.1*∑ r∈Rg (tri (D_n-μ.1)), y μ r*PL_n a r := ⟨_,fun _ _=>rfl⟩
  have L {μ a} (h : μ∈JS D_n) (k : am_n a=μ.1) : ∫ x, Em μ x*(pv_n a x*v x) ∂nu=l μ a := by
    have := o _ (ev_mem f0.2.1 μ (P_n a))
    --> this : ∫ (x : Space), (fun x => v x - fam D_n D_n y x) x * (Em μ x * ev (DE_n - μ.1) (P_n a) x) ∂nu = 0
    simp only [hl,PL_n_eq,PL_nr,pv_n,k]; refine Eq.trans ?_ (fam_ev S0_m h D_n y DE_n (P_n a))
    --> ⊢ ∫ (x : Space), Em μ x * (ev (DE_n - μ.1) (P_n a) x * v x) ∂nu = ∫ (x : Space), 1 * fam D_n D_n y x * (Em μ x * ev (DE_n - μ.1) (P_n a) x) ∂nu
    rw [←sub_eq_zero,←integral_sub (by bi) (by bi),←this]; congr 1; ext; /-> x✝ : Space  ⊢ Em μ x✝ * (ev (DE_n - μ.1) (P_n a) x✝ * v x✝) - 1 * fam D_n D_n y x✝ * (Em μ x✝ * ev (DE_n - μ.1) (P_n a) x✝) = (fun x => v x - fam D_n D_n y x) x✝ * (Em μ x✝ * ev (DE_n - μ.1) (P_n a) x✝) -/ ring
  have r := resid (resOK H f0.2.2.1) SO_m SW_m (vb.sub (fam_b _ _ _)) o (DE_n+L_n) (fun μ t=>∑ a∈A μ.1, l μ a*ze_n a t) (-1/2) (fa8_n H).2.1
  --> r : 0 ≤ 2 * (-1 / 2) * ∫ (x : Space), om x * ((v x - fam D_n D_n y x) * fam D_n (DE_n + L_n) (fun μ t => ∑ a ∈ A μ.1, l μ a * ze_n a t) x) ∂nu + lz_n * ∫ (x : Space), (v x - fam D_n D_n y x) ^ 2 ∂nu + (-1 / 2) ^ 2 / lz_n * ∑ μ ∈ JS D_n, NN μ.1 * Res SO SW D_n (DE_n + L_n) μ.1 (fun t => ∑ a ∈ A μ.1, l μ a * ze_n a t) fun t => ∑ a ∈ A μ.1, l μ a * ze_n a t
  have e1 a (h : a∈Rg nE_n) : (conj (ell (fun y=>v y/ww y) (et_n a))*ell (fun y=>v y/ww y) (ev_n a)).re=∑ μ∈JS D_n, if am_n a=μ.1 then (∫ x, Em μ x*((om x*zv_n a x+∑ b∈A (am_n a), Mb_n a b*pv_n b x)*v x) ∂nu)*∫ x, Em μ x*(pv_n a x*v x) ∂nu else 0 := by
    have := (fa1_n H a (mr h)).1
    --> this : am_n a < L_n
    have w x : (ww x:ℂ)≠0 := by exact_mod_cast (ww_pos x).ne'
    rw [am_e_n] at this ⊢; rw [←gamE _ (by omega) (by fun_prop) (by fun_prop),←am_e_n]; unfold ell; congr 3
    --> this : (↑(q_n a) - 20).natAbs < L_n
    --> ⊢ ∫ (y : Space), (et_n a) y * ↑((fun y => v y / ww y) y) ∂nu = ∫ (x : Space), Zm (↑(q_n a) - 20) x * ↑… ∂nu
    · congr 1; ext x; have := w x
      --> x : Space;  this : ↑(ww x) ≠ 0  ⊢ (et_n a) x * ↑((fun y => v y / ww y) x) = …
      have : ∑ b∈Rg nE_n, (Mb_n a b:ℂ)*ev_n b x=Zm (q_n a-20) x*ww x*∑ b∈A (am_n a), (Mb_n a b:ℂ)*pv_n b x := by
        rw [Finset.mul_sum,Finset.sum_filter]; sc b _; by_cases e : q_n a=q_n b
        --> b : ℕ;  a✝ : b ∈ Rg nE_n;  e : q_n a = q_n b
        --> ⊢ ↑(Mb_n a b) * (ev_n b) x = if am_n b = am_n a then Zm (↑(q_n a) - 20) x * ↑(ww x) * (↑(Mb_n a b) * ↑(pv_n b x)) else 0
        · simp [am_n,e,ev_n]; /-> ⊢ ↑(Mb_n a b) * (Zm (↑(q_n b) - 20) x * (↑(ww x) * ↑(pv_n b x))) = Zm (↑(q_n b) - 20) x * ↑(ww x) * (↑(Mb_n a b) * ↑(pv_n b x)) -/ ring
        --> b : ℕ;  a✝ : b ∈ Rg nE_n;  e : ¬q_n a = q_n b
        --> ⊢ ↑(Mb_n a b) * (ev_n b) x = if am_n b = am_n a then Zm (↑(q_n a) - 20) x * ↑(ww x) * (↑(Mb_n a b) * ↑(pv_n b x)) else 0
        · simp [Mb_z_n e]
      simp [et_n,this,zw_n]; /-> ⊢ (Zm (↑(q_n a) - 20) x * (↑(ww x) * (↑(om x) * ↑(zv_n a x))) + Zm (↑(q_n a) - 20) x * ↑(ww x) * ∑ b ∈ A (am_n a), ↑(Mb_n a b) * ↑(pv_n b x)) * (↑(v x) / ↑(ww x)) = Zm (↑(q_n a) - 20) x * ((↑(om x) * ↑(zv_n a x) + ∑ b ∈ A (am_n a), ↑(Mb_n a b) * ↑(pv_n b x)) * ↑(v x)) -/ field_simp
    --> this : (↑(q_n a) - 20).natAbs < L_n
    --> ⊢ (fun y => (ev_n a) y * ↑((fun y => v y / ww y) y)) = fun x => Zm (↑(q_n a) - 20) x * ↑(pv_n a x * v x)
    · ext x; have := w x; simp [ev_n]; /-> x : Space;  this : ↑(ww x) ≠ 0  ⊢ Zm (↑(q_n a) - 20) x * (↑(ww x) * ↑(pv_n a x)) * (↑(v x) / ↑(ww x)) = Zm (↑(q_n a) - 20) x * (↑(pv_n a x) * ↑(v x)) -/ field_simp
  rw [Finset.sum_congr rfl e1,Finset.sum_comm]; simp only [←Finset.sum_filter]
  --> ⊢ ∑ x ∈ JS D_n, ∑ a ∈ Rg nE_n with am_n a = x.1, (∫ (x_1 : Space), Em x x_1 * ((om x_1 * zv_n a x_1 + ∑ b ∈ A (am_n a), Mb_n a b * pv_n b x_1) * v x_1) ∂nu) * ∫ (x_1 : Space), Em x x_1 * (pv_n a x_1 * v x_1) ∂nu ≤ …
  have e2 x : om x*((v x-fam D_n D_n y x)*fam D_n (DE_n+L_n) (fun μ t=>∑ a∈A μ.1, l μ a*ze_n a t) x)=∑ μ∈JS D_n, ∑ a∈A μ.1, l μ a*(om x*(v x-fam D_n D_n y x)*(Em μ x*zv_n a x)) := by
    generalize fam D_n D_n y x=t; simp only [fam,ev_sum,ev_mul,Finset.mul_sum]; sc; sc a h; rw [zv_n,mA h]; /-> t : ℝ;  x✝¹ : ℕ × ℕ;  x✝ : x✝¹ ∈ JS D_n;  a : ℕ;  h : a ∈ A x✝¹.1  ⊢ om x * ((v x - t) * (Em x✝¹ x * (l x✝¹ a * ev (DE_n + L_n - x✝¹.1) (ze_n a) x))) = l x✝¹ a * (om x * (v x - t) * (Em x✝¹ x * ev (DE_n + L_n - x✝¹.1) (ze_n a) x)) -/ ring
  simp only [e2] at r; rw [integral_finset_sum _ (by bi),Finset.mul_sum,Finset.mul_sum,add_right_comm,←Finset.sum_add_distrib] at r
  --> r : 0 ≤ ∑ x ∈ JS D_n, (2 * (-1 / 2) * ∫ (a : Space), ∑ a_1 ∈ A x.1, l x a_1 * (om a * (v a - fam D_n D_n y a) * (Em x a * zv_n a_1 a)) ∂nu + (-1 / 2) ^ 2 / lz_n * (NN x.1 * Res SO SW D_n (DE_n + L_n) x.1 (fun t => ∑ a ∈ A x.1, l x a * ze_n a t) fun t => ∑ a ∈ A x.1, l x a * ze_n a t)) + …
  refine (le_add_of_nonneg_right r).trans ?_; clear r e1 e2
  --> ⊢ … + (∑ x ∈ JS D_n, (2 * (-1 / 2) * ∫ (a : Space), ∑ a_1 ∈ A x.1, l x a_1 * (om a * (v a - fam D_n D_n y a) * (Em x a * zv_n a_1 a)) ∂nu + (-1 / 2) ^ 2 / lz_n * (NN x.1 * Res SO SW D_n (DE_n + L_n) x.1 (fun t => ∑ a ∈ A x.1, l x a * ze_n a t) fun t => ∑ a ∈ A x.1, l x a * ze_n a t)) + …) ≤ lz_n * ∫ (x : Space), (v x - fam D_n D_n y x) ^ 2 ∂nu + …
  rw [←add_assoc,add_comm,←Finset.sum_add_distrib]; refine add_le_add le_rfl (Finset.sum_le_sum fun μ h=>?_)
  --> μ : ℕ × ℕ;  h : μ ∈ JS D_n  ⊢ (long)
  have p := fa13_n H μ.1 (mJ.1 h).1 (y μ)
  --> p : 0 ≤ ∑ i ∈ Rg (tri (D_n - μ.1)), ∑ j ∈ Rg (tri (D_n - μ.1)), y μ i * (fun r t => Big_n μ.1 r t) i j * y μ j
  --> ⊢ (long)
  have e3 r t : (if μ.1<L_n then ∑ a∈Rg nE_n, (if am_n a=μ.1 then PL_n a r*Yv_n a t else 0) else 0)=∑ a∈A μ.1, PL_n a r*Yv_n a t := by
    rw [Finset.sum_filter]; split_ifs; rfl; /-> h✝ : ¬μ.1 < L_n  ⊢ 0 = ∑ a ∈ Rg nE_n, if am_n a = μ.1 then PL_n a r * Yv_n a t else 0 -/ exact (Finset.sum_eq_zero fun a k=>if_neg (by have := (fa1_n H a (mr k)).1; omega)).symm
  have e4 B : qf (tri (D_n-μ.1)) (y μ) (fun r t=>ST_n B μ.1 (ad r t))-qf (tri (D_n-μ.1)) (y μ) (fun r t=>if t<r then 2*Gr_n B μ.1 r t else if t=r then Gr_n B μ.1 r t else 0)=Res (SU_n B) (ST_n B) D_n D_n μ.1 (y μ) (y μ) := by
    rw [qf_tri _ _ _ fun i j=>by simp only [Gr_n,mul_comm],Res]; congr 1; unfold Gr_n; rw [qf_sum]; sc; rw [qf_one]; simp only [CU_n_eq,CU_nr]; rw [sw]; /-> x✝ : x✝¹ ∈ Rg (tri (D_n - μ.1))  ⊢ (∑ a ∈ Rg (cn x✝¹), Cc μ.1 x✝¹ a * ∑ i ∈ Rg (tri (D_n - μ.1)), y μ i * SU_n B μ.1 (ad (ci x✝¹ a) i)) * ∑ a ∈ Rg (cn x✝¹), Cc μ.1 x✝¹ a * ∑ i ∈ Rg (tri (D_n - μ.1)), y μ i * SU_n B μ.1 (ad (ci x✝¹ a) i) = cb μ.1 (tv (SU_n B) D_n μ.1 (y μ)) x✝¹ * cb μ.1 (tv (SU_n B) D_n μ.1 (y μ)) x✝¹ -/ rfl
  rw [←qf_e] at p; simp only [Big_n,e3] at p; rw [qf_sub,qf_add,qf_mul,qf_sum,qf_sum,sub_nonneg] at p; simp only [qf_sub,qf_div,e4,qf_one] at p
  --> p : ∑ x ∈ A μ.1, (∑ r ∈ Rg (tri (D_n - μ.1)), y μ r * PL_n x r) * ∑ r ∈ Rg (tri (D_n - μ.1)), y μ r * Yv_n x r ≤ ka_n * qf (tri (D_n - μ.1)) (y μ) (Lm_n μ.1) + ∑ x ∈ Rg nn_n, ((qf (tri (D_n - μ.1)) (y μ) fun r t => SU_n x μ.1 (ad r t)) - Res (SU_n x) (ST_n x) D_n D_n μ.1 (y μ) (y μ) / la_n x)
  --> ⊢ (long)
  refine le_trans (le_of_eq ?_) (mul_le_mul_of_nonneg_left p (NN_pos _).le)
  rw [Res_sum,integral_finset_sum _ (by bi)]; change ∑ a∈A μ.1, _+_=_
  rw [←mul_assoc,Finset.mul_sum,Finset.mul_sum,Finset.mul_sum,←Finset.sum_add_distrib,←Finset.sum_add_distrib]; sc a k
  --> a : ℕ;  k : a ∈ A μ.1  ⊢ (long)
  have m := mA k
  --> m : am_n a = μ.1  ⊢ (long)
  have e5 x : Em μ x*((om x*zv_n a x+∑ b∈A μ.1, Mb_n a b*pv_n b x)*v x)=om x*(v x-fam D_n D_n y x)*(Em μ x*zv_n a x)+om x*fam D_n D_n y x*(Em μ x*ev (DE_n+L_n-μ.1) (ze_n a) x)+∑ b∈A μ.1, Mb_n a b*(Em μ x*(pv_n b x*v x)) := by
    rw [add_mul,mul_add,Finset.sum_mul,Finset.mul_sum,zv_n,m]; congr 1; ring; sc; /-> x✝ : x✝¹ ∈ A μ.1  ⊢ Em μ x * (Mb_n a x✝¹ * pv_n x✝¹ x * v x) = Mb_n a x✝¹ * (Em μ x * (pv_n x✝¹ x * v x)) -/ ring
  have e6 : ∑ r∈Rg (tri (D_n-μ.1)), y μ r*Yv_n a r=NN μ.1*∑ r∈Rg (tri (D_n-μ.1)), y μ r*tv SO (DE_n+L_n) μ.1 (ze_n a) r+(∑ b∈A μ.1, ∫ x, Mb_n a b*(Em μ x*(pv_n b x*v x)) ∂nu+NN μ.1/(4*lz_n)*∑ b∈A μ.1, l μ b*Res SO SW D_n (DE_n+L_n) μ.1 (ze_n a) (ze_n b)) := by
    simp only [Yv_n_eq,Yv_nr,m,←Finset.sum_filter,show Nm_n=NN from rfl,mul_left_comm _ (NN _),←Finset.mul_sum,mul_add,Finset.sum_add_distrib]; congr 1
    --> ⊢ NN μ.1 * ∑ i ∈ Rg (tri (D_n - μ.1)), y μ i * zO_n a i = …
    · simp only [zO_n_eq,zO_nr,m,tv]
    --> ⊢ NN μ.1 * ∑ i ∈ Rg (tri (D_n - μ.1)), y μ i * ∑ a_1 ∈ Rg nE_n with am_n a_1 = μ.1, Mc_n a a_1 * PL_n a_1 i = … + …
    rw [sw,Finset.mul_sum,Finset.mul_sum,←Finset.sum_add_distrib]; sc b j
    --> b : ℕ;  j : b ∈ A μ.1
    --> ⊢ NN μ.1 * (Mc_n a b * ∑ i ∈ Rg (tri (D_n - μ.1)), y μ i * PL_n b i) = … + NN μ.1 / (4 * lz_n) * (l μ b * …)
    rw [integral_const_mul,L h (mA j),hl]; simp only [Mc_n,m,mA j,if_true,Res,cb,tv,zC_n_eq,zC_nr,zO_n_eq,zO_nr,zW_n_eq,zW_nr,show Nm_n=NN from rfl]; ring
  rw [L h m,←mul_assoc (NN _),←hl,e6,m]; simp only [e5]
  rw [integral_add (by bi) (by bi),integral_add (by bi) (by bi),integral_finset_sum _ (by bi),fam_ev SO_m h,integral_const_mul (l μ a)]; ring
lemma Sg_e_n (a b) : ∫ y, conj (ev_n a y)*ev_n b y ∂nu=(Sg_n a b:ℂ) := by
  have := Zm_i ((SV_m.m.ml (DE_n-am_n a) (P_n a)).ml (DE_n-am_n b) (P_n b)).a (S:=fun m=>∑ r∈Rg (tri (DE_n-am_n b)), P_n b r*∑ t∈Rg (tri (DE_n-am_n a)), P_n a t*SV m (ad r t)) (fun m=>by
    --> m : ℕ
    --> ⊢ ∫ (x : Space), ww x ^ 2 * ev (DE_n - am_n a) (P_n a) x * ev (DE_n - am_n b) (P_n b) x * rr x ^ m ∂nu = ∑ r ∈ Rg (tri (DE_n - am_n b)), P_n b r * ∑ t ∈ Rg (tri (DE_n - am_n a)), P_n a t * SV m (ad r t)
    rw [←((SV_m m).ml _ _).iev]; congr 1; ext; ring) (-(q_n a-20)) (q_n b-20)
  --> this : ∫ (x : Space), ↑(ww x ^ 2 * ev (DE_n - am_n a) (P_n a) x * ev (DE_n - am_n b) (P_n b) x) * (Zm (-(↑(q_n a) - 20)) x * Zm (↑(q_n b) - 20) x) ∂nu = if -(↑(q_n a) - 20) + (↑(q_n b) - 20) = 0 then ↑(∑ r ∈ Rg (tri (DE_n - am_n b)), P_n b r * ∑ t ∈ Rg (tri (DE_n - am_n a)), P_n a t * SV (-(↑(q_n a) - 20)).natAbs (ad r t)) else 0
  refine Eq.trans ?_ (this.trans ?_)
  --> ⊢ … = ∫ (x : Space), ↑(ww x ^ 2 * ev (DE_n - am_n a) (P_n a) x * ev (DE_n - am_n b) (P_n b) x) * (Zm (-(↑(q_n a) - 20)) x * Zm (↑(q_n b) - 20) x) ∂nu
  · congr 1; ext x; rw [←Zm_cj]; simp [ev_n,pv_n]; /-> x : Space  ⊢ (starRingEnd ℂ) (Zm (↑(q_n a) - 20) x) * (↑(ww x) * ↑(ev (DE_n - am_n a) (P_n a) x)) * (Zm (↑(q_n b) - 20) x * (↑(ww x) * ↑(ev (DE_n - am_n b) (P_n b) x))) = ↑(ww x) ^ 2 * ↑(ev (DE_n - am_n a) (P_n a) x) * ↑(ev (DE_n - am_n b) (P_n b) x) * ((starRingEnd ℂ) (Zm (↑(q_n a) - 20) x) * Zm (↑(q_n b) - 20) x) -/ ring
  --> ⊢ (if -(↑(q_n a) - 20) + (↑(q_n b) - 20) = 0 then ↑(∑ r ∈ Rg (tri (DE_n - am_n b)), P_n b r * ∑ t ∈ Rg (tri (DE_n - am_n a)), P_n a t * SV (-(↑(q_n a) - 20)).natAbs (ad r t)) else 0) = ↑(Sg_n a b)
  rw [Int.natAbs_neg,←am_e_n,Sg_n]; split_ifs with u v <;> try omega
  --> u : -(↑(q_n a) - 20) + (↑(q_n b) - 20) = 0;  v : q_n a = q_n b
  --> ⊢ ↑(∑ r ∈ Rg (tri (DE_n - am_n b)), P_n b r * ∑ t ∈ Rg (tri (DE_n - am_n a)), P_n a t * SV (am_n a) (ad r t)) = ↑(∑ r ∈ Rg (tri (DE_n - am_n a)), P_n b r * PV_n a r)
  · simp only [PV_n_eq,PV_nr,am_n,v]
  --> u : ¬-(↑(q_n a) - 20) + (↑(q_n b) - 20) = 0;  h✝ : ¬q_n a = q_n b  ⊢ 0 = ↑0
  · rfl
def KS_n := (Rg 81).sigma fun b=>Rg (tri (dF_n b))
def fv_n (k : Σ _:ℕ, ℕ) : B1 := BC.b (f:=fun x=>Zm (k.1-40) x*((om x*ev (dF_n k.1) (F_n k.1 k.2) x:ℝ):ℂ)) (by fun_prop)
def cw_n (k : Σ _:ℕ, ℕ) : ℝ := if k.1=40 then hc_n k.2 else 0
def KK_n {N} (x : Cfg N) : ℝ := (∑ k∈KS_n, Complex.normSq (∑ i, fv_n k (x i)-cw_n k))/2
lemma KS_s_n {M : Type} [AddCommMonoid M] (b) (h : b<81) (f : (Σ _:ℕ, ℕ)→M) : (∑ k∈KS_n, if k.1=b then f k else 0)=∑ k∈Rg (tri (dF_n b)), f ⟨b,k⟩ := by
  rw [KS_n,Finset.sum_sigma,Finset.sum_eq_single_of_mem b (by simpa) (by simp +contextual)]; /-> ⊢ (∑ s ∈ Rg (tri (dF_n b)), if ⟨b, s⟩.fst = b then f ⟨b, s⟩ else 0) = ∑ k ∈ Rg (tri (dF_n b)), f ⟨b, k⟩ -/ simp
lemma KK_b_n {N} : BC (KK_n (N:=N)) := by
  have k j : BC fun x:Cfg N=>∑ i, fv_n j (x i)-cw_n j := (BC.sum _ fun i=>bcf (at' i (fv_n j))).sub (.const _)
  exact (BC.sum _ fun j=>by simpa only [Complex.star_def,Complex.mul_conj,Complex.ofReal_re] using ((k j).mul (k j).star).re).mul (.const _)
lemma many_n (H : Facts) {N up} (Φ : BN N) (hr : star Φ=Φ) (p : PauliC up Φ) : 0≤∑ a∈Rg nE_n, Ga Φ (et_n a) (ev_n a)+∫ x, KK_n x*Complex.normSq (Φ x) ∂nuN N+(2*∑ a∈Rg nE_n, oc_n a*Sg_n a a)*ip Φ Φ := by
  have f0 := fa0_n H
  --> f0 : nI_n ≤ nE_n ∧ DE_n ≤ D_n ∧ D_n ≤ DM ∧ 0 < L_n ∧ L_n ≤ 20 ∧ L_n ≤ DE_n ∧ 0 < K_n
  have qa a (h : a<nE_n) := (fa1_n H a h).1
  --> qa : ∀ a < nE_n, am_n a < L_n
  have qi := fa2_n H
  --> qi : ∀ i < nI_n, am_n i ≤ 1
  simp only [am_n,df] at qa qi
  --> qa : ∀ a < nE_n, q_n a - 20 + (20 - q_n a) < L_n;  qi : ∀ i < nI_n, q_n i - 20 + (20 - q_n i) ≤ 1
  have qq {a i} (h : a<nE_n) (k : i<nI_n) : q_n a≤40 ∧ q_n i≤40 := by have := qa a h; have := qi i k; /-> this✝ : q_n a - 20 + (20 - q_n a) < L_n;  this : q_n i - 20 + (20 - q_n i) ≤ 1 -/ omega
  have s := sos hr p (Rg nE_n) (Rg nI_n) (Finset.range_mono f0.1) ev_n Sg_n (fun i _ j _=>Sg_e_n i j) (fun a b=>X_n 0 a.1 a.2 b.1 b.2) (fun a b=>X_n 1 a.1 a.2 b.1 b.2) KS_n fv_n cw_n (fun k a=>if k.1=q_n a.1+q_n a.2 then Z_n k.2 a.1 a.2 else 0) ?_ ?_
  rotate_left
  --> ⊢ PSD (Rg 2 ×ˢ Rg nE_n ×ˢ Rg nI_n) fun a b => (if a.1 = b.1 then (if a.1 = 0 then fun a b => X_n 0 a.1 a.2 b.1 b.2 else fun a b => X_n 1 a.1 a.2 b.1 b.2) a.2 b.2 else 0) - (if a.1 = b.1 then 2 else -2) * ∑ k ∈ KS_n, (if k.fst = q_n a.2.1 + q_n a.2.2 then Z_n k.snd a.2.1 a.2.2 else 0) * if k.fst = q_n b.2.1 + q_n b.2.2 then Z_n k.snd b.2.1 b.2.2 else 0
  · refine blocks _ _ (fun a=>q_n a.2.1+q_n a.2.2) (fun a=>2*po_n a.2.1 a.2.2+a.1) (fa10_n H) ?_ ?_ <;> simp only [Finset.mem_product,Finset.mem_range]
    --> ⊢ ∀ (a : ℕ × ℕ × ℕ), a.1 < 2 ∧ a.2.1 < nE_n ∧ a.2.2 < nI_n → q_n a.2.1 + q_n a.2.2 < 81 ∧ 2 * po_n a.2.1 a.2.2 + a.1 < 2 * sz_n (q_n a.2.1 + q_n a.2.2)
    · rintro ⟨u,a,i⟩ ⟨h,k,l⟩; have := qq k l; have := (fa12_n H _ k _ l).1; /-> u a i : ℕ;  h : (u, a, i).1 < 2;  k : (u, a, i).2.1 < nE_n;  l : (u, a, i).2.2 < nI_n;  this✝ : q_n (u, a, i).2.1 ≤ 40 ∧ q_n (u, a, i).2.2 ≤ 40;  this : po_n (u, a, i).2.1 (u, a, i).2.2 < sz_n (q_n (u, a, i).2.1 + q_n (u, a, i).2.2)  ⊢ q_n (u, a, i).2.1 + q_n (u, a, i).2.2 < 81 ∧ 2 * po_n (u, a, i).2.1 (u, a, i).2.2 + (u, a, i).1 < 2 * sz_n (q_n (u, a, i).2.1 + q_n (u, a, i).2.2) -/ omega
    rintro ⟨u,a,i⟩ ⟨h,k,l⟩ ⟨v,b,j⟩ ⟨h',k',l'⟩; simp only at *
    --> u a i : ℕ;  h : u < 2;  k : a < nE_n;  l : i < nI_n;  v b j : ℕ;  h' : v < 2;  k' : b < nE_n
    --> l' : j < nI_n  ⊢ (long)
    have := qq k l; obtain ⟨-,a1,a2,-⟩ := fa12_n H _ k _ l; obtain ⟨-,b1,b2,-⟩ := fa12_n H _ k' _ l'
    --> this : q_n a ≤ 40 ∧ q_n i ≤ 40;  a1 : ea_n (q_n a + q_n i) (po_n a i) = a
    --> a2 : ei_n (q_n a + q_n i) (po_n a i) = i;  b1 : ea_n (q_n b + q_n j) (po_n b j) = b
    --> b2 : ei_n (q_n b + q_n j) (po_n b j) = j  ⊢ (long)
    have d (n w) (h : w<2) : (2*n+w)%2=w ∧ (2*n+w)/2=n := by omega
    simp only [d _ _ h,d _ _ h',ite_zero_mul]; rw [KS_s_n _ (by omega),a1,a2]
    by_cases e : q_n a+q_n i=q_n b+q_n j
    --> e : q_n a + q_n i = q_n b + q_n j  ⊢ (long)
    · simp only [e,b1,b2,GG_n,X_n,if_true]; interval_cases u <;> simp [e]
    --> e : ¬q_n a + q_n i = q_n b + q_n j  ⊢ (long)
    · interval_cases u <;> simp [X_n,e]
  --> ⊢ PSD (Rg nE_n ×ˢ Rg nI_n) fun a b => X_n 0 (a.1, b.2).1 (a.1, b.2).2 (b.1, a.2).1 (b.1, a.2).2 + X_n 1 (a.1, b.2).1 (a.1, b.2).2 (b.1, a.2).1 (b.1, a.2).2
  · refine blocks _ _ (fun a=>q_n a.1+40-q_n a.2) (fun a=>tp_n a.1 a.2) (fa11_n H) ?_ ?_ <;> simp only [Finset.mem_product,Finset.mem_range]
    --> ⊢ ∀ (a : ℕ × ℕ), a.1 < nE_n ∧ a.2 < nI_n → q_n a.1 + 40 - q_n a.2 < 81 ∧ tp_n a.1 a.2 < tz_n (q_n a.1 + 40 - q_n a.2)
    · rintro a ⟨k,l⟩; have := qq k l; /-> a : ℕ × ℕ;  k : a.1 < nE_n;  l : a.2 < nI_n;  this : q_n a.1 ≤ 40 ∧ q_n a.2 ≤ 40 -/ exact ⟨by omega,(fa12_n H _ k _ l).2.2.2.1⟩
    rintro a ⟨k,l⟩ b ⟨k',l'⟩
    --> a : ℕ × ℕ;  k : a.1 < nE_n;  l : a.2 < nI_n;  b : ℕ × ℕ;  k' : b.1 < nE_n;  l' : b.2 < nI_n  ⊢ (long)
    have := qq k l; have := qq k' l'; obtain ⟨-,-,-,-,a1,a2⟩ := fa12_n H _ k _ l; obtain ⟨-,-,-,-,b1,b2⟩ := fa12_n H _ k' _ l'
    --> this✝ : q_n a.1 ≤ 40 ∧ q_n a.2 ≤ 40;  this : q_n b.1 ≤ 40 ∧ q_n b.2 ≤ 40
    --> a1 : ta_n (q_n a.1 + 40 - q_n a.2) (tp_n a.1 a.2) = a.1
    --> a2 : ti_n (q_n a.1 + 40 - q_n a.2) (tp_n a.1 a.2) = a.2
    --> b1 : ta_n (q_n b.1 + 40 - q_n b.2) (tp_n b.1 b.2) = b.1
    --> b2 : ti_n (q_n b.1 + 40 - q_n b.2) (tp_n b.1 b.2) = b.2  ⊢ (long)
    rw [a1,a2]; unfold X_n; split_ifs with e f <;> try omega
    --> e : q_n a.1 + q_n b.2 = q_n b.1 + q_n a.2;  f : q_n a.1 + 40 - q_n a.2 = q_n b.1 + 40 - q_n b.2
    --> ⊢ Xx_n 0 a.1 b.2 b.1 a.2 + Xx_n 1 a.1 b.2 b.1 a.2 = Xx_n 0 a.1 (ti_n (q_n a.1 + 40 - q_n a.2) (tp_n b.1 b.2)) (ta_n (q_n a.1 + 40 - q_n a.2) (tp_n b.1 b.2)) a.2 + Xx_n 1 a.1 (ti_n (q_n a.1 + 40 - q_n a.2) (tp_n b.1 b.2)) (ta_n (q_n a.1 + 40 - q_n a.2) (tp_n b.1 b.2)) a.2
    rw [f,b1,b2]; /-> e : ¬q_n a.1 + q_n b.2 = q_n b.1 + q_n a.2;  h✝ : ¬q_n a.1 + 40 - q_n a.2 = q_n b.1 + 40 - q_n b.2  ⊢ 0 + 0 = 0 -/ simp
  have e1 : (∑ k∈KS_n, ip ((∑ i, at' i (fv_n k))*Φ-cw_n k•Φ) ((∑ i, at' i (fv_n k))*Φ-cw_n k•Φ))/2=∫ x, KK_n x*Complex.normSq (Φ x) ∂nuN N := by
    simp only [ip_ap]; rw [←map_sum,II_ap,←integral_div]; refine congrArg _ (funext fun x=>?_)
    --> x : Cfg N
    --> ⊢ ((∑ x ∈ KS_n, star ((∑ i, at' i (fv_n x)) * Φ - cw_n x • Φ) * ((∑ i, at' i (fv_n x)) * Φ - cw_n x • Φ)) x).re / 2 = KK_n x * Complex.normSq (Φ x)
    rw [KK_n,div_mul_eq_mul_div,Finset.sum_mul KS_n,BoundedContinuousFunction.sum_apply,Complex.re_sum]; refine congrArg (·/(2:ℝ)) ?_; sc _ _
    --> x✝ : (_ : ℕ) × ℕ;  a✝ : x✝ ∈ KS_n
    --> ⊢ ((star ((∑ i, at' i (fv_n x✝)) * Φ - cw_n x✝ • Φ) * ((∑ i, at' i (fv_n x✝)) * Φ - cw_n x✝ • Φ)) x).re = Complex.normSq (∑ i, (fv_n x✝) (x i) - ↑(cw_n x✝)) * Complex.normSq (Φ x)
    rw [BoundedContinuousFunction.mul_apply,BoundedContinuousFunction.star_apply,Complex.star_def,←Complex.normSq_eq_conj_mul_self,Complex.ofReal_re,←map_mul]; congr 1; /-> ⊢ ((∑ i, at' i (fv_n x✝)) * Φ - cw_n x✝ • Φ) x = (∑ i, (fv_n x✝) (x i) - ↑(cw_n x✝)) * Φ x -/ simp [sub_mul]
  obtain ⟨g,hg⟩ : ∃ g : ℕ→ℕ→B1, ∀ a i, ∑ k∈KS_n, (if k.1=q_n a+q_n i then Z_n k.2 a i else 0)•fv_n k=g a i := ⟨_,fun _ _=>rfl⟩
  have G {a i} (h : a<nE_n) (k : i<nI_n) (c d) (e : c=a∧d=i∨c=i∧d=a) x : g a i x*conj (ev_n d x)=Zm (q_n c-20) x*((ww x*(om x*ev (DE_n+L_n-am_n c) (cnv (dF_n (q_n a+q_n i)+2*jz_n c d) (cnv (dF_n (q_n a+q_n i)) (gz_n a i) (2*jz_n c d+1) (Rho (jz_n c d))) (DE_n-am_n d) (P_n d)) x):ℝ):ℂ) := by
    have := qa a h; have := qi i k
    --> this✝ : q_n a - 20 + (20 - q_n a) < L_n;  this : q_n i - 20 + (20 - q_n i) ≤ 1
    have : g a i x=Zm ((q_n a+q_n i:ℕ)-40) x*((om x*ev (dF_n (q_n a+q_n i)) (gz_n a i) x:ℝ):ℂ) := by
      rw [←hg]; simp only [ite_smul,zero_smul]; rw [KS_s_n _ (by omega)]; unfold gz_n; simp [ev_sum,ev_mul,Finset.mul_sum,fv_n]; sc; /-> x✝ : x✝¹ ∈ Rg (tri (dF_n (q_n a + q_n i)))  ⊢ ↑(Z_n x✝¹ a i) * (Zm (↑(q_n a) + ↑(q_n i) - 40) x * (↑(om x) * ↑(ev (dF_n (q_n a + q_n i)) (F_n (q_n a + q_n i) x✝¹) x))) = Zm (↑(q_n a) + ↑(q_n i) - 40) x * (↑(om x) * (↑(Z_n x✝¹ a i) * ↑(ev (dF_n (q_n a + q_n i)) (F_n (q_n a + q_n i) x✝¹) x))) -/ ring
    have z := Zm_m ((q_n a+q_n i:ℕ)-40) (-(q_n d-20)) (q_n c-20) (jz_n c d) x (by grind) (by simp only [jz_n,am_n,df_e]; /-> ⊢ ((↑(q_n c + q_n d) - ↑40).natAbs + (↑(q_n d) - ↑20).natAbs - (↑(q_n c) - ↑20).natAbs) / 2 = ((↑(q_n a + q_n i) - 40).natAbs + (-(↑(q_n d) - 20)).natAbs - (↑(q_n c) - 20).natAbs) / 2 -/ rcases e with ⟨rfl,rfl⟩|⟨rfl,rfl⟩ <;> omega)
    --> z : Zm (↑(q_n a + q_n i) - 40) x * Zm (-(↑(q_n d) - 20)) x = Zm (↑(q_n c) - 20) x * ↑(rr x) ^ jz_n c d
    rw [this,ev_cnv _ _ _ _ _ _ (by simp only [jz_n,am_n,dF_n,df]; rcases e with ⟨rfl,rfl⟩|⟨rfl,rfl⟩ <;> omega),ev_cnv _ _ _ _ _ _ (by omega),ev_Rho]
    --> ⊢ Zm (↑(q_n a + q_n i) - 40) x * ↑(om x * ev (dF_n (q_n a + q_n i)) (gz_n a i) x) * (starRingEnd ℂ) ((ev_n d) x) = Zm (↑(q_n c) - 20) x * ↑(ww x * (om x * (ev (dF_n (q_n a + q_n i)) (gz_n a i) x * rr x ^ jz_n c d * ev (DE_n - am_n d) (P_n d) x)))
    simp only [ev_n,BC.b_ap,map_mul,Zm_cj,Complex.conj_ofReal,pv_n]; rw [mul_mul_mul_comm,z]; push_cast; /-> ⊢ Zm (↑(q_n c) - 20) x * ↑(rr x) ^ jz_n c d * (↑(om x) * ↑(ev (dF_n (q_n a + q_n i)) (gz_n a i) x) * (↑(ww x) * ↑(ev (DE_n - am_n d) (P_n d) x))) = Zm (↑(q_n c) - 20) x * (↑(ww x) * (↑(om x) * (↑(ev (dF_n (q_n a + q_n i)) (gz_n a i) x) * ↑(rr x) ^ jz_n c d * ↑(ev (DE_n - am_n d) (P_n d) x)))) -/ ring
  have Z a (h : a∈Rg nE_n) : zw_n a=(2:ℝ)•(∑ i∈Rg nI_n, g a i*star (ev_n i)-if a<nI_n then ∑ b∈Rg nE_n, g b a*star (ev_n b) else 0) := by
    ext x; have u i (k : i∈Rg nI_n) := G (mr h) (mr k) a i (by simp) x
    --> x : Space
    --> u : ∀ i ∈ Rg nI_n, (g a i) x * (starRingEnd ℂ) ((ev_n i) x) = Zm (↑(q_n a) - 20) x * ↑(ww x * (om x * ev (DE_n + L_n - am_n a) (cnv (dF_n (q_n a + q_n i) + 2 * jz_n a i) (cnv (dF_n (q_n a + q_n i)) (gz_n a i) (2 * jz_n a i + 1) (Rho (jz_n a i))) (DE_n - am_n i) (P_n i)) x))
    --> ⊢ (zw_n a) x = (2 • …) x
    simp only [zw_n,BC.b_ap,zv_n,funext (ze_n_eq a)]; unfold ze_nr; split_ifs with k
    --> k : a < nI_n  ⊢ (long)
    · have v b (l : b∈Rg nE_n) := G (mr l) k a b (by simp) x
      --> v : ∀ b ∈ Rg nE_n, (g b a) x * (starRingEnd ℂ) ((ev_n b) x) = Zm (↑(q_n a) - 20) x * ↑(ww x * (om x * ev (DE_n + L_n - am_n a) (cnv (dF_n (q_n b + q_n a) + 2 * jz_n a b) (cnv (dF_n (q_n b + q_n a)) (gz_n b a) (2 * jz_n a b + 1) (Rho (jz_n a b))) (DE_n - am_n b) (P_n b)) x))
      --> ⊢ (long)
      simp only [BoundedContinuousFunction.smul_apply,BoundedContinuousFunction.sub_apply,BoundedContinuousFunction.sum_apply,BoundedContinuousFunction.mul_apply,BoundedContinuousFunction.star_apply,Complex.star_def]
      rw [Finset.sum_congr rfl u,Finset.sum_congr rfl v,ev_sub,ev_mul,ev_mul,ev_sum,ev_sum]; push_cast; simp only [←Finset.mul_sum,Complex.real_smul]; unfold cnv g1_n g2_n; push_cast; ring
    --> k : ¬a < nI_n
    --> ⊢ Zm (↑(q_n a) - 20) x * ↑(ww x * (om x * ev (DE_n + L_n - am_n a) (fun t => (2 * ∑ i ∈ Rg nI_n, ∑ r ∈ Rg (tri (dF_n (q_n a + q_n i) + 2 * jz_n a i)), if bb r ≤ bb t ∧ cc r ≤ cc t ∧ dg t < dg r + (DE_n - am_n i) then g1_n a i r * P_n i (ix (bb t - bb r) (cc t - cc r)) else 0) - 0) x)) = (2 • (… - 0)) x
    · simp only [sub_zero,BoundedContinuousFunction.smul_apply,BoundedContinuousFunction.sum_apply,BoundedContinuousFunction.mul_apply,BoundedContinuousFunction.star_apply,Complex.star_def]
      --> ⊢ Zm (↑(q_n a) - 20) x * ↑(ww x * (om x * ev (DE_n + L_n - am_n a) (fun t => 2 * …) x)) = 2 • ∑ i ∈ Rg nI_n, (g a i) x * (starRingEnd ℂ) ((ev_n i) x)
      rw [Finset.sum_congr rfl u,ev_mul,ev_sum]; push_cast; simp only [←Finset.mul_sum,Complex.real_smul]; unfold cnv g1_n; push_cast; ring
  have R (f : ℕ→ℝ) : (∑ a∈Rg nE_n, if a<nI_n then f a else 0)=∑ a∈Rg nI_n, f a := by rw [←Finset.sum_filter]; congr 1; ext; simp; /-> ⊢ a✝ < nI_n → a✝ < nE_n -/ omega
  have e2 : 2*∑ a∈Rg nE_n×ˢRg nI_n, (Ga Φ (g a.1 a.2*star (ev_n a.2)) (ev_n a.1)-Ga Φ (g a.1 a.2*star (ev_n a.1)) (ev_n a.2))=∑ a∈Rg nE_n, Ga Φ (zw_n a) (ev_n a) := by
    rw [Finset.sum_sub_distrib,Finset.sum_product,Finset.sum_product_right,←R,←Finset.sum_sub_distrib,Finset.mul_sum]; sc a h; rw [Z a h]; /-> a : ℕ;  h : a ∈ Rg nE_n  ⊢ 2 * (∑ y ∈ Rg nI_n, ((Ga Φ) (g (a, y).1 (a, y).2 * star (ev_n (a, y).2))) (ev_n (a, y).1) - if a < nI_n then ∑ x ∈ Rg nE_n, ((Ga Φ) (g (x, a).1 (x, a).2 * star (ev_n (x, a).1))) (ev_n (x, a).2) else 0) = ((Ga Φ) (2 • (∑ i ∈ Rg nI_n, g a i * star (ev_n i) - if a < nI_n then ∑ b ∈ Rg nE_n, g b a * star (ev_n b) else 0))) (ev_n a) -/ split_ifs <;> simp
  simp only [hg] at s; rw [e1,e2] at s
  --> s : 0 ≤ ∫ (x : Cfg N), KK_n x * Complex.normSq (Φ x) ∂nuN N + ∑ a ∈ Rg nE_n, ((Ga Φ) (zw_n a)) (ev_n a) + ∑ a ∈ Rg nE_n ×ˢ Rg nI_n, ∑ b ∈ Rg nE_n ×ˢ Rg nI_n, (Sg_n a.2 b.2 * (2 * X_n 0 a.1 a.2 b.1 b.2 + X_n 1 a.1 a.2 b.1 b.2) * ((Ga Φ) (ev_n a.1)) (ev_n b.1) + Sg_n a.1 b.1 * X_n 1 a.1 a.2 b.1 b.2 * ((Ga Φ) (ev_n a.2)) (ev_n b.2))
  have e3 : ∑ a∈Rg nE_n, ∑ b∈Rg nE_n, Mb_n a b*Ga Φ (ev_n b) (ev_n a)=∑ a∈Rg nE_n×ˢRg nI_n, ∑ b∈Rg nE_n×ˢRg nI_n, (Sg_n a.2 b.2*(2*X_n 0 a.1 a.2 b.1 b.2+X_n 1 a.1 a.2 b.1 b.2)*Ga Φ (ev_n a.1) (ev_n b.1)+Sg_n a.1 b.1*X_n 1 a.1 a.2 b.1 b.2*Ga Φ (ev_n a.2) (ev_n b.2))-∑ a∈Rg nE_n, oc_n a*Ga Φ (ev_n a) (ev_n a) := by
    simp only [Mb_n,sub_mul,add_mul,Finset.sum_add_distrib,Finset.sum_sub_distrib]; congr 1; congr 1
    --> ⊢ ∑ x ∈ Rg nE_n, ∑ x_1 ∈ Rg nE_n, (∑ i ∈ Rg nI_n, ∑ j ∈ Rg nI_n, Sg_n i j * (2 * X_n 0 x i x_1 j + X_n 1 x i x_1 j)) * ((Ga Φ) (ev_n x_1)) (ev_n x) = ∑ x ∈ Rg nE_n ×ˢ Rg nI_n, ∑ x_1 ∈ Rg nE_n ×ˢ Rg nI_n, Sg_n x.2 x_1.2 * (2 * X_n 0 x.1 x.2 x_1.1 x_1.2 + X_n 1 x.1 x.2 x_1.1 x_1.2) * ((Ga Φ) (ev_n x.1)) (ev_n x_1.1)
    · simp only [Finset.sum_product,Finset.sum_mul]; sc a _; rw [Finset.sum_comm]; /-> a : ℕ;  a✝ : a ∈ Rg nE_n  ⊢ ∑ y ∈ Rg nI_n, ∑ x ∈ Rg nE_n, ∑ i ∈ Rg nI_n, Sg_n y i * (2 * X_n 0 a y x i + X_n 1 a y x i) * ((Ga Φ) (ev_n x)) (ev_n a) = ∑ x ∈ Rg nI_n, ∑ x_1 ∈ Rg nE_n, ∑ x_2 ∈ Rg nI_n, Sg_n x x_2 * (2 * X_n 0 a x x_1 x_2 + X_n 1 a x x_1 x_2) * ((Ga Φ) (ev_n a)) (ev_n x_1) -/ simp only [Ga_c Φ (ev_n a)]
    --> ⊢ ∑ x ∈ Rg nE_n, ∑ x_1 ∈ Rg nE_n, (if x < nI_n ∧ x_1 < nI_n then ∑ c ∈ Rg nE_n, ∑ d ∈ Rg nE_n, Sg_n c d * X_n 1 c x d x_1 else 0) * ((Ga Φ) (ev_n x_1)) (ev_n x) = ∑ x ∈ Rg nE_n ×ˢ Rg nI_n, ∑ x_1 ∈ Rg nE_n ×ˢ Rg nI_n, Sg_n x.1 x_1.1 * X_n 1 x.1 x.2 x_1.1 x_1.2 * ((Ga Φ) (ev_n x.2)) (ev_n x_1.2)
    · simp only [ite_and,ite_mul,zero_mul,Finset.sum_ite_irrel,Finset.sum_const_zero,R,Finset.sum_product_right,Finset.sum_mul]; sc a _; rw [Finset.sum_comm]; /-> a : ℕ;  a✝ : a ∈ Rg nI_n  ⊢ ∑ y ∈ Rg nE_n, ∑ x ∈ Rg nI_n, ∑ i ∈ Rg nE_n, Sg_n y i * X_n 1 y a i x * ((Ga Φ) (ev_n x)) (ev_n a) = ∑ x ∈ Rg nE_n, ∑ x_1 ∈ Rg nI_n, ∑ x_2 ∈ Rg nE_n, Sg_n x x_2 * X_n 1 x a x_2 x_1 * ((Ga Φ) (ev_n a)) (ev_n x_1) -/ simp only [Ga_c Φ (ev_n a)]
    --> ⊢ ∑ x ∈ Rg nE_n, ∑ x_1 ∈ Rg nE_n, (if x = x_1 then oc_n x else 0) * ((Ga Φ) (ev_n x_1)) (ev_n x) = …
    · sc a h; /-> a : ℕ;  h : a ∈ Rg nE_n  ⊢ ∑ x ∈ Rg nE_n, (if a = x then oc_n a else 0) * ((Ga Φ) (ev_n x)) (ev_n a) = oc_n a * ((Ga Φ) (ev_n a)) (ev_n a) -/ simp [mr h]
  have e4 : ∑ a∈Rg nE_n, oc_n a*Ga Φ (ev_n a) (ev_n a)≤(2*∑ a∈Rg nE_n, oc_n a*Sg_n a a)*ip Φ Φ := by
    rw [Finset.mul_sum,Finset.sum_mul]; /-> ⊢ ∑ a ∈ Rg nE_n, oc_n a * ((Ga Φ) (ev_n a)) (ev_n a) ≤ ∑ i ∈ Rg nE_n, 2 * (oc_n i * Sg_n i i) * (ip Φ) Φ -/ exact Finset.sum_le_sum fun a h=>(mul_le_mul_of_nonneg_left (pauli1 p _ (Sg_e_n a a)) (fa1_n H a (mr h)).2).trans_eq (by ring)
  simp only [et_n,map_add,map_sum,map_smul,LinearMap.add_apply,LinearMap.sum_apply,LinearMap.smul_apply,smul_eq_mul,Finset.sum_add_distrib]; /-> ⊢ 0 ≤ ∑ x ∈ Rg nE_n, ((Ga Φ) (zw_n x)) (ev_n x) + ∑ x ∈ Rg nE_n, ∑ x_1 ∈ Rg nE_n, Mb_n x x_1 * ((Ga Φ) (ev_n x_1)) (ev_n x) + … + … -/ linarith
lemma bd_n (H : Facts) (N up : ℕ) (hN : Ne_n=N) : Bd N up tau_n nuc_n En_n := by
  refine assemble up _ _ _ _ _ et_n ev_n V_n V_b_n KK_n KK_b_n (one_n H) (many_n H) fun x hx=>?_
  --> x : Cfg N;  hx : ∀ (i j : Fin N), i ≠ j → x i ≠ x j
  --> ⊢ KK_n x + ∑ i, V_n (x i) + 2 * ∑ a ∈ Rg nE_n, oc_n a * Sg_n a a + En_n ≤ Vee x
  have k := kern x L_n (fa0_n H).2.2.2.2.1 pk_n F_n (fa3_n H)
  --> k : ∑ b ∈ Rg 81, ∑ k ∈ Rg (tri (L_n - df b 40)), Complex.normSq (∑ a, Zm (↑b - 40) (x a) * ↑(om (x a) * ev (L_n - df b 40) (F_n b k) (x a))) ≤ ∑ a, ∑ c, om (x a) * om (x c) * ∑ n ∈ Rg L_n, pk_n n * dotS (x a) (x c) ^ n
  rw [half _ fun i j=>by rw [dotS_c,mul_comm (om _)]] at k
  --> k : … ≤ 2 * ∑ i, ∑ j < i, om (x i) * om (x j) * ∑ n ∈ Rg L_n, pk_n n * dotS (x i) (x j) ^ n + ∑ i, om (x i) * om (x i) * ∑ n ∈ Rg L_n, pk_n n * dotS (x i) (x i) ^ n
  have v : ∑ i, ∑ j∈Finset.Iio i, om (x i)*om (x j)*∑ n∈Rg L_n, pk_n n*dotS (x i) (x j)^n≤Vee x := Finset.sum_le_sum fun i _=>Finset.sum_le_sum fun j h=>by
    --> i : Fin N;  x✝ : i ∈ Finset.univ;  j : Fin N;  h : j ∈ Finset.Iio i
    --> ⊢ om (x i) * om (x j) * ∑ n ∈ Rg L_n, pk_n n * dotS (x i) (x j) ^ n ≤ 1 / ‖x i - x j‖
    have d := norm_sub_pos_iff.2 (hx i j (Finset.mem_Iio.1 h).ne')
    --> d : 0 < ‖x i - x j‖
    have e := dotS_e (x i) (x j); have := om_pos (x i); have := om_pos (x j)
    --> e : 2 - 2 * dotS (x i) (x j) = (om (x i) * om (x j) * ‖x i - x j‖) ^ 2;  this✝ : 0 < om (x i)
    --> this : 0 < om (x j)
    obtain ⟨n,hn,-,w1,-,w⟩ := cell H (w:=dotS (x i) (x j)+1) (by linarith [dotS_l (x i) (x j)]) (by nlinarith [sq_nonneg (om (x i)*om (x j)*‖x i-x j‖)])
    --> n : ℕ;  hn : n < NC;  w1 : wl n ≤ dotS (x i) (x j) + 1;  w : |dotS (x i) (x j) + 1 - wm n| ≤ 1 / ↑NC
    have u := le_of_abs_le (up_n_n H 2 w)
    --> u : up_n 2 (dotS (x i) (x j) + 1 - 1) - cv_n 2 n ≤ cr_n 2 n
    rw [show up_n 2 (dotS (x i) (x j)+1-1)=∑ n∈Rg L_n, pk_n n*dotS (x i) (x j)^n from Finset.sum_congr rfl fun c h=>by simp [uc_n,mr h]] at u
    --> u : ∑ n ∈ Rg L_n, pk_n n * dotS (x i) (x j) ^ n - cv_n 2 n ≤ cr_n 2 n
    generalize ∑ n∈Rg L_n, pk_n n*dotS (x i) (x j)^n=s at *
    --> s : ℝ;  u : s - cv_n 2 n ≤ cr_n 2 n  ⊢ om (x i) * om (x j) * s ≤ 1 / ‖x i - x j‖
    rw [le_div_iff₀ d]; by_cases z : s≤0; /-> z : s ≤ 0  ⊢ om (x i) * om (x j) * s * ‖x i - x j‖ ≤ 1 -/ nlinarith [(by positivity : 0<om (x i)*om (x j)*‖x i-x j‖)]
    --> z : ¬s ≤ 0  ⊢ om (x i) * om (x j) * s * ‖x i - x j‖ ≤ 1
    rw [mul_right_comm,mul_comm]
    --> ⊢ s * (om (x i) * om (x j) * ‖x i - x j‖) ≤ 1
    exact (mul_le_mul (by linarith) (Real.le_sqrt_of_sq_le (by linarith)) (by positivity) (by linarith)).trans (fa4_n H n hn)
  simp only [dotS_s,one_pow,mul_one,←sq,om_sq,←Finset.sum_mul] at k
  --> k : … ≤ … + (∑ i, ww (x i)) * ∑ x ∈ Rg L_n, pk_n x
  have e j : Complex.normSq (∑ i, fv_n j (x i)-cw_n j)=Complex.normSq (∑ i, fv_n j (x i))+if j.1=40 then hc_n j.2^2-2*(hc_n j.2*(∑ i, fv_n j (x i)).re) else 0 := by
    generalize ∑ i, fv_n j (x i)=z; unfold cw_n; split_ifs <;> simp [Complex.normSq_apply]; /-> z : ℂ;  h✝ : j.fst = 40  ⊢ (z.re - hc_n j.snd) * (z.re - hc_n j.snd) + z.im * z.im = z.re * z.re + z.im * z.im + (hc_n j.snd ^ 2 - 2 * (hc_n j.snd * z.re)) -/ ring
  have f : ∑ k∈Rg (tri (dF_n 40)), hc_n k*(∑ i, fv_n ⟨40,k⟩ (x i)).re=∑ i, om (x i)*ev L_n H_n (x i) := by
    unfold H_n; simp only [ev_sum,ev_mul]; rw [sw]; /-> ⊢ … = ∑ a ∈ Rg (tri (dF_n 40)), hc_n a * ∑ i, om (x i) * ev L_n (F_n 40 a) (x i) -/ simp [fv_n,Zm,dF_n,df]
  simp only [KK_n,e,V_n,Finset.sum_add_distrib]; rw [KS_s_n 40 (by omega),KS_n,Finset.sum_sigma]
  --> ⊢ (∑ a ∈ Rg 81, ∑ s ∈ Rg (tri (dF_n a)), Complex.normSq (∑ i, (fv_n ⟨a, s⟩) (x i)) + ∑ k ∈ Rg (tri (dF_n 40)), (hc_n ⟨40, k⟩.snd ^ 2 - 2 * (hc_n ⟨40, k⟩.snd * (∑ i, (fv_n ⟨40, k⟩) (x i)).re))) / 2 + (∑ x_1, (om (x x_1) * ev L_n H_n (x x_1) - p1_n / 2 * ww (x x_1)) + ∑ x, nuu_n) + … + En_n ≤ Vee x
  simp only [Finset.sum_sub_distrib,←Finset.mul_sum,f,En_n,hN,p1_n,Finset.sum_const,Finset.card_univ,Fintype.card_fin,nsmul_eq_mul]
  --> ⊢ (… + (∑ x ∈ Rg (tri (dF_n 40)), hc_n x ^ 2 - 2 * ∑ i, om (x i) * ev L_n H_n (x i))) / 2 + (∑ i, om (x i) * ev L_n H_n (x i) - (∑ n ∈ Rg L_n, pk_n n) / 2 * ∑ i, ww (x i) + ↑N * nuu_n) + … + (-↑N * nuu_n - (∑ x ∈ Rg (tri (dF_n 40)), hc_n x ^ 2) / 2 - 2 * ∑ a ∈ Rg nE_n, oc_n a * Sg_n a a) ≤ Vee x
  simp only [fv_n,BC.b_ap,dF_n]; /-> ⊢ (∑ a ∈ Rg 81, ∑ s ∈ Rg (tri (L_n - df a 40)), Complex.normSq (∑ i, Zm (↑a - 40) (x i) * ↑(om (x i) * ev (L_n - df a 40) (F_n a s) (x i))) + (∑ x ∈ Rg (tri (L_n - df 40 40)), hc_n x ^ 2 - …)) / 2 + … + … + (-↑N * nuu_n - (∑ x ∈ Rg (tri (L_n - df 40 40)), hc_n x ^ 2) / 2 - …) ≤ Vee x -/ linarith
end
end

section
open MeasureTheory Filter Topology ComplexConjugate Numerics
set_option maxHeartbeats 1000000
set_option maxRecDepth 10000
noncomputable section
def up_c (p : ℕ) (y : ℝ) : ℝ := ∑ c∈Rg (uk_c p), uc_c p c*y^c
lemma up_n_c (H : Facts) (p) {n} {w : ℝ} (h : |w-wm n|≤1/NC) : |up_c p (w-1)-cv_c p n|≤cr_c p n :=
  encl (uk_c p) (by have := fa0_c H; unfold uk_c; split <;> omega) (uc_c p) (y0:=wm n-1) (by simpa using h)
lemma fl_e_c (p) (h : p<2) (D) (k : K_c≤D) (z : 0<D) (x) : ev D (fl_c p) x=up_c p (yy x) := by
  rw [ev_box,Finset.sum_eq_single_of_mem 0 (by simpa) (by simp +contextual [fl_c]),up_c,uk_c,if_pos h,pow_zero,one_mul,←Finset.sum_subset (Finset.range_mono k) (by intro c _ n; rw [Finset.mem_range] at n; /-> c : ℕ;  a✝ : c ∈ Rg D;  n : ¬c < K_c  ⊢ (if 0 + c < D then fl_c p (ix 0 c) else 0) * yy x ^ c = 0 -/ simp [fl_c,n])]
  --> ⊢ ∑ x_1 ∈ Rg K_c, (if 0 + x_1 < D then fl_c p (ix 0 x_1) else 0) * yy x ^ x_1 = ∑ c ∈ Rg K_c, uc_c p c * yy x ^ c
  sc c a; /-> c : ℕ;  a : c ∈ Rg K_c  ⊢ (if 0 + c < D then fl_c p (ix 0 c) else 0) * yy x ^ c = uc_c p c * yy x ^ c -/ simp [fl_c,mr a,(mr a).trans_le k]
def U_c (A : ℕ) (x : Space) : ℝ := sh_c A*ev (K_c+L_c) Qp_c x-Zs_c A*ev K_c (fl_c 0) x*(dz (zn_c A) x)⁻¹
def V_c (x : Space) : ℝ := om x*ev L_c H_c x-p1_c/2*ww x+nuu_c
lemma V_b_c : BC V_c := by unfold V_c; /-> ⊢ BC fun x => om x * ev L_c H_c x - p1_c / 2 * ww x + nuu_c -/ fun_prop
def nuc_c : List (ℝ×Space) := (List.range nn_c).map fun A=>(Zn_c A,ax (zn_c A))
lemma loc_c (H : Facts) (x) (hx : ∀ A, 0<dz (zn_c A) x) : ∑ A∈Rg nn_c, (U_c A x-eps_c*(dz (zn_c A) x)⁻¹^2)≤(V_c x-Vn nuc_c x)/ww x^2 ∧ 0≤∑ A∈Rg nn_c, (U_c A x+th_c A*(dz (zn_c A) x)⁻¹^2)+MM_c := by
  have f0 := fa0_c H
  --> f0 : nI_c ≤ nE_c ∧ DE_c ≤ D_c ∧ D_c ≤ DM ∧ 0 < L_c ∧ L_c ≤ 20 ∧ L_c ≤ DE_c ∧ 0 < K_c
  have wp := ww_pos x
  --> wp : 0 < ww x
  obtain ⟨n,hn,w0,w1,w2,w⟩ := cell H wp.le (ww_le x)
  --> n : ℕ;  hn : n < NC;  w0 : 0 ≤ wl n;  w1 : wl n ≤ ww x;  w2 : ww x ≤ wl (n + 1)
  --> w : |ww x - wm n| ≤ 1 / ↑NC
  have u p : |up_c p (yy x)-cv_c p n|≤cr_c p n := up_n_c H p w
  have hx' : |xx x|≤xm n := Real.abs_le_sqrt (by
    --> ⊢ xx x ^ 2 ≤ wl (n + 1) * (2 - wl n)
    have := rr_eq x; unfold rr yy at this
    --> this : 1 - xx x ^ 2 - (ww x - 1) ^ 2 = (ww x * x.ofLp 0) ^ 2 + (ww x * x.ofLp 1) ^ 2
    nlinarith [mul_le_mul w2 (sub_le_sub_left w1 2) (by linarith [ww_le x]) (by linarith),sq_nonneg (ww x*x 0),sq_nonneg (ww x*x 1)])
  have hH : |ev L_c H_c x-cv_c 3 n|≤hr_c n := by
    have : ev L_c H_c x=∑ b∈Rg (L_c-1+1), xx x^b*up_c (b+3) (yy x) := by rw [ev_box,Nat.sub_add_cancel (by omega)]; sc b _; /-> b : ℕ;  a✝ : b ∈ Rg L_c  ⊢ xx x ^ b * ∑ c ∈ Rg L_c, (if b + c < L_c then H_c (ix b c) else 0) * yy x ^ c = xx x ^ b * up_c (b + 3) (yy x) -/ simp [up_c,uk_c,uc_c,show ¬b+3<2 by omega,show ¬b+3≤1 by omega]
    rw [this,Finset.sum_range_succ',add_sub_assoc,add_comm,pow_zero,one_mul]
    --> ⊢ |up_c (0 + 3) (yy x) - cv_c 3 n + ∑ k ∈ Rg (L_c - 1), xx x ^ (k + 1) * up_c (k + 1 + 3) (yy x)| ≤ hr_c n
    refine norm_add_le_of_le (E:=ℝ) (u 3) (norm_sum_le_of_le _ fun b _=>norm_mul_le_of_le (by rw [norm_pow]; gcongr; exact hx') ?_)
    --> b : ℕ;  x✝ : b ∈ Rg (L_c - 1)
    --> ⊢ ‖up_c (b + 1 + 3) (yy x)‖ ≤ |cv_c (b + 1 + 3) n| + cr_c (b + 1 + 3) n
    exact norm_le_norm_add_const_of_dist_le (u _)
  have hd A : dl_c A n≤dz (zn_c A) x := by
    refine Real.sqrt_le_sqrt (max_le (Real.sqrt_pos.1 (hx A)).le ?_)
    --> ⊢ 2 - 2 * (|Ax_c A| * |xm n| + Ay_c A * (wm n - 1) + |Ay_c A| * (1 / ↑NC)) ≤ 2 - 2 * (wz (zn_c A) * zn_c A * xx x + (wz (zn_c A) - 1) * yy x)
    show _≤2-2*(Ax_c A*xx x+Ay_c A*(ww x-1))
    --> ⊢ … ≤ 2 - 2 * (Ax_c A * xx x + Ay_c A * (ww x - 1))
    have a := le_of_abs_le (norm_mul_le_of_le (le_refl ‖Ax_c A‖) (a₂:=xx x) (hx'.trans (le_abs_self _)))
    --> a : Ax_c A * xx x ≤ ‖Ax_c A‖ * |xm n|
    have b := le_of_abs_le (norm_mul_le_of_le (le_refl ‖Ay_c A‖) (a₂:=ww x-wm n) w)
    --> b : Ay_c A * (ww x - wm n) ≤ ‖Ay_c A‖ * (1 / ↑NC)
    simp only [Real.norm_eq_abs] at a b; /-> a : Ax_c A * xx x ≤ |Ax_c A| * |xm n|;  b : Ay_c A * (ww x - wm n) ≤ |Ay_c A| * (1 / ↑NC) -/ linarith
  have ws : |ww x^2-wm n^2|≤1/NC*(2*wm n+1/NC) := by
    have := nmul w w; rw [abs_of_nonneg (a:=wm n) (by unfold wm; positivity)] at this; rw [sq,sq]; linarith
  have he : |om x-up_c 0 (yy x)*ww x^2-ec_c n|≤er_c n := by
    have a := abs_le.1 (nmul (u 0) ws); have b := Real.sqrt_le_sqrt w1; have c := Real.sqrt_le_sqrt w2
    --> a : -(|cv_c 0 n| * (1 / ↑NC * (2 * wm n + 1 / ↑NC)) + cr_c 0 n * (|wm n ^ 2| + 1 / ↑NC * (2 * wm n + 1 / ↑NC))) ≤ up_c 0 (yy x) * ww x ^ 2 - cv_c 0 n * wm n ^ 2 ∧ up_c 0 (yy x) * ww x ^ 2 - cv_c 0 n * wm n ^ 2 ≤ |cv_c 0 n| * (1 / ↑NC * (2 * wm n + 1 / ↑NC)) + cr_c 0 n * (|wm n ^ 2| + 1 / ↑NC * (2 * wm n + 1 / ↑NC))
    --> b : √(wl n) ≤ √(ww x);  c : √(ww x) ≤ √(wl (n + 1))
    unfold ec_c er_c om; rw [abs_le]; constructor <;> linarith [a.1,a.2]
  obtain ⟨e0,-,-,s1,-⟩ := fa8_c H
  --> e0 : 0 < eps_c;  s1 : ∑ A ∈ Rg nn_c, sh_c A = 1
  have hU : ∑ A∈Rg nn_c, U_c A x=up_c 0 (yy x)*ev L_c H_c x+up_c 1 (yy x)-up_c 0 (yy x)*∑ A∈Rg nn_c, Zs_c A*(dz (zn_c A) x)⁻¹ := by
    simp only [U_c]; rw [Finset.sum_sub_distrib,←Finset.sum_mul,s1,one_mul,show Qp_c=fun t=>cnv K_c (fl_c 0) L_c H_c t+fl_c 1 t from rfl,ev_add,ev_cnv _ _ _ _ _ _ (by omega),fl_e_c 0,fl_e_c 1,Finset.mul_sum]
    --> ⊢ … - ∑ x_1 ∈ Rg nn_c, Zs_c x_1 * up_c 0 (yy x) * (dz (zn_c x_1) x)⁻¹ = up_c 0 (yy x) * ev L_c H_c x + up_c 1 (yy x) - ∑ i ∈ Rg nn_c, up_c 0 (yy x) * (Zs_c i * (dz (zn_c i) x)⁻¹)
    congr 1; sc; ring; all_goals omega
  have hV : Vn nuc_c x=om x*∑ A∈Rg nn_c, Zs_c A*(dz (zn_c A) x)⁻¹ := by
    rw [Vn,nuc_c,List.map_map,Finset.mul_sum]; show ∑ A∈Rg nn_c, Zn_c A/‖x-ax (zn_c A)‖=_
    --> ⊢ ∑ A ∈ Rg nn_c, Zn_c A / ‖x - ax (zn_c A)‖ = ∑ i ∈ Rg nn_c, om x * (Zs_c i * (dz (zn_c i) x)⁻¹)
    sc A _; have := wz_pos (zn_c A); have := om_pos x; rw [dz_eq,Zs_c,show wzz=wz from rfl]; /-> A : ℕ;  a✝ : A ∈ Rg nn_c;  this✝ : 0 < wz (zn_c A);  this : 0 < om x  ⊢ Zn_c A / ‖x - ax (zn_c A)‖ = om x * (Zn_c A * √(wz (zn_c A)) * (√(wz (zn_c A)) * om x * ‖x - ax (zn_c A)‖)⁻¹) -/ field_simp
  have B (c d : ℝ) (e : ℕ→ℝ) (h : c≤d) (k : ∀ A<nn_c, 0≤e A ∧ (0<e A∨0<dl_c A n)) : c*∑ A∈Rg nn_c, Zs_c A*(dz (zn_c A) x)⁻¹≤∑ A∈Rg nn_c, e A*(dz (zn_c A) x)⁻¹^2+∑ A∈Rg nn_c, bnd (max d 0.000000001*Zs_c A) (e A) (dl_c A n) := by
    rw [Finset.mul_sum,←Finset.sum_add_distrib]; refine Finset.sum_le_sum fun A a=>?_
    --> A : ℕ;  a : A ∈ Rg nn_c
    --> ⊢ c * (Zs_c A * (dz (zn_c A) x)⁻¹) ≤ e A * (dz (zn_c A) x)⁻¹ ^ 2 + bnd (max d 1e-9 * Zs_c A) (e A) (dl_c A n)
    have z := (fa9_c H A (mr a)).2.2; have := hx A
    --> z : 0 < Zs_c A;  this : 0 < dz (zn_c A) x
    refine le_trans ?_ (bnd_le (by positivity) (k A (mr a)).1 (hx A) (hd A) (k A (mr a)).2)
    --> ⊢ c * (Zs_c A * (dz (zn_c A) x)⁻¹) ≤ max d 1e-9 * Zs_c A * (dz (zn_c A) x)⁻¹
    rw [←mul_assoc]; gcongr; exact le_max_of_le_left h
  rw [Finset.sum_sub_distrib,Finset.sum_add_distrib,hU,hV,le_div_iff₀ (by positivity),←Finset.mul_sum]; constructor
  --> ⊢ (up_c 0 (yy x) * ev L_c H_c x + up_c 1 (yy x) - up_c 0 (yy x) * ∑ A ∈ Rg nn_c, Zs_c A * (dz (zn_c A) x)⁻¹ - eps_c * ∑ i ∈ Rg nn_c, (dz (zn_c i) x)⁻¹ ^ 2) * ww x ^ 2 ≤ V_c x - om x * ∑ A ∈ Rg nn_c, Zs_c A * (dz (zn_c A) x)⁻¹
  · have a := fa6_c H n hn
    --> a : 0 ≤ plo (ec_c n) (er_c n) (cv_c 3 n) (hr_c n) + nuu_c + plo (-p1_c / 2) 0 (wm n) (1 / ↑NC) + plo (-cv_c 1 n) (cr_c 1 n) (wm n ^ 2) (1 / ↑NC * (2 * wm n + 1 / ↑NC)) - ∑ A ∈ Rg nn_c, bnd (ep_c n * Zs_c A) (eps_c * wl n ^ 2) (dl_c A n)
    have b := B (om x-up_c 0 (yy x)*ww x^2) (ec_c n+er_c n) (fun _=>eps_c*wl n^2) (by linarith [le_of_abs_le he]) fun A a=>⟨by positivity,(fa5_c H n hn A a).imp_left fun _=>by positivity⟩
    --> b : (om x - up_c 0 (yy x) * ww x ^ 2) * ∑ A ∈ Rg nn_c, Zs_c A * (dz (zn_c A) x)⁻¹ ≤ ∑ A ∈ Rg nn_c, eps_c * wl n ^ 2 * (dz (zn_c A) x)⁻¹ ^ 2 + ∑ A ∈ Rg nn_c, bnd (max (ec_c n + er_c n) 1e-9 * Zs_c A) (eps_c * wl n ^ 2) (dl_c A n)
    rw [←Finset.mul_sum] at b
    --> b : … ≤ eps_c * wl n ^ 2 * ∑ i ∈ Rg nn_c, (dz (zn_c i) x)⁻¹ ^ 2 + …
    have c : eps_c*wl n^2*∑ A∈Rg nn_c, (dz (zn_c A) x)⁻¹^2≤eps_c*ww x^2*∑ A∈Rg nn_c, (dz (zn_c A) x)⁻¹^2 := by gcongr
    have d := plo_le (x:= -p1_c/2) (a:= -p1_c/2) (r:=0) (by simp) w
    --> d : plo (-p1_c / 2) 0 (wm n) (1 / ↑NC) ≤ -p1_c / 2 * ww x
    have e := plo_le (x:= -up_c 1 (yy x)) (a:= -cv_c 1 n) (r:=cr_c 1 n) (by rw [neg_sub_neg,abs_sub_comm]; exact u 1) ws
    --> e : plo (-cv_c 1 n) (cr_c 1 n) (wm n ^ 2) (1 / ↑NC * (2 * wm n + 1 / ↑NC)) ≤ -up_c 1 (yy x) * ww x ^ 2
    unfold ep_c at a; unfold V_c; /-> a : 0 ≤ … - ∑ A ∈ Rg nn_c, bnd (max (ec_c n + er_c n) 1e-9 * Zs_c A) (eps_c * wl n ^ 2) (dl_c A n)  ⊢ … ≤ om x * ev L_c H_c x - p1_c / 2 * ww x + nuu_c - … -/ linarith [plo_le he hH]
  --> ⊢ 0 ≤ up_c 0 (yy x) * ev L_c H_c x + up_c 1 (yy x) - up_c 0 (yy x) * ∑ A ∈ Rg nn_c, Zs_c A * (dz (zn_c A) x)⁻¹ + ∑ x_1 ∈ Rg nn_c, th_c x_1 * (dz (zn_c x_1) x)⁻¹ ^ 2 + MM_c
  · have b := B (up_c 0 (yy x)) (cv_c 0 n+cr_c 0 n) th_c (by linarith [le_of_abs_le (u 0)]) fun A a=>⟨(fa9_c H A a).1.le,.inl (fa9_c H A a).1⟩
    --> b : up_c 0 (yy x) * ∑ A ∈ Rg nn_c, Zs_c A * (dz (zn_c A) x)⁻¹ ≤ ∑ A ∈ Rg nn_c, th_c A * (dz (zn_c A) x)⁻¹ ^ 2 + ∑ A ∈ Rg nn_c, bnd (max (cv_c 0 n + cr_c 0 n) 1e-9 * Zs_c A) (th_c A) (dl_c A n)
    linarith [fa7_c H n hn,plo_le (u 0) hH,(abs_le.1 (u 1)).1]
lemma U_m_c (A) : MomR (U_c A) (SU_c A) ∧ MomR (fun x=>U_c A x^2) (ST_c A) := by
  have b e (h : e≤2) : Mom (fun x=>(dz (zn_c A) x)⁻¹^e) (Bm_c A e) := dz_m _ e h
  have u e (h : e≤1) : Mom (fun x=>U_c A x*(dz (zn_c A) x)⁻¹^e) (Um_c A e) := (((b e (by omega)).ml (K_c+L_c) Qp_c).lin ((b (e+1) (by omega)).ml K_c (fl_c 0)) (sh_c A) (Zs_c A)).eq (fun x=>by unfold U_c; ring) fun _=>rfl
  exact ⟨((u 0 (by omega)).eq (by simp) fun _=>rfl).R (SU_c_eq A),((((u 0 (by omega)).ml (K_c+L_c) Qp_c).lin ((u 1 le_rfl).ml K_c (fl_c 0)) (sh_c A) (Zs_c A)).eq (no:=U2_c A) (fun x=>by unfold U_c; ring) fun _=>rfl).R (ST_c_eq A)⟩
lemma Lb_c (H : Facts) {v y} (a : Dv v) (cs : HasCompactSupport v) (o : Perp D_c fun x=>v x-fam D_c D_c y x) :
    lz_c*∫ x, (v x-fam D_c D_c y x)^2 ∂nu+∑ μ∈JS D_c, NN μ.1*(ka_c*qf (tri (D_c-μ.1)) (y μ) (LM μ.1)+∑ A∈Rg nn_c, (qf (tri (D_c-μ.1)) (y μ) (fun r t=>SU_c A μ.1 (ad r t))-Res (SU_c A) (ST_c A) D_c D_c μ.1 (y μ) (y μ)/la_c A))≤tau_c/2*QQ v+∫ x, (V_c x-Vn nuc_c x)*(v x/ww x)^2 ∂nu := by
  have q := fam_Q a o
  --> q : QQ v = (QQ fun x => v x - fam D_c D_c y x) + ∑ μ ∈ JS D_c, NN μ.1 * qf (tri (D_c - μ.1)) (y μ) (LM μ.1)
  have g := gap a cs (fam_mem _ _) o
  --> g : lamb D_c * ∫ (x : Space), (v x - fam D_c D_c y x) ^ 2 ∂nu ≤ QQ fun x => v x - fam D_c D_c y x
  have dv := a.sub (PP_Dv (fam_mem D_c y))
  --> dv : Dv fun x => v x - fam D_c D_c y x
  obtain ⟨d,hd⟩ : ∃ d : Space→ℝ, ∀ x, v x-fam D_c D_c y x=d x := ⟨_,fun _=>rfl⟩
  simp only [hd] at q g dv o ⊢
  --> q : QQ v = (QQ fun x => d x) + ∑ μ ∈ JS D_c, NN μ.1 * qf (tri (D_c - μ.1)) (y μ) (LM μ.1)
  --> g : lamb D_c * ∫ (x : Space), d x ^ 2 ∂nu ≤ QQ fun x => d x;  dv : Dv fun x => d x
  --> o : Perp D_c fun x => d x  ⊢ lz_c * ∫ (x : Space), d x ^ 2 ∂nu + … ≤ …
  have db : BC d := dv.bc
  have ae := (ae_all_iff.2 fun A=>dz_ae (zn_c A)).mono (loc_c H)
  --> ae : ∀ᵐ (x : Space) ∂nu, ∑ A ∈ Rg nn_c, (U_c A x - eps_c * (dz (zn_c A) x)⁻¹ ^ 2) ≤ (V_c x - Vn nuc_c x) / ww x ^ 2 ∧ 0 ≤ ∑ A ∈ Rg nn_c, (U_c A x + th_c A * (dz (zn_c A) x)⁻¹ ^ 2) + MM_c
  obtain ⟨e0,-,k0,-,l⟩ := fa8_c H
  --> e0 : 0 < eps_c;  k0 : 0 ≤ kb_c
  --> l : MM_c + lz_c + ∑ A ∈ Rg nn_c, la_c A ≤ kb_c * ((↑D_c + 1) ^ 2 - 1 / 4)
  have UI A {f : Space→ℝ} (b : BC f) := BC.imul (U_m_c A).1.m.i b
  --> UI : ∀ (A : ℕ) {f : Space → ℝ}, BC f → Integrable (fun x => U_c A x * f x) nu
  have K {f} (b : Dv f) (c : ℕ→ℝ) : Integrable (fun x=>∑ A∈Rg nn_c, (U_c A x*f x^2+c A*((dz (zn_c A) x)⁻¹^2*f x^2))) nu ∧ ∫ x, ∑ A∈Rg nn_c, (U_c A x*f x^2+c A*((dz (zn_c A) x)⁻¹^2*f x^2)) ∂nu=∑ A∈Rg nn_c, (∫ x, U_c A x*f x^2 ∂nu+c A*∫ x, (dz (zn_c A) x)⁻¹^2*f x^2 ∂nu) := by
    have i A := (hardyS b (zn_c A)).1.const_mul (c A)
    --> i : ∀ (A : ℕ), Integrable (fun x => c A * ((dz (zn_c A) x)⁻¹ ^ 2 * f x ^ 2)) nu
    have j A := (UI A (b.bc.pow 2)).fun_add (i A)
    --> j : ∀ (A : ℕ), Integrable (fun i => U_c A i * f i ^ 2 + c A * ((dz (zn_c A) i)⁻¹ ^ 2 * f i ^ 2)) nu
    refine ⟨integrable_finset_sum _ fun A _=>j A,?_⟩
    --> ⊢ ∫ (x : Space), ∑ A ∈ Rg nn_c, (U_c A x * f x ^ 2 + c A * ((dz (zn_c A) x)⁻¹ ^ 2 * f x ^ 2)) ∂nu = ∑ A ∈ Rg nn_c, (∫ (x : Space), U_c A x * f x ^ 2 ∂nu + c A * ∫ (x : Space), (dz (zn_c A) x)⁻¹ ^ 2 * f x ^ 2 ∂nu)
    rw [integral_finset_sum _ fun A _=>j A]; sc A _; /-> A : ℕ;  a✝ : A ∈ Rg nn_c  ⊢ ∫ (a : Space), U_c A a * f a ^ 2 + c A * ((dz (zn_c A) a)⁻¹ ^ 2 * f a ^ 2) ∂nu = … + … -/ rw [integral_add (UI A (b.bc.pow 2)) (i A),integral_const_mul]
  have h1 := integral_mono_ae (K a fun _=> -eps_c).1 (BC.imul (V_b_c.int.sub' (Vn_I nuc_c)) ((BC.cs (f:=fun x=>v x/ww x) (a.bc.1.div ww_c fun x=>(ww_pos x).ne') (cs.mono fun x=>by simp +contextual)).pow 2)) (ae.mono fun x h=>by
    --> x : Space
    --> h : ∑ A ∈ Rg nn_c, (U_c A x - eps_c * (dz (zn_c A) x)⁻¹ ^ 2) ≤ (V_c x - Vn nuc_c x) / ww x ^ 2 ∧ 0 ≤ ∑ A ∈ Rg nn_c, (U_c A x + th_c A * (dz (zn_c A) x)⁻¹ ^ 2) + MM_c
    --> ⊢ (fun x => ∑ A ∈ Rg nn_c, (U_c A x * v x ^ 2 + -eps_c * ((dz (zn_c A) x)⁻¹ ^ 2 * v x ^ 2))) x ≤ (fun x => …) x
    refine le_trans (le_of_eq ?_) ((mul_le_mul_of_nonneg_right h.1 (sq_nonneg (v x))).trans_eq (by ring)); rw [Finset.sum_mul]; sc; /-> x✝¹ : ℕ;  x✝ : x✝¹ ∈ Rg nn_c  ⊢ U_c x✝¹ x * v x ^ 2 + -eps_c * ((dz (zn_c x✝¹) x)⁻¹ ^ 2 * v x ^ 2) = (U_c x✝¹ x - eps_c * (dz (zn_c x✝¹) x)⁻¹ ^ 2) * v x ^ 2 -/ ring)
  --> h1 : ∫ (x : Space), ∑ A ∈ Rg nn_c, (U_c A x * v x ^ 2 + -eps_c * ((dz (zn_c A) x)⁻¹ ^ 2 * v x ^ 2)) ∂nu ≤ ∫ (x : Space), (V_c x - Vn nuc_c x) * (v x / ww x) ^ 2 ∂nu
  have h2 := integral_nonneg_of_ae (f:=fun x=>∑ A∈Rg nn_c, (U_c A x*d x^2+th_c A*((dz (zn_c A) x)⁻¹^2*d x^2))+MM_c*d x^2) (ae.mono fun x h=>(mul_nonneg h.2 (sq_nonneg (d x))).trans_eq (by simp only [add_mul,Finset.sum_mul,mul_assoc]))
  --> h2 : 0 ≤ ∫ (x : Space), ∑ A ∈ Rg nn_c, (U_c A x * d x ^ 2 + th_c A * ((dz (zn_c A) x)⁻¹ ^ 2 * d x ^ 2)) + MM_c * d x ^ 2 ∂nu
  rw [(K a _).2] at h1; rw [integral_add (K dv _).1 (by bi),(K dv _).2,integral_const_mul] at h2
  --> h1 : ∑ A ∈ Rg nn_c, (∫ (x : Space), U_c A x * v x ^ 2 ∂nu + -eps_c * ∫ (x : Space), (dz (zn_c A) x)⁻¹ ^ 2 * v x ^ 2 ∂nu) ≤ …
  --> h2 : 0 ≤ ∑ A ∈ Rg nn_c, (∫ (x : Space), U_c A x * d x ^ 2 ∂nu + th_c A * ∫ (x : Space), (dz (zn_c A) x)⁻¹ ^ 2 * d x ^ 2 ∂nu) + MM_c * ∫ (a : Space), d a ^ 2 ∂nu
  have h3 : ∀ A∈Rg nn_c, (∫ x, U_c A x*d x^2 ∂nu+th_c A*∫ x, (dz (zn_c A) x)⁻¹^2*d x^2 ∂nu)+∑ μ∈JS D_c, NN μ.1*(qf (tri (D_c-μ.1)) (y μ) (fun r t=>SU_c A μ.1 (ad r t))-Res (SU_c A) (ST_c A) D_c D_c μ.1 (y μ) (y μ)/la_c A)≤(∫ x, U_c A x*v x^2 ∂nu+ -eps_c*∫ x, (dz (zn_c A) x)⁻¹^2*v x^2 ∂nu)+eps_c*(8/wz (zn_c A))*QQ v+th_c A*(8/wz (zn_c A))*QQ d+la_c A*∫ x, d x^2 ∂nu := by
    intro A h; obtain ⟨t,l,-⟩ := fa9_c H A (mr h)
    --> A : ℕ;  h : A ∈ Rg nn_c;  t : 0 < th_c A;  l : 0 < la_c A
    have r := resid (resOK H (fa0_c H).2.2.1) (U_m_c A).1 (U_m_c A).2 db o D_c y 1 l
    --> r : 0 ≤ 2 * 1 * ∫ (x : Space), U_c A x * (d x * fam D_c D_c y x) ∂nu + la_c A * ∫ (x : Space), d x ^ 2 ∂nu + 1 ^ 2 / la_c A * ∑ μ ∈ JS D_c, NN μ.1 * Res (SU_c A) (ST_c A) D_c D_c μ.1 (y μ) (y μ)
    have e x : U_c A x*v x^2=U_c A x*d x^2+2*(U_c A x*(d x*fam D_c D_c y x))+U_c A x*fam D_c D_c y x*fam D_c D_c y x := by rw [←hd]; /-> ⊢ U_c A x * v x ^ 2 = U_c A x * (v x - fam D_c D_c y x) ^ 2 + 2 * (U_c A x * ((v x - fam D_c D_c y x) * fam D_c D_c y x)) + … -/ ring
    have i := UI A (db.pow 2); have j := (UI A (db.mul (fam_b D_c D_c y))).const_mul 2
    --> i : Integrable (fun x => U_c A x * d x ^ 2) nu
    --> j : Integrable (fun x => 2 * (U_c A x * (d x * fam D_c D_c y x))) nu
    simp only [e]; rw [integral_add (i.fun_add j) (BC.imul (UI A (fam_b _ _ _)) (fam_b _ _ _)),integral_add i j,integral_const_mul,fam_fam (U_m_c A).1]
    --> ⊢ … ≤ ∫ (a : Space), U_c A a * d a ^ 2 ∂nu + 2 * ∫ (a : Space), U_c A a * (d a * fam D_c D_c y a) ∂nu + ∑ μ ∈ JS D_c, NN μ.1 * ∑ r ∈ Rg (tri (D_c - μ.1)), y μ r * tv (SU_c A) D_c μ.1 (y μ) r + … + eps_c * (8 / wz (zn_c A)) * QQ v + th_c A * (8 / wz (zn_c A)) * QQ d + la_c A * ∫ (x : Space), d x ^ 2 ∂nu
    simp only [mul_sub,Finset.sum_sub_distrib,←mul_div_assoc (NN _),←Finset.sum_div,qf,tv]
    linear_combination r+eps_c*(hardyS a (zn_c A)).2+th_c A*(hardyS (v:=d) dv (zn_c A)).2
  have h3 := Finset.sum_le_sum h3
  simp only [Finset.sum_add_distrib,←Finset.sum_mul] at h1 h2 h3
  --> h1 : ∑ x ∈ Rg nn_c, ∫ (x_1 : Space), U_c x x_1 * v x_1 ^ 2 ∂nu + ∑ x ∈ Rg nn_c, -eps_c * ∫ (x_1 : Space), (dz (zn_c x) x_1)⁻¹ ^ 2 * v x_1 ^ 2 ∂nu ≤ …
  --> h2 : 0 ≤ ∑ x ∈ Rg nn_c, ∫ (x_1 : Space), U_c x x_1 * d x_1 ^ 2 ∂nu + ∑ x ∈ Rg nn_c, th_c x * ∫ (x_1 : Space), (dz (zn_c x) x_1)⁻¹ ^ 2 * d x_1 ^ 2 ∂nu + MM_c * ∫ (a : Space), d a ^ 2 ∂nu
  rw [Finset.sum_comm] at h3
  simp only [mul_add,Finset.sum_add_distrib,mul_left_comm _ ka_c,←Finset.mul_sum _ _ ka_c,Finset.mul_sum (Rg nn_c)]
  --> ⊢ lz_c * ∫ (x : Space), d x ^ 2 ∂nu + (ka_c * ∑ i ∈ JS D_c, NN i.1 * qf (tri (D_c - i.1)) (y i) (LM i.1) + ∑ x ∈ JS D_c, ∑ i ∈ Rg nn_c, NN x.1 * ((qf (tri (D_c - x.1)) (y x) fun r t => SU_c i x.1 (ad r t)) - Res (SU_c i) (ST_c i) D_c D_c x.1 (y x) (y x) / la_c i)) ≤ …
  have l := mul_le_mul_of_nonneg_right l (by positivity : 0≤∫ x, d x^2 ∂nu)
  --> l : (MM_c + lz_c + ∑ A ∈ Rg nn_c, la_c A) * ∫ (x : Space), d x ^ 2 ∂nu ≤ kb_c * ((↑D_c + 1) ^ 2 - 1 / 4) * ∫ (x : Space), d x ^ 2 ∂nu
  have g := mul_le_mul_of_nonneg_left g k0
  --> g : kb_c * (lamb D_c * ∫ (x : Space), d x ^ 2 ∂nu) ≤ kb_c * QQ fun x => d x
  have q := congrArg (ka_c*·) q
  --> q : ka_c * QQ v = ka_c * ((QQ fun x => d x) + ∑ μ ∈ JS D_c, NN μ.1 * qf (tri (D_c - μ.1)) (y μ) (LM μ.1))
  simp only [kb_c,ka_c,lamb,show wzz=wz from rfl] at l g q ⊢
  --> l : … ≤ (tau_c / 2 - ∑ x ∈ Rg nn_c, eps_c * (8 / wz (zn_c x)) - ∑ x ∈ Rg nn_c, th_c x * (8 / wz (zn_c x))) * ((↑D_c + 1) ^ 2 - 1 / 4) * ∫ (x : Space), d x ^ 2 ∂nu
  --> g : (tau_c / 2 - ∑ x ∈ Rg nn_c, eps_c * (8 / wz (zn_c x)) - ∑ x ∈ Rg nn_c, th_c x * (8 / wz (zn_c x))) * (((↑D_c + 1) ^ 2 - 1 / 4) * ∫ (x : Space), d x ^ 2 ∂nu) ≤ (tau_c / 2 - ∑ x ∈ Rg nn_c, eps_c * (8 / wz (zn_c x)) - ∑ x ∈ Rg nn_c, th_c x * (8 / wz (zn_c x))) * QQ fun x => d x
  --> q : (tau_c / 2 - ∑ x ∈ Rg nn_c, eps_c * (8 / wz (zn_c x))) * QQ v = (tau_c / 2 - ∑ x ∈ Rg nn_c, eps_c * (8 / wz (zn_c x))) * …
  --> ⊢ lz_c * ∫ (x : Space), d x ^ 2 ∂nu + ((tau_c / 2 - ∑ x ∈ Rg nn_c, eps_c * (8 / wz (zn_c x))) * … + …) ≤ …
  linarith
def pv_c (a : ℕ) := ev (DE_c-am_c a) (P_c a)
def zv_c (a : ℕ) := ev (DE_c+L_c-am_c a) (ze_c a)
@[fun_prop] lemma pv_b_c (a) : BC (pv_c a) := ev_b _ _
@[fun_prop] lemma zv_b_c (a) : BC (zv_c a) := ev_b _ _
def ev_c (a : ℕ) : B1 := BC.b (f:=fun x=>Zm (q_c a-20) x*((ww x*pv_c a x:ℝ):ℂ)) (by fun_prop)
def zw_c (a : ℕ) : B1 := BC.b (f:=fun x=>Zm (q_c a-20) x*((ww x*(om x*zv_c a x):ℝ):ℂ)) (by fun_prop)
def et_c (a : ℕ) : B1 := zw_c a+∑ b∈Rg nE_c, Mb_c a b•ev_c b
lemma am_e_c (a) : am_c a=((q_c a:ℤ)-20).natAbs := df_e _ _
lemma Mb_z_c {a b} (h : q_c a≠q_c b) : Mb_c a b=0 := by
  have u i j : Sg_c i j*(2*X_c 0 a i b j+X_c 1 a i b j)=0 := by unfold Sg_c X_c; /-> ⊢ (if q_c i = q_c j then ∑ r ∈ Rg (tri (DE_c - am_c i)), P_c j r * PV_c i r else 0) * ((2 * if q_c a + q_c i = q_c b + q_c j then Xx_c 0 a i b j else 0) + if q_c a + q_c i = q_c b + q_c j then Xx_c 1 a i b j else 0) = 0 -/ split_ifs <;> first | omega | simp
  have v i j : Sg_c i j*X_c 1 i a j b=0 := by unfold Sg_c X_c; /-> ⊢ ((if q_c i = q_c j then ∑ r ∈ Rg (tri (DE_c - am_c i)), P_c j r * PV_c i r else 0) * if q_c i + q_c a = q_c j + q_c b then Xx_c 1 i a j b else 0) = 0 -/ split_ifs <;> first | omega | simp
  simp [Mb_c,u,v,show a≠b by grind]
lemma one_c (H : Facts) (v) (a : Dv v) (cs : HasCompactSupport v) : ∑ a∈Rg nE_c, (conj (ell (fun y=>v y/ww y) (et_c a))*ell (fun y=>v y/ww y) (ev_c a)).re≤tau_c/2*QQ v+∫ y, (V_c y-Vn nuc_c y)*(v y/ww y)^2 ∂nu := by
  have f0 := fa0_c H; have vb := a.bc
  --> f0 : nI_c ≤ nE_c ∧ DE_c ≤ D_c ∧ D_c ≤ DM ∧ 0 < L_c ∧ L_c ≤ 20 ∧ L_c ≤ DE_c ∧ 0 < K_c;  vb : BC v
  obtain ⟨u,hu,o⟩ := projP D_c vb
  --> u : Space → ℝ;  hu : u ∈ PP D_c;  o : Perp D_c fun x => v x - u x
  obtain ⟨y,rfl⟩ := fam_ex hu
  --> y : ℕ × ℕ → ℕ → ℝ;  hu : fam D_c D_c y ∈ PP D_c;  o : Perp D_c fun x => v x - fam D_c D_c y x
  refine le_trans ?_ (Lb_c H a cs o)
  --> ⊢ … ≤ lz_c * ∫ (x : Space), (v x - fam D_c D_c y x) ^ 2 ∂nu + ∑ μ ∈ JS D_c, NN μ.1 * (ka_c * qf (tri (D_c - μ.1)) (y μ) (LM μ.1) + ∑ A ∈ Rg nn_c, ((qf (tri (D_c - μ.1)) (y μ) fun r t => SU_c A μ.1 (ad r t)) - Res (SU_c A) (ST_c A) D_c D_c μ.1 (y μ) (y μ) / la_c A))
  let A (m : ℕ) := {a∈Rg nE_c | am_c a=m}
  have mA {m a} (h : a∈A m) : am_c a=m := (Finset.mem_filter.1 h).2
  obtain ⟨l,hl⟩ : ∃ l : ℕ×ℕ→ℕ→ℝ, ∀ μ a, l μ a=NN μ.1*∑ r∈Rg (tri (D_c-μ.1)), y μ r*PL_c a r := ⟨_,fun _ _=>rfl⟩
  have L {μ a} (h : μ∈JS D_c) (k : am_c a=μ.1) : ∫ x, Em μ x*(pv_c a x*v x) ∂nu=l μ a := by
    have := o _ (ev_mem f0.2.1 μ (P_c a))
    --> this : ∫ (x : Space), (fun x => v x - fam D_c D_c y x) x * (Em μ x * ev (DE_c - μ.1) (P_c a) x) ∂nu = 0
    simp only [hl,PL_c_eq,PL_cr,pv_c,k]; refine Eq.trans ?_ (fam_ev S0_m h D_c y DE_c (P_c a))
    --> ⊢ ∫ (x : Space), Em μ x * (ev (DE_c - μ.1) (P_c a) x * v x) ∂nu = ∫ (x : Space), 1 * fam D_c D_c y x * (Em μ x * ev (DE_c - μ.1) (P_c a) x) ∂nu
    rw [←sub_eq_zero,←integral_sub (by bi) (by bi),←this]; congr 1; ext; /-> x✝ : Space  ⊢ Em μ x✝ * (ev (DE_c - μ.1) (P_c a) x✝ * v x✝) - 1 * fam D_c D_c y x✝ * (Em μ x✝ * ev (DE_c - μ.1) (P_c a) x✝) = (fun x => v x - fam D_c D_c y x) x✝ * (Em μ x✝ * ev (DE_c - μ.1) (P_c a) x✝) -/ ring
  have r := resid (resOK H f0.2.2.1) SO_m SW_m (vb.sub (fam_b _ _ _)) o (DE_c+L_c) (fun μ t=>∑ a∈A μ.1, l μ a*ze_c a t) (-1/2) (fa8_c H).2.1
  --> r : 0 ≤ 2 * (-1 / 2) * ∫ (x : Space), om x * ((v x - fam D_c D_c y x) * fam D_c (DE_c + L_c) (fun μ t => ∑ a ∈ A μ.1, l μ a * ze_c a t) x) ∂nu + lz_c * ∫ (x : Space), (v x - fam D_c D_c y x) ^ 2 ∂nu + (-1 / 2) ^ 2 / lz_c * ∑ μ ∈ JS D_c, NN μ.1 * Res SO SW D_c (DE_c + L_c) μ.1 (fun t => ∑ a ∈ A μ.1, l μ a * ze_c a t) fun t => ∑ a ∈ A μ.1, l μ a * ze_c a t
  have e1 a (h : a∈Rg nE_c) : (conj (ell (fun y=>v y/ww y) (et_c a))*ell (fun y=>v y/ww y) (ev_c a)).re=∑ μ∈JS D_c, if am_c a=μ.1 then (∫ x, Em μ x*((om x*zv_c a x+∑ b∈A (am_c a), Mb_c a b*pv_c b x)*v x) ∂nu)*∫ x, Em μ x*(pv_c a x*v x) ∂nu else 0 := by
    have := (fa1_c H a (mr h)).1
    --> this : am_c a < L_c
    have w x : (ww x:ℂ)≠0 := by exact_mod_cast (ww_pos x).ne'
    rw [am_e_c] at this ⊢; rw [←gamE _ (by omega) (by fun_prop) (by fun_prop),←am_e_c]; unfold ell; congr 3
    --> this : (↑(q_c a) - 20).natAbs < L_c
    --> ⊢ ∫ (y : Space), (et_c a) y * ↑((fun y => v y / ww y) y) ∂nu = ∫ (x : Space), Zm (↑(q_c a) - 20) x * ↑… ∂nu
    · congr 1; ext x; have := w x
      --> x : Space;  this : ↑(ww x) ≠ 0  ⊢ (et_c a) x * ↑((fun y => v y / ww y) x) = …
      have : ∑ b∈Rg nE_c, (Mb_c a b:ℂ)*ev_c b x=Zm (q_c a-20) x*ww x*∑ b∈A (am_c a), (Mb_c a b:ℂ)*pv_c b x := by
        rw [Finset.mul_sum,Finset.sum_filter]; sc b _; by_cases e : q_c a=q_c b
        --> b : ℕ;  a✝ : b ∈ Rg nE_c;  e : q_c a = q_c b
        --> ⊢ ↑(Mb_c a b) * (ev_c b) x = if am_c b = am_c a then Zm (↑(q_c a) - 20) x * ↑(ww x) * (↑(Mb_c a b) * ↑(pv_c b x)) else 0
        · simp [am_c,e,ev_c]; /-> ⊢ ↑(Mb_c a b) * (Zm (↑(q_c b) - 20) x * (↑(ww x) * ↑(pv_c b x))) = Zm (↑(q_c b) - 20) x * ↑(ww x) * (↑(Mb_c a b) * ↑(pv_c b x)) -/ ring
        --> b : ℕ;  a✝ : b ∈ Rg nE_c;  e : ¬q_c a = q_c b
        --> ⊢ ↑(Mb_c a b) * (ev_c b) x = if am_c b = am_c a then Zm (↑(q_c a) - 20) x * ↑(ww x) * (↑(Mb_c a b) * ↑(pv_c b x)) else 0
        · simp [Mb_z_c e]
      simp [et_c,this,zw_c]; /-> ⊢ (Zm (↑(q_c a) - 20) x * (↑(ww x) * (↑(om x) * ↑(zv_c a x))) + Zm (↑(q_c a) - 20) x * ↑(ww x) * ∑ b ∈ A (am_c a), ↑(Mb_c a b) * ↑(pv_c b x)) * (↑(v x) / ↑(ww x)) = Zm (↑(q_c a) - 20) x * ((↑(om x) * ↑(zv_c a x) + ∑ b ∈ A (am_c a), ↑(Mb_c a b) * ↑(pv_c b x)) * ↑(v x)) -/ field_simp
    --> this : (↑(q_c a) - 20).natAbs < L_c
    --> ⊢ (fun y => (ev_c a) y * ↑((fun y => v y / ww y) y)) = fun x => Zm (↑(q_c a) - 20) x * ↑(pv_c a x * v x)
    · ext x; have := w x; simp [ev_c]; /-> x : Space;  this : ↑(ww x) ≠ 0  ⊢ Zm (↑(q_c a) - 20) x * (↑(ww x) * ↑(pv_c a x)) * (↑(v x) / ↑(ww x)) = Zm (↑(q_c a) - 20) x * (↑(pv_c a x) * ↑(v x)) -/ field_simp
  rw [Finset.sum_congr rfl e1,Finset.sum_comm]; simp only [←Finset.sum_filter]
  --> ⊢ ∑ x ∈ JS D_c, ∑ a ∈ Rg nE_c with am_c a = x.1, (∫ (x_1 : Space), Em x x_1 * ((om x_1 * zv_c a x_1 + ∑ b ∈ A (am_c a), Mb_c a b * pv_c b x_1) * v x_1) ∂nu) * ∫ (x_1 : Space), Em x x_1 * (pv_c a x_1 * v x_1) ∂nu ≤ …
  have e2 x : om x*((v x-fam D_c D_c y x)*fam D_c (DE_c+L_c) (fun μ t=>∑ a∈A μ.1, l μ a*ze_c a t) x)=∑ μ∈JS D_c, ∑ a∈A μ.1, l μ a*(om x*(v x-fam D_c D_c y x)*(Em μ x*zv_c a x)) := by
    generalize fam D_c D_c y x=t; simp only [fam,ev_sum,ev_mul,Finset.mul_sum]; sc; sc a h; rw [zv_c,mA h]; /-> t : ℝ;  x✝¹ : ℕ × ℕ;  x✝ : x✝¹ ∈ JS D_c;  a : ℕ;  h : a ∈ A x✝¹.1  ⊢ om x * ((v x - t) * (Em x✝¹ x * (l x✝¹ a * ev (DE_c + L_c - x✝¹.1) (ze_c a) x))) = l x✝¹ a * (om x * (v x - t) * (Em x✝¹ x * ev (DE_c + L_c - x✝¹.1) (ze_c a) x)) -/ ring
  simp only [e2] at r; rw [integral_finset_sum _ (by bi),Finset.mul_sum,Finset.mul_sum,add_right_comm,←Finset.sum_add_distrib] at r
  --> r : 0 ≤ ∑ x ∈ JS D_c, (2 * (-1 / 2) * ∫ (a : Space), ∑ a_1 ∈ A x.1, l x a_1 * (om a * (v a - fam D_c D_c y a) * (Em x a * zv_c a_1 a)) ∂nu + (-1 / 2) ^ 2 / lz_c * (NN x.1 * Res SO SW D_c (DE_c + L_c) x.1 (fun t => ∑ a ∈ A x.1, l x a * ze_c a t) fun t => ∑ a ∈ A x.1, l x a * ze_c a t)) + …
  refine (le_add_of_nonneg_right r).trans ?_; clear r e1 e2
  --> ⊢ … + (∑ x ∈ JS D_c, (2 * (-1 / 2) * ∫ (a : Space), ∑ a_1 ∈ A x.1, l x a_1 * (om a * (v a - fam D_c D_c y a) * (Em x a * zv_c a_1 a)) ∂nu + (-1 / 2) ^ 2 / lz_c * (NN x.1 * Res SO SW D_c (DE_c + L_c) x.1 (fun t => ∑ a ∈ A x.1, l x a * ze_c a t) fun t => ∑ a ∈ A x.1, l x a * ze_c a t)) + …) ≤ lz_c * ∫ (x : Space), (v x - fam D_c D_c y x) ^ 2 ∂nu + …
  rw [←add_assoc,add_comm,←Finset.sum_add_distrib]; refine add_le_add le_rfl (Finset.sum_le_sum fun μ h=>?_)
  --> μ : ℕ × ℕ;  h : μ ∈ JS D_c  ⊢ (long)
  have p := fa13_c H μ.1 (mJ.1 h).1 (y μ)
  --> p : 0 ≤ ∑ i ∈ Rg (tri (D_c - μ.1)), ∑ j ∈ Rg (tri (D_c - μ.1)), y μ i * (fun r t => Big_c μ.1 r t) i j * y μ j
  --> ⊢ (long)
  have e3 r t : (if μ.1<L_c then ∑ a∈Rg nE_c, (if am_c a=μ.1 then PL_c a r*Yv_c a t else 0) else 0)=∑ a∈A μ.1, PL_c a r*Yv_c a t := by
    rw [Finset.sum_filter]; split_ifs; rfl; /-> h✝ : ¬μ.1 < L_c  ⊢ 0 = ∑ a ∈ Rg nE_c, if am_c a = μ.1 then PL_c a r * Yv_c a t else 0 -/ exact (Finset.sum_eq_zero fun a k=>if_neg (by have := (fa1_c H a (mr k)).1; omega)).symm
  have e4 B : qf (tri (D_c-μ.1)) (y μ) (fun r t=>ST_c B μ.1 (ad r t))-qf (tri (D_c-μ.1)) (y μ) (fun r t=>if t<r then 2*Gr_c B μ.1 r t else if t=r then Gr_c B μ.1 r t else 0)=Res (SU_c B) (ST_c B) D_c D_c μ.1 (y μ) (y μ) := by
    rw [qf_tri _ _ _ fun i j=>by simp only [Gr_c,mul_comm],Res]; congr 1; unfold Gr_c; rw [qf_sum]; sc; rw [qf_one]; simp only [CU_c_eq,CU_cr]; rw [sw]; /-> x✝ : x✝¹ ∈ Rg (tri (D_c - μ.1))  ⊢ (∑ a ∈ Rg (cn x✝¹), Cc μ.1 x✝¹ a * ∑ i ∈ Rg (tri (D_c - μ.1)), y μ i * SU_c B μ.1 (ad (ci x✝¹ a) i)) * ∑ a ∈ Rg (cn x✝¹), Cc μ.1 x✝¹ a * ∑ i ∈ Rg (tri (D_c - μ.1)), y μ i * SU_c B μ.1 (ad (ci x✝¹ a) i) = cb μ.1 (tv (SU_c B) D_c μ.1 (y μ)) x✝¹ * cb μ.1 (tv (SU_c B) D_c μ.1 (y μ)) x✝¹ -/ rfl
  rw [←qf_e] at p; simp only [Big_c,e3] at p; rw [qf_sub,qf_add,qf_mul,qf_sum,qf_sum,sub_nonneg] at p; simp only [qf_sub,qf_div,e4,qf_one] at p
  --> p : ∑ x ∈ A μ.1, (∑ r ∈ Rg (tri (D_c - μ.1)), y μ r * PL_c x r) * ∑ r ∈ Rg (tri (D_c - μ.1)), y μ r * Yv_c x r ≤ ka_c * qf (tri (D_c - μ.1)) (y μ) (Lm_c μ.1) + ∑ x ∈ Rg nn_c, ((qf (tri (D_c - μ.1)) (y μ) fun r t => SU_c x μ.1 (ad r t)) - Res (SU_c x) (ST_c x) D_c D_c μ.1 (y μ) (y μ) / la_c x)
  --> ⊢ (long)
  refine le_trans (le_of_eq ?_) (mul_le_mul_of_nonneg_left p (NN_pos _).le)
  rw [Res_sum,integral_finset_sum _ (by bi)]; change ∑ a∈A μ.1, _+_=_
  rw [←mul_assoc,Finset.mul_sum,Finset.mul_sum,Finset.mul_sum,←Finset.sum_add_distrib,←Finset.sum_add_distrib]; sc a k
  --> a : ℕ;  k : a ∈ A μ.1  ⊢ (long)
  have m := mA k
  --> m : am_c a = μ.1  ⊢ (long)
  have e5 x : Em μ x*((om x*zv_c a x+∑ b∈A μ.1, Mb_c a b*pv_c b x)*v x)=om x*(v x-fam D_c D_c y x)*(Em μ x*zv_c a x)+om x*fam D_c D_c y x*(Em μ x*ev (DE_c+L_c-μ.1) (ze_c a) x)+∑ b∈A μ.1, Mb_c a b*(Em μ x*(pv_c b x*v x)) := by
    rw [add_mul,mul_add,Finset.sum_mul,Finset.mul_sum,zv_c,m]; congr 1; ring; sc; /-> x✝ : x✝¹ ∈ A μ.1  ⊢ Em μ x * (Mb_c a x✝¹ * pv_c x✝¹ x * v x) = Mb_c a x✝¹ * (Em μ x * (pv_c x✝¹ x * v x)) -/ ring
  have e6 : ∑ r∈Rg (tri (D_c-μ.1)), y μ r*Yv_c a r=NN μ.1*∑ r∈Rg (tri (D_c-μ.1)), y μ r*tv SO (DE_c+L_c) μ.1 (ze_c a) r+(∑ b∈A μ.1, ∫ x, Mb_c a b*(Em μ x*(pv_c b x*v x)) ∂nu+NN μ.1/(4*lz_c)*∑ b∈A μ.1, l μ b*Res SO SW D_c (DE_c+L_c) μ.1 (ze_c a) (ze_c b)) := by
    simp only [Yv_c_eq,Yv_cr,m,←Finset.sum_filter,show Nm_c=NN from rfl,mul_left_comm _ (NN _),←Finset.mul_sum,mul_add,Finset.sum_add_distrib]; congr 1
    --> ⊢ NN μ.1 * ∑ i ∈ Rg (tri (D_c - μ.1)), y μ i * zO_c a i = …
    · simp only [zO_c_eq,zO_cr,m,tv]
    --> ⊢ NN μ.1 * ∑ i ∈ Rg (tri (D_c - μ.1)), y μ i * ∑ a_1 ∈ Rg nE_c with am_c a_1 = μ.1, Mc_c a a_1 * PL_c a_1 i = … + …
    rw [sw,Finset.mul_sum,Finset.mul_sum,←Finset.sum_add_distrib]; sc b j
    --> b : ℕ;  j : b ∈ A μ.1
    --> ⊢ NN μ.1 * (Mc_c a b * ∑ i ∈ Rg (tri (D_c - μ.1)), y μ i * PL_c b i) = … + NN μ.1 / (4 * lz_c) * (l μ b * …)
    rw [integral_const_mul,L h (mA j),hl]; simp only [Mc_c,m,mA j,if_true,Res,cb,tv,zC_c_eq,zC_cr,zO_c_eq,zO_cr,zW_c_eq,zW_cr,show Nm_c=NN from rfl]; ring
  rw [L h m,←mul_assoc (NN _),←hl,e6,m]; simp only [e5]
  rw [integral_add (by bi) (by bi),integral_add (by bi) (by bi),integral_finset_sum _ (by bi),fam_ev SO_m h,integral_const_mul (l μ a)]; ring
lemma Sg_e_c (a b) : ∫ y, conj (ev_c a y)*ev_c b y ∂nu=(Sg_c a b:ℂ) := by
  have := Zm_i ((SV_m.m.ml (DE_c-am_c a) (P_c a)).ml (DE_c-am_c b) (P_c b)).a (S:=fun m=>∑ r∈Rg (tri (DE_c-am_c b)), P_c b r*∑ t∈Rg (tri (DE_c-am_c a)), P_c a t*SV m (ad r t)) (fun m=>by
    --> m : ℕ
    --> ⊢ ∫ (x : Space), ww x ^ 2 * ev (DE_c - am_c a) (P_c a) x * ev (DE_c - am_c b) (P_c b) x * rr x ^ m ∂nu = ∑ r ∈ Rg (tri (DE_c - am_c b)), P_c b r * ∑ t ∈ Rg (tri (DE_c - am_c a)), P_c a t * SV m (ad r t)
    rw [←((SV_m m).ml _ _).iev]; congr 1; ext; ring) (-(q_c a-20)) (q_c b-20)
  --> this : ∫ (x : Space), ↑(ww x ^ 2 * ev (DE_c - am_c a) (P_c a) x * ev (DE_c - am_c b) (P_c b) x) * (Zm (-(↑(q_c a) - 20)) x * Zm (↑(q_c b) - 20) x) ∂nu = if -(↑(q_c a) - 20) + (↑(q_c b) - 20) = 0 then ↑(∑ r ∈ Rg (tri (DE_c - am_c b)), P_c b r * ∑ t ∈ Rg (tri (DE_c - am_c a)), P_c a t * SV (-(↑(q_c a) - 20)).natAbs (ad r t)) else 0
  refine Eq.trans ?_ (this.trans ?_)
  --> ⊢ … = ∫ (x : Space), ↑(ww x ^ 2 * ev (DE_c - am_c a) (P_c a) x * ev (DE_c - am_c b) (P_c b) x) * (Zm (-(↑(q_c a) - 20)) x * Zm (↑(q_c b) - 20) x) ∂nu
  · congr 1; ext x; rw [←Zm_cj]; simp [ev_c,pv_c]; /-> x : Space  ⊢ (starRingEnd ℂ) (Zm (↑(q_c a) - 20) x) * (↑(ww x) * ↑(ev (DE_c - am_c a) (P_c a) x)) * (Zm (↑(q_c b) - 20) x * (↑(ww x) * ↑(ev (DE_c - am_c b) (P_c b) x))) = ↑(ww x) ^ 2 * ↑(ev (DE_c - am_c a) (P_c a) x) * ↑(ev (DE_c - am_c b) (P_c b) x) * ((starRingEnd ℂ) (Zm (↑(q_c a) - 20) x) * Zm (↑(q_c b) - 20) x) -/ ring
  --> ⊢ (if -(↑(q_c a) - 20) + (↑(q_c b) - 20) = 0 then ↑(∑ r ∈ Rg (tri (DE_c - am_c b)), P_c b r * ∑ t ∈ Rg (tri (DE_c - am_c a)), P_c a t * SV (-(↑(q_c a) - 20)).natAbs (ad r t)) else 0) = ↑(Sg_c a b)
  rw [Int.natAbs_neg,←am_e_c,Sg_c]; split_ifs with u v <;> try omega
  --> u : -(↑(q_c a) - 20) + (↑(q_c b) - 20) = 0;  v : q_c a = q_c b
  --> ⊢ ↑(∑ r ∈ Rg (tri (DE_c - am_c b)), P_c b r * ∑ t ∈ Rg (tri (DE_c - am_c a)), P_c a t * SV (am_c a) (ad r t)) = ↑(∑ r ∈ Rg (tri (DE_c - am_c a)), P_c b r * PV_c a r)
  · simp only [PV_c_eq,PV_cr,am_c,v]
  --> u : ¬-(↑(q_c a) - 20) + (↑(q_c b) - 20) = 0;  h✝ : ¬q_c a = q_c b  ⊢ 0 = ↑0
  · rfl
def KS_c := (Rg 81).sigma fun b=>Rg (tri (dF_c b))
def fv_c (k : Σ _:ℕ, ℕ) : B1 := BC.b (f:=fun x=>Zm (k.1-40) x*((om x*ev (dF_c k.1) (F_c k.1 k.2) x:ℝ):ℂ)) (by fun_prop)
def cw_c (k : Σ _:ℕ, ℕ) : ℝ := if k.1=40 then hc_c k.2 else 0
def KK_c {N} (x : Cfg N) : ℝ := (∑ k∈KS_c, Complex.normSq (∑ i, fv_c k (x i)-cw_c k))/2
lemma KS_s_c {M : Type} [AddCommMonoid M] (b) (h : b<81) (f : (Σ _:ℕ, ℕ)→M) : (∑ k∈KS_c, if k.1=b then f k else 0)=∑ k∈Rg (tri (dF_c b)), f ⟨b,k⟩ := by
  rw [KS_c,Finset.sum_sigma,Finset.sum_eq_single_of_mem b (by simpa) (by simp +contextual)]; /-> ⊢ (∑ s ∈ Rg (tri (dF_c b)), if ⟨b, s⟩.fst = b then f ⟨b, s⟩ else 0) = ∑ k ∈ Rg (tri (dF_c b)), f ⟨b, k⟩ -/ simp
lemma KK_b_c {N} : BC (KK_c (N:=N)) := by
  have k j : BC fun x:Cfg N=>∑ i, fv_c j (x i)-cw_c j := (BC.sum _ fun i=>bcf (at' i (fv_c j))).sub (.const _)
  exact (BC.sum _ fun j=>by simpa only [Complex.star_def,Complex.mul_conj,Complex.ofReal_re] using ((k j).mul (k j).star).re).mul (.const _)
lemma many_c (H : Facts) {N up} (Φ : BN N) (hr : star Φ=Φ) (p : PauliC up Φ) : 0≤∑ a∈Rg nE_c, Ga Φ (et_c a) (ev_c a)+∫ x, KK_c x*Complex.normSq (Φ x) ∂nuN N+(2*∑ a∈Rg nE_c, oc_c a*Sg_c a a)*ip Φ Φ := by
  have f0 := fa0_c H
  --> f0 : nI_c ≤ nE_c ∧ DE_c ≤ D_c ∧ D_c ≤ DM ∧ 0 < L_c ∧ L_c ≤ 20 ∧ L_c ≤ DE_c ∧ 0 < K_c
  have qa a (h : a<nE_c) := (fa1_c H a h).1
  --> qa : ∀ a < nE_c, am_c a < L_c
  have qi := fa2_c H
  --> qi : ∀ i < nI_c, am_c i ≤ 1
  simp only [am_c,df] at qa qi
  --> qa : ∀ a < nE_c, q_c a - 20 + (20 - q_c a) < L_c;  qi : ∀ i < nI_c, q_c i - 20 + (20 - q_c i) ≤ 1
  have qq {a i} (h : a<nE_c) (k : i<nI_c) : q_c a≤40 ∧ q_c i≤40 := by have := qa a h; have := qi i k; /-> this✝ : q_c a - 20 + (20 - q_c a) < L_c;  this : q_c i - 20 + (20 - q_c i) ≤ 1 -/ omega
  have s := sos hr p (Rg nE_c) (Rg nI_c) (Finset.range_mono f0.1) ev_c Sg_c (fun i _ j _=>Sg_e_c i j) (fun a b=>X_c 0 a.1 a.2 b.1 b.2) (fun a b=>X_c 1 a.1 a.2 b.1 b.2) KS_c fv_c cw_c (fun k a=>if k.1=q_c a.1+q_c a.2 then Z_c k.2 a.1 a.2 else 0) ?_ ?_
  rotate_left
  --> ⊢ PSD (Rg 2 ×ˢ Rg nE_c ×ˢ Rg nI_c) fun a b => (if a.1 = b.1 then (if a.1 = 0 then fun a b => X_c 0 a.1 a.2 b.1 b.2 else fun a b => X_c 1 a.1 a.2 b.1 b.2) a.2 b.2 else 0) - (if a.1 = b.1 then 2 else -2) * ∑ k ∈ KS_c, (if k.fst = q_c a.2.1 + q_c a.2.2 then Z_c k.snd a.2.1 a.2.2 else 0) * if k.fst = q_c b.2.1 + q_c b.2.2 then Z_c k.snd b.2.1 b.2.2 else 0
  · refine blocks _ _ (fun a=>q_c a.2.1+q_c a.2.2) (fun a=>2*po_c a.2.1 a.2.2+a.1) (fa10_c H) ?_ ?_ <;> simp only [Finset.mem_product,Finset.mem_range]
    --> ⊢ ∀ (a : ℕ × ℕ × ℕ), a.1 < 2 ∧ a.2.1 < nE_c ∧ a.2.2 < nI_c → q_c a.2.1 + q_c a.2.2 < 81 ∧ 2 * po_c a.2.1 a.2.2 + a.1 < 2 * sz_c (q_c a.2.1 + q_c a.2.2)
    · rintro ⟨u,a,i⟩ ⟨h,k,l⟩; have := qq k l; have := (fa12_c H _ k _ l).1; /-> u a i : ℕ;  h : (u, a, i).1 < 2;  k : (u, a, i).2.1 < nE_c;  l : (u, a, i).2.2 < nI_c;  this✝ : q_c (u, a, i).2.1 ≤ 40 ∧ q_c (u, a, i).2.2 ≤ 40;  this : po_c (u, a, i).2.1 (u, a, i).2.2 < sz_c (q_c (u, a, i).2.1 + q_c (u, a, i).2.2)  ⊢ q_c (u, a, i).2.1 + q_c (u, a, i).2.2 < 81 ∧ 2 * po_c (u, a, i).2.1 (u, a, i).2.2 + (u, a, i).1 < 2 * sz_c (q_c (u, a, i).2.1 + q_c (u, a, i).2.2) -/ omega
    rintro ⟨u,a,i⟩ ⟨h,k,l⟩ ⟨v,b,j⟩ ⟨h',k',l'⟩; simp only at *
    --> u a i : ℕ;  h : u < 2;  k : a < nE_c;  l : i < nI_c;  v b j : ℕ;  h' : v < 2;  k' : b < nE_c
    --> l' : j < nI_c  ⊢ (long)
    have := qq k l; obtain ⟨-,a1,a2,-⟩ := fa12_c H _ k _ l; obtain ⟨-,b1,b2,-⟩ := fa12_c H _ k' _ l'
    --> this : q_c a ≤ 40 ∧ q_c i ≤ 40;  a1 : ea_c (q_c a + q_c i) (po_c a i) = a
    --> a2 : ei_c (q_c a + q_c i) (po_c a i) = i;  b1 : ea_c (q_c b + q_c j) (po_c b j) = b
    --> b2 : ei_c (q_c b + q_c j) (po_c b j) = j  ⊢ (long)
    have d (n w) (h : w<2) : (2*n+w)%2=w ∧ (2*n+w)/2=n := by omega
    simp only [d _ _ h,d _ _ h',ite_zero_mul]; rw [KS_s_c _ (by omega),a1,a2]
    by_cases e : q_c a+q_c i=q_c b+q_c j
    --> e : q_c a + q_c i = q_c b + q_c j  ⊢ (long)
    · simp only [e,b1,b2,GG_c,X_c,if_true]; interval_cases u <;> simp [e]
    --> e : ¬q_c a + q_c i = q_c b + q_c j  ⊢ (long)
    · interval_cases u <;> simp [X_c,e]
  --> ⊢ PSD (Rg nE_c ×ˢ Rg nI_c) fun a b => X_c 0 (a.1, b.2).1 (a.1, b.2).2 (b.1, a.2).1 (b.1, a.2).2 + X_c 1 (a.1, b.2).1 (a.1, b.2).2 (b.1, a.2).1 (b.1, a.2).2
  · refine blocks _ _ (fun a=>q_c a.1+40-q_c a.2) (fun a=>tp_c a.1 a.2) (fa11_c H) ?_ ?_ <;> simp only [Finset.mem_product,Finset.mem_range]
    --> ⊢ ∀ (a : ℕ × ℕ), a.1 < nE_c ∧ a.2 < nI_c → q_c a.1 + 40 - q_c a.2 < 81 ∧ tp_c a.1 a.2 < tz_c (q_c a.1 + 40 - q_c a.2)
    · rintro a ⟨k,l⟩; have := qq k l; /-> a : ℕ × ℕ;  k : a.1 < nE_c;  l : a.2 < nI_c;  this : q_c a.1 ≤ 40 ∧ q_c a.2 ≤ 40 -/ exact ⟨by omega,(fa12_c H _ k _ l).2.2.2.1⟩
    rintro a ⟨k,l⟩ b ⟨k',l'⟩
    --> a : ℕ × ℕ;  k : a.1 < nE_c;  l : a.2 < nI_c;  b : ℕ × ℕ;  k' : b.1 < nE_c;  l' : b.2 < nI_c  ⊢ (long)
    have := qq k l; have := qq k' l'; obtain ⟨-,-,-,-,a1,a2⟩ := fa12_c H _ k _ l; obtain ⟨-,-,-,-,b1,b2⟩ := fa12_c H _ k' _ l'
    --> this✝ : q_c a.1 ≤ 40 ∧ q_c a.2 ≤ 40;  this : q_c b.1 ≤ 40 ∧ q_c b.2 ≤ 40
    --> a1 : ta_c (q_c a.1 + 40 - q_c a.2) (tp_c a.1 a.2) = a.1
    --> a2 : ti_c (q_c a.1 + 40 - q_c a.2) (tp_c a.1 a.2) = a.2
    --> b1 : ta_c (q_c b.1 + 40 - q_c b.2) (tp_c b.1 b.2) = b.1
    --> b2 : ti_c (q_c b.1 + 40 - q_c b.2) (tp_c b.1 b.2) = b.2  ⊢ (long)
    rw [a1,a2]; unfold X_c; split_ifs with e f <;> try omega
    --> e : q_c a.1 + q_c b.2 = q_c b.1 + q_c a.2;  f : q_c a.1 + 40 - q_c a.2 = q_c b.1 + 40 - q_c b.2
    --> ⊢ Xx_c 0 a.1 b.2 b.1 a.2 + Xx_c 1 a.1 b.2 b.1 a.2 = Xx_c 0 a.1 (ti_c (q_c a.1 + 40 - q_c a.2) (tp_c b.1 b.2)) (ta_c (q_c a.1 + 40 - q_c a.2) (tp_c b.1 b.2)) a.2 + Xx_c 1 a.1 (ti_c (q_c a.1 + 40 - q_c a.2) (tp_c b.1 b.2)) (ta_c (q_c a.1 + 40 - q_c a.2) (tp_c b.1 b.2)) a.2
    rw [f,b1,b2]; /-> e : ¬q_c a.1 + q_c b.2 = q_c b.1 + q_c a.2;  h✝ : ¬q_c a.1 + 40 - q_c a.2 = q_c b.1 + 40 - q_c b.2  ⊢ 0 + 0 = 0 -/ simp
  have e1 : (∑ k∈KS_c, ip ((∑ i, at' i (fv_c k))*Φ-cw_c k•Φ) ((∑ i, at' i (fv_c k))*Φ-cw_c k•Φ))/2=∫ x, KK_c x*Complex.normSq (Φ x) ∂nuN N := by
    simp only [ip_ap]; rw [←map_sum,II_ap,←integral_div]; refine congrArg _ (funext fun x=>?_)
    --> x : Cfg N
    --> ⊢ ((∑ x ∈ KS_c, star ((∑ i, at' i (fv_c x)) * Φ - cw_c x • Φ) * ((∑ i, at' i (fv_c x)) * Φ - cw_c x • Φ)) x).re / 2 = KK_c x * Complex.normSq (Φ x)
    rw [KK_c,div_mul_eq_mul_div,Finset.sum_mul KS_c,BoundedContinuousFunction.sum_apply,Complex.re_sum]; refine congrArg (·/(2:ℝ)) ?_; sc _ _
    --> x✝ : (_ : ℕ) × ℕ;  a✝ : x✝ ∈ KS_c
    --> ⊢ ((star ((∑ i, at' i (fv_c x✝)) * Φ - cw_c x✝ • Φ) * ((∑ i, at' i (fv_c x✝)) * Φ - cw_c x✝ • Φ)) x).re = Complex.normSq (∑ i, (fv_c x✝) (x i) - ↑(cw_c x✝)) * Complex.normSq (Φ x)
    rw [BoundedContinuousFunction.mul_apply,BoundedContinuousFunction.star_apply,Complex.star_def,←Complex.normSq_eq_conj_mul_self,Complex.ofReal_re,←map_mul]; congr 1; /-> ⊢ ((∑ i, at' i (fv_c x✝)) * Φ - cw_c x✝ • Φ) x = (∑ i, (fv_c x✝) (x i) - ↑(cw_c x✝)) * Φ x -/ simp [sub_mul]
  obtain ⟨g,hg⟩ : ∃ g : ℕ→ℕ→B1, ∀ a i, ∑ k∈KS_c, (if k.1=q_c a+q_c i then Z_c k.2 a i else 0)•fv_c k=g a i := ⟨_,fun _ _=>rfl⟩
  have G {a i} (h : a<nE_c) (k : i<nI_c) (c d) (e : c=a∧d=i∨c=i∧d=a) x : g a i x*conj (ev_c d x)=Zm (q_c c-20) x*((ww x*(om x*ev (DE_c+L_c-am_c c) (cnv (dF_c (q_c a+q_c i)+2*jz_c c d) (cnv (dF_c (q_c a+q_c i)) (gz_c a i) (2*jz_c c d+1) (Rho (jz_c c d))) (DE_c-am_c d) (P_c d)) x):ℝ):ℂ) := by
    have := qa a h; have := qi i k
    --> this✝ : q_c a - 20 + (20 - q_c a) < L_c;  this : q_c i - 20 + (20 - q_c i) ≤ 1
    have : g a i x=Zm ((q_c a+q_c i:ℕ)-40) x*((om x*ev (dF_c (q_c a+q_c i)) (gz_c a i) x:ℝ):ℂ) := by
      rw [←hg]; simp only [ite_smul,zero_smul]; rw [KS_s_c _ (by omega)]; unfold gz_c; simp [ev_sum,ev_mul,Finset.mul_sum,fv_c]; sc; /-> x✝ : x✝¹ ∈ Rg (tri (dF_c (q_c a + q_c i)))  ⊢ ↑(Z_c x✝¹ a i) * (Zm (↑(q_c a) + ↑(q_c i) - 40) x * (↑(om x) * ↑(ev (dF_c (q_c a + q_c i)) (F_c (q_c a + q_c i) x✝¹) x))) = Zm (↑(q_c a) + ↑(q_c i) - 40) x * (↑(om x) * (↑(Z_c x✝¹ a i) * ↑(ev (dF_c (q_c a + q_c i)) (F_c (q_c a + q_c i) x✝¹) x))) -/ ring
    have z := Zm_m ((q_c a+q_c i:ℕ)-40) (-(q_c d-20)) (q_c c-20) (jz_c c d) x (by grind) (by simp only [jz_c,am_c,df_e]; /-> ⊢ ((↑(q_c c + q_c d) - ↑40).natAbs + (↑(q_c d) - ↑20).natAbs - (↑(q_c c) - ↑20).natAbs) / 2 = ((↑(q_c a + q_c i) - 40).natAbs + (-(↑(q_c d) - 20)).natAbs - (↑(q_c c) - 20).natAbs) / 2 -/ rcases e with ⟨rfl,rfl⟩|⟨rfl,rfl⟩ <;> omega)
    --> z : Zm (↑(q_c a + q_c i) - 40) x * Zm (-(↑(q_c d) - 20)) x = Zm (↑(q_c c) - 20) x * ↑(rr x) ^ jz_c c d
    rw [this,ev_cnv _ _ _ _ _ _ (by simp only [jz_c,am_c,dF_c,df]; rcases e with ⟨rfl,rfl⟩|⟨rfl,rfl⟩ <;> omega),ev_cnv _ _ _ _ _ _ (by omega),ev_Rho]
    --> ⊢ Zm (↑(q_c a + q_c i) - 40) x * ↑(om x * ev (dF_c (q_c a + q_c i)) (gz_c a i) x) * (starRingEnd ℂ) ((ev_c d) x) = Zm (↑(q_c c) - 20) x * ↑(ww x * (om x * (ev (dF_c (q_c a + q_c i)) (gz_c a i) x * rr x ^ jz_c c d * ev (DE_c - am_c d) (P_c d) x)))
    simp only [ev_c,BC.b_ap,map_mul,Zm_cj,Complex.conj_ofReal,pv_c]; rw [mul_mul_mul_comm,z]; push_cast; /-> ⊢ Zm (↑(q_c c) - 20) x * ↑(rr x) ^ jz_c c d * (↑(om x) * ↑(ev (dF_c (q_c a + q_c i)) (gz_c a i) x) * (↑(ww x) * ↑(ev (DE_c - am_c d) (P_c d) x))) = Zm (↑(q_c c) - 20) x * (↑(ww x) * (↑(om x) * (↑(ev (dF_c (q_c a + q_c i)) (gz_c a i) x) * ↑(rr x) ^ jz_c c d * ↑(ev (DE_c - am_c d) (P_c d) x)))) -/ ring
  have Z a (h : a∈Rg nE_c) : zw_c a=(2:ℝ)•(∑ i∈Rg nI_c, g a i*star (ev_c i)-if a<nI_c then ∑ b∈Rg nE_c, g b a*star (ev_c b) else 0) := by
    ext x; have u i (k : i∈Rg nI_c) := G (mr h) (mr k) a i (by simp) x
    --> x : Space
    --> u : ∀ i ∈ Rg nI_c, (g a i) x * (starRingEnd ℂ) ((ev_c i) x) = Zm (↑(q_c a) - 20) x * ↑(ww x * (om x * ev (DE_c + L_c - am_c a) (cnv (dF_c (q_c a + q_c i) + 2 * jz_c a i) (cnv (dF_c (q_c a + q_c i)) (gz_c a i) (2 * jz_c a i + 1) (Rho (jz_c a i))) (DE_c - am_c i) (P_c i)) x))
    --> ⊢ (zw_c a) x = (2 • …) x
    simp only [zw_c,BC.b_ap,zv_c,funext (ze_c_eq a)]; unfold ze_cr; split_ifs with k
    --> k : a < nI_c  ⊢ (long)
    · have v b (l : b∈Rg nE_c) := G (mr l) k a b (by simp) x
      --> v : ∀ b ∈ Rg nE_c, (g b a) x * (starRingEnd ℂ) ((ev_c b) x) = Zm (↑(q_c a) - 20) x * ↑(ww x * (om x * ev (DE_c + L_c - am_c a) (cnv (dF_c (q_c b + q_c a) + 2 * jz_c a b) (cnv (dF_c (q_c b + q_c a)) (gz_c b a) (2 * jz_c a b + 1) (Rho (jz_c a b))) (DE_c - am_c b) (P_c b)) x))
      --> ⊢ (long)
      simp only [BoundedContinuousFunction.smul_apply,BoundedContinuousFunction.sub_apply,BoundedContinuousFunction.sum_apply,BoundedContinuousFunction.mul_apply,BoundedContinuousFunction.star_apply,Complex.star_def]
      rw [Finset.sum_congr rfl u,Finset.sum_congr rfl v,ev_sub,ev_mul,ev_mul,ev_sum,ev_sum]; push_cast; simp only [←Finset.mul_sum,Complex.real_smul]; unfold cnv g1_c g2_c; push_cast; ring
    --> k : ¬a < nI_c
    --> ⊢ Zm (↑(q_c a) - 20) x * ↑(ww x * (om x * ev (DE_c + L_c - am_c a) (fun t => (2 * ∑ i ∈ Rg nI_c, ∑ r ∈ Rg (tri (dF_c (q_c a + q_c i) + 2 * jz_c a i)), if bb r ≤ bb t ∧ cc r ≤ cc t ∧ dg t < dg r + (DE_c - am_c i) then g1_c a i r * P_c i (ix (bb t - bb r) (cc t - cc r)) else 0) - 0) x)) = (2 • (… - 0)) x
    · simp only [sub_zero,BoundedContinuousFunction.smul_apply,BoundedContinuousFunction.sum_apply,BoundedContinuousFunction.mul_apply,BoundedContinuousFunction.star_apply,Complex.star_def]
      --> ⊢ Zm (↑(q_c a) - 20) x * ↑(ww x * (om x * ev (DE_c + L_c - am_c a) (fun t => 2 * …) x)) = 2 • ∑ i ∈ Rg nI_c, (g a i) x * (starRingEnd ℂ) ((ev_c i) x)
      rw [Finset.sum_congr rfl u,ev_mul,ev_sum]; push_cast; simp only [←Finset.mul_sum,Complex.real_smul]; unfold cnv g1_c; push_cast; ring
  have R (f : ℕ→ℝ) : (∑ a∈Rg nE_c, if a<nI_c then f a else 0)=∑ a∈Rg nI_c, f a := by rw [←Finset.sum_filter]; congr 1; ext; simp; /-> ⊢ a✝ < nI_c → a✝ < nE_c -/ omega
  have e2 : 2*∑ a∈Rg nE_c×ˢRg nI_c, (Ga Φ (g a.1 a.2*star (ev_c a.2)) (ev_c a.1)-Ga Φ (g a.1 a.2*star (ev_c a.1)) (ev_c a.2))=∑ a∈Rg nE_c, Ga Φ (zw_c a) (ev_c a) := by
    rw [Finset.sum_sub_distrib,Finset.sum_product,Finset.sum_product_right,←R,←Finset.sum_sub_distrib,Finset.mul_sum]; sc a h; rw [Z a h]; /-> a : ℕ;  h : a ∈ Rg nE_c  ⊢ 2 * (∑ y ∈ Rg nI_c, ((Ga Φ) (g (a, y).1 (a, y).2 * star (ev_c (a, y).2))) (ev_c (a, y).1) - if a < nI_c then ∑ x ∈ Rg nE_c, ((Ga Φ) (g (x, a).1 (x, a).2 * star (ev_c (x, a).1))) (ev_c (x, a).2) else 0) = ((Ga Φ) (2 • (∑ i ∈ Rg nI_c, g a i * star (ev_c i) - if a < nI_c then ∑ b ∈ Rg nE_c, g b a * star (ev_c b) else 0))) (ev_c a) -/ split_ifs <;> simp
  simp only [hg] at s; rw [e1,e2] at s
  --> s : 0 ≤ ∫ (x : Cfg N), KK_c x * Complex.normSq (Φ x) ∂nuN N + ∑ a ∈ Rg nE_c, ((Ga Φ) (zw_c a)) (ev_c a) + ∑ a ∈ Rg nE_c ×ˢ Rg nI_c, ∑ b ∈ Rg nE_c ×ˢ Rg nI_c, (Sg_c a.2 b.2 * (2 * X_c 0 a.1 a.2 b.1 b.2 + X_c 1 a.1 a.2 b.1 b.2) * ((Ga Φ) (ev_c a.1)) (ev_c b.1) + Sg_c a.1 b.1 * X_c 1 a.1 a.2 b.1 b.2 * ((Ga Φ) (ev_c a.2)) (ev_c b.2))
  have e3 : ∑ a∈Rg nE_c, ∑ b∈Rg nE_c, Mb_c a b*Ga Φ (ev_c b) (ev_c a)=∑ a∈Rg nE_c×ˢRg nI_c, ∑ b∈Rg nE_c×ˢRg nI_c, (Sg_c a.2 b.2*(2*X_c 0 a.1 a.2 b.1 b.2+X_c 1 a.1 a.2 b.1 b.2)*Ga Φ (ev_c a.1) (ev_c b.1)+Sg_c a.1 b.1*X_c 1 a.1 a.2 b.1 b.2*Ga Φ (ev_c a.2) (ev_c b.2))-∑ a∈Rg nE_c, oc_c a*Ga Φ (ev_c a) (ev_c a) := by
    simp only [Mb_c,sub_mul,add_mul,Finset.sum_add_distrib,Finset.sum_sub_distrib]; congr 1; congr 1
    --> ⊢ ∑ x ∈ Rg nE_c, ∑ x_1 ∈ Rg nE_c, (∑ i ∈ Rg nI_c, ∑ j ∈ Rg nI_c, Sg_c i j * (2 * X_c 0 x i x_1 j + X_c 1 x i x_1 j)) * ((Ga Φ) (ev_c x_1)) (ev_c x) = ∑ x ∈ Rg nE_c ×ˢ Rg nI_c, ∑ x_1 ∈ Rg nE_c ×ˢ Rg nI_c, Sg_c x.2 x_1.2 * (2 * X_c 0 x.1 x.2 x_1.1 x_1.2 + X_c 1 x.1 x.2 x_1.1 x_1.2) * ((Ga Φ) (ev_c x.1)) (ev_c x_1.1)
    · simp only [Finset.sum_product,Finset.sum_mul]; sc a _; rw [Finset.sum_comm]; /-> a : ℕ;  a✝ : a ∈ Rg nE_c  ⊢ ∑ y ∈ Rg nI_c, ∑ x ∈ Rg nE_c, ∑ i ∈ Rg nI_c, Sg_c y i * (2 * X_c 0 a y x i + X_c 1 a y x i) * ((Ga Φ) (ev_c x)) (ev_c a) = ∑ x ∈ Rg nI_c, ∑ x_1 ∈ Rg nE_c, ∑ x_2 ∈ Rg nI_c, Sg_c x x_2 * (2 * X_c 0 a x x_1 x_2 + X_c 1 a x x_1 x_2) * ((Ga Φ) (ev_c a)) (ev_c x_1) -/ simp only [Ga_c Φ (ev_c a)]
    --> ⊢ ∑ x ∈ Rg nE_c, ∑ x_1 ∈ Rg nE_c, (if x < nI_c ∧ x_1 < nI_c then ∑ c ∈ Rg nE_c, ∑ d ∈ Rg nE_c, Sg_c c d * X_c 1 c x d x_1 else 0) * ((Ga Φ) (ev_c x_1)) (ev_c x) = ∑ x ∈ Rg nE_c ×ˢ Rg nI_c, ∑ x_1 ∈ Rg nE_c ×ˢ Rg nI_c, Sg_c x.1 x_1.1 * X_c 1 x.1 x.2 x_1.1 x_1.2 * ((Ga Φ) (ev_c x.2)) (ev_c x_1.2)
    · simp only [ite_and,ite_mul,zero_mul,Finset.sum_ite_irrel,Finset.sum_const_zero,R,Finset.sum_product_right,Finset.sum_mul]; sc a _; rw [Finset.sum_comm]; /-> a : ℕ;  a✝ : a ∈ Rg nI_c  ⊢ ∑ y ∈ Rg nE_c, ∑ x ∈ Rg nI_c, ∑ i ∈ Rg nE_c, Sg_c y i * X_c 1 y a i x * ((Ga Φ) (ev_c x)) (ev_c a) = ∑ x ∈ Rg nE_c, ∑ x_1 ∈ Rg nI_c, ∑ x_2 ∈ Rg nE_c, Sg_c x x_2 * X_c 1 x a x_2 x_1 * ((Ga Φ) (ev_c a)) (ev_c x_1) -/ simp only [Ga_c Φ (ev_c a)]
    --> ⊢ ∑ x ∈ Rg nE_c, ∑ x_1 ∈ Rg nE_c, (if x = x_1 then oc_c x else 0) * ((Ga Φ) (ev_c x_1)) (ev_c x) = …
    · sc a h; /-> a : ℕ;  h : a ∈ Rg nE_c  ⊢ ∑ x ∈ Rg nE_c, (if a = x then oc_c a else 0) * ((Ga Φ) (ev_c x)) (ev_c a) = oc_c a * ((Ga Φ) (ev_c a)) (ev_c a) -/ simp [mr h]
  have e4 : ∑ a∈Rg nE_c, oc_c a*Ga Φ (ev_c a) (ev_c a)≤(2*∑ a∈Rg nE_c, oc_c a*Sg_c a a)*ip Φ Φ := by
    rw [Finset.mul_sum,Finset.sum_mul]; /-> ⊢ ∑ a ∈ Rg nE_c, oc_c a * ((Ga Φ) (ev_c a)) (ev_c a) ≤ ∑ i ∈ Rg nE_c, 2 * (oc_c i * Sg_c i i) * (ip Φ) Φ -/ exact Finset.sum_le_sum fun a h=>(mul_le_mul_of_nonneg_left (pauli1 p _ (Sg_e_c a a)) (fa1_c H a (mr h)).2).trans_eq (by ring)
  simp only [et_c,map_add,map_sum,map_smul,LinearMap.add_apply,LinearMap.sum_apply,LinearMap.smul_apply,smul_eq_mul,Finset.sum_add_distrib]; /-> ⊢ 0 ≤ ∑ x ∈ Rg nE_c, ((Ga Φ) (zw_c x)) (ev_c x) + ∑ x ∈ Rg nE_c, ∑ x_1 ∈ Rg nE_c, Mb_c x x_1 * ((Ga Φ) (ev_c x_1)) (ev_c x) + … + … -/ linarith
lemma bd_c (H : Facts) (N up : ℕ) (hN : Ne_c=N) : Bd N up tau_c nuc_c En_c := by
  refine assemble up _ _ _ _ _ et_c ev_c V_c V_b_c KK_c KK_b_c (one_c H) (many_c H) fun x hx=>?_
  --> x : Cfg N;  hx : ∀ (i j : Fin N), i ≠ j → x i ≠ x j
  --> ⊢ KK_c x + ∑ i, V_c (x i) + 2 * ∑ a ∈ Rg nE_c, oc_c a * Sg_c a a + En_c ≤ Vee x
  have k := kern x L_c (fa0_c H).2.2.2.2.1 pk_c F_c (fa3_c H)
  --> k : ∑ b ∈ Rg 81, ∑ k ∈ Rg (tri (L_c - df b 40)), Complex.normSq (∑ a, Zm (↑b - 40) (x a) * ↑(om (x a) * ev (L_c - df b 40) (F_c b k) (x a))) ≤ ∑ a, ∑ c, om (x a) * om (x c) * ∑ n ∈ Rg L_c, pk_c n * dotS (x a) (x c) ^ n
  rw [half _ fun i j=>by rw [dotS_c,mul_comm (om _)]] at k
  --> k : … ≤ 2 * ∑ i, ∑ j < i, om (x i) * om (x j) * ∑ n ∈ Rg L_c, pk_c n * dotS (x i) (x j) ^ n + ∑ i, om (x i) * om (x i) * ∑ n ∈ Rg L_c, pk_c n * dotS (x i) (x i) ^ n
  have v : ∑ i, ∑ j∈Finset.Iio i, om (x i)*om (x j)*∑ n∈Rg L_c, pk_c n*dotS (x i) (x j)^n≤Vee x := Finset.sum_le_sum fun i _=>Finset.sum_le_sum fun j h=>by
    --> i : Fin N;  x✝ : i ∈ Finset.univ;  j : Fin N;  h : j ∈ Finset.Iio i
    --> ⊢ om (x i) * om (x j) * ∑ n ∈ Rg L_c, pk_c n * dotS (x i) (x j) ^ n ≤ 1 / ‖x i - x j‖
    have d := norm_sub_pos_iff.2 (hx i j (Finset.mem_Iio.1 h).ne')
    --> d : 0 < ‖x i - x j‖
    have e := dotS_e (x i) (x j); have := om_pos (x i); have := om_pos (x j)
    --> e : 2 - 2 * dotS (x i) (x j) = (om (x i) * om (x j) * ‖x i - x j‖) ^ 2;  this✝ : 0 < om (x i)
    --> this : 0 < om (x j)
    obtain ⟨n,hn,-,w1,-,w⟩ := cell H (w:=dotS (x i) (x j)+1) (by linarith [dotS_l (x i) (x j)]) (by nlinarith [sq_nonneg (om (x i)*om (x j)*‖x i-x j‖)])
    --> n : ℕ;  hn : n < NC;  w1 : wl n ≤ dotS (x i) (x j) + 1;  w : |dotS (x i) (x j) + 1 - wm n| ≤ 1 / ↑NC
    have u := le_of_abs_le (up_n_c H 2 w)
    --> u : up_c 2 (dotS (x i) (x j) + 1 - 1) - cv_c 2 n ≤ cr_c 2 n
    rw [show up_c 2 (dotS (x i) (x j)+1-1)=∑ n∈Rg L_c, pk_c n*dotS (x i) (x j)^n from Finset.sum_congr rfl fun c h=>by simp [uc_c,mr h]] at u
    --> u : ∑ n ∈ Rg L_c, pk_c n * dotS (x i) (x j) ^ n - cv_c 2 n ≤ cr_c 2 n
    generalize ∑ n∈Rg L_c, pk_c n*dotS (x i) (x j)^n=s at *
    --> s : ℝ;  u : s - cv_c 2 n ≤ cr_c 2 n  ⊢ om (x i) * om (x j) * s ≤ 1 / ‖x i - x j‖
    rw [le_div_iff₀ d]; by_cases z : s≤0; nlinarith [(by positivity : 0<om (x i)*om (x j)*‖x i-x j‖)]
    --> z : ¬s ≤ 0  ⊢ om (x i) * om (x j) * s * ‖x i - x j‖ ≤ 1
    rw [mul_right_comm,mul_comm]
    --> ⊢ s * (om (x i) * om (x j) * ‖x i - x j‖) ≤ 1
    exact (mul_le_mul (by linarith) (Real.le_sqrt_of_sq_le (by linarith)) (by positivity) (by linarith)).trans (fa4_c H n hn)
  simp only [dotS_s,one_pow,mul_one,←sq,om_sq,←Finset.sum_mul] at k
  --> k : … ≤ … + (∑ i, ww (x i)) * ∑ x ∈ Rg L_c, pk_c x
  have e j : Complex.normSq (∑ i, fv_c j (x i)-cw_c j)=Complex.normSq (∑ i, fv_c j (x i))+if j.1=40 then hc_c j.2^2-2*(hc_c j.2*(∑ i, fv_c j (x i)).re) else 0 := by
    generalize ∑ i, fv_c j (x i)=z; unfold cw_c; split_ifs <;> simp [Complex.normSq_apply]; /-> z : ℂ;  h✝ : j.fst = 40  ⊢ (z.re - hc_c j.snd) * (z.re - hc_c j.snd) + z.im * z.im = z.re * z.re + z.im * z.im + (hc_c j.snd ^ 2 - 2 * (hc_c j.snd * z.re)) -/ ring
  have f : ∑ k∈Rg (tri (dF_c 40)), hc_c k*(∑ i, fv_c ⟨40,k⟩ (x i)).re=∑ i, om (x i)*ev L_c H_c (x i) := by
    unfold H_c; simp only [ev_sum,ev_mul]; rw [sw]; /-> ⊢ … = ∑ a ∈ Rg (tri (dF_c 40)), hc_c a * ∑ i, om (x i) * ev L_c (F_c 40 a) (x i) -/ simp [fv_c,Zm,dF_c,df]
  simp only [KK_c,e,V_c,Finset.sum_add_distrib]; rw [KS_s_c 40 (by omega),KS_c,Finset.sum_sigma]
  --> ⊢ (∑ a ∈ Rg 81, ∑ s ∈ Rg (tri (dF_c a)), Complex.normSq (∑ i, (fv_c ⟨a, s⟩) (x i)) + ∑ k ∈ Rg (tri (dF_c 40)), (hc_c ⟨40, k⟩.snd ^ 2 - 2 * (hc_c ⟨40, k⟩.snd * (∑ i, (fv_c ⟨40, k⟩) (x i)).re))) / 2 + (∑ x_1, (om (x x_1) * ev L_c H_c (x x_1) - p1_c / 2 * ww (x x_1)) + ∑ x, nuu_c) + … + En_c ≤ Vee x
  simp only [Finset.sum_sub_distrib,←Finset.mul_sum,f,En_c,hN,p1_c,Finset.sum_const,Finset.card_univ,Fintype.card_fin,nsmul_eq_mul]
  --> ⊢ (… + (∑ x ∈ Rg (tri (dF_c 40)), hc_c x ^ 2 - 2 * ∑ i, om (x i) * ev L_c H_c (x i))) / 2 + (∑ i, om (x i) * ev L_c H_c (x i) - (∑ n ∈ Rg L_c, pk_c n) / 2 * ∑ i, ww (x i) + ↑N * nuu_c) + … + (-↑N * nuu_c - (∑ x ∈ Rg (tri (dF_c 40)), hc_c x ^ 2) / 2 - 2 * ∑ a ∈ Rg nE_c, oc_c a * Sg_c a a) ≤ Vee x
  simp only [fv_c,BC.b_ap,dF_c]; /-> ⊢ (∑ a ∈ Rg 81, ∑ s ∈ Rg (tri (L_c - df a 40)), Complex.normSq (∑ i, Zm (↑a - 40) (x i) * ↑(om (x i) * ev (L_c - df a 40) (F_c a s) (x i))) + (∑ x ∈ Rg (tri (L_c - df 40 40)), hc_c x ^ 2 - …)) / 2 + … + … + (-↑N * nuu_c - (∑ x ∈ Rg (tri (L_c - df 40 40)), hc_c x ^ 2) / 2 - …) ≤ Vee x -/ linarith
end
end

section
open MeasureTheory Filter Topology ComplexConjugate Numerics
set_option maxHeartbeats 1000000
set_option maxRecDepth 10000
noncomputable section
def up_m (p : ℕ) (y : ℝ) : ℝ := ∑ c∈Rg (uk_m p), uc_m p c*y^c
lemma up_n_m (H : Facts) (p) {n} {w : ℝ} (h : |w-wm n|≤1/NC) : |up_m p (w-1)-cv_m p n|≤cr_m p n :=
  encl (uk_m p) (by have := fa0_m H; unfold uk_m; split <;> omega) (uc_m p) (y0:=wm n-1) (by simpa using h)
lemma fl_e_m (p) (h : p<2) (D) (k : K_m≤D) (z : 0<D) (x) : ev D (fl_m p) x=up_m p (yy x) := by
  rw [ev_box,Finset.sum_eq_single_of_mem 0 (by simpa) (by simp +contextual [fl_m]),up_m,uk_m,if_pos h,pow_zero,one_mul,←Finset.sum_subset (Finset.range_mono k) (by intro c _ n; rw [Finset.mem_range] at n; /-> c : ℕ;  a✝ : c ∈ Rg D;  n : ¬c < K_m  ⊢ (if 0 + c < D then fl_m p (ix 0 c) else 0) * yy x ^ c = 0 -/ simp [fl_m,n])]
  --> ⊢ ∑ x_1 ∈ Rg K_m, (if 0 + x_1 < D then fl_m p (ix 0 x_1) else 0) * yy x ^ x_1 = ∑ c ∈ Rg K_m, uc_m p c * yy x ^ c
  sc c a; /-> c : ℕ;  a : c ∈ Rg K_m  ⊢ (if 0 + c < D then fl_m p (ix 0 c) else 0) * yy x ^ c = uc_m p c * yy x ^ c -/ simp [fl_m,mr a,(mr a).trans_le k]
def U_m (A : ℕ) (x : Space) : ℝ := sh_m A*ev (K_m+L_m) Qp_m x-Zs_m A*ev K_m (fl_m 0) x*(dz (zn_m A) x)⁻¹
def V_m (x : Space) : ℝ := om x*ev L_m H_m x-p1_m/2*ww x+nuu_m
lemma V_b_m : BC V_m := by unfold V_m; /-> ⊢ BC fun x => om x * ev L_m H_m x - p1_m / 2 * ww x + nuu_m -/ fun_prop
def nuc_m : List (ℝ×Space) := (List.range nn_m).map fun A=>(Zn_m A,ax (zn_m A))
lemma loc_m (H : Facts) (x) (hx : ∀ A, 0<dz (zn_m A) x) : ∑ A∈Rg nn_m, (U_m A x-eps_m*(dz (zn_m A) x)⁻¹^2)≤(V_m x-Vn nuc_m x)/ww x^2 ∧ 0≤∑ A∈Rg nn_m, (U_m A x+th_m A*(dz (zn_m A) x)⁻¹^2)+MM_m := by
  have f0 := fa0_m H
  --> f0 : nI_m ≤ nE_m ∧ DE_m ≤ D_m ∧ D_m ≤ DM ∧ 0 < L_m ∧ L_m ≤ 20 ∧ L_m ≤ DE_m ∧ 0 < K_m
  have wp := ww_pos x
  --> wp : 0 < ww x
  obtain ⟨n,hn,w0,w1,w2,w⟩ := cell H wp.le (ww_le x)
  --> n : ℕ;  hn : n < NC;  w0 : 0 ≤ wl n;  w1 : wl n ≤ ww x;  w2 : ww x ≤ wl (n + 1)
  --> w : |ww x - wm n| ≤ 1 / ↑NC
  have u p : |up_m p (yy x)-cv_m p n|≤cr_m p n := up_n_m H p w
  have hx' : |xx x|≤xm n := Real.abs_le_sqrt (by
    --> ⊢ xx x ^ 2 ≤ wl (n + 1) * (2 - wl n)
    have := rr_eq x; unfold rr yy at this
    --> this : 1 - xx x ^ 2 - (ww x - 1) ^ 2 = (ww x * x.ofLp 0) ^ 2 + (ww x * x.ofLp 1) ^ 2
    nlinarith [mul_le_mul w2 (sub_le_sub_left w1 2) (by linarith [ww_le x]) (by linarith),sq_nonneg (ww x*x 0),sq_nonneg (ww x*x 1)])
  have hH : |ev L_m H_m x-cv_m 3 n|≤hr_m n := by
    have : ev L_m H_m x=∑ b∈Rg (L_m-1+1), xx x^b*up_m (b+3) (yy x) := by rw [ev_box,Nat.sub_add_cancel (by omega)]; sc b _; /-> b : ℕ;  a✝ : b ∈ Rg L_m  ⊢ xx x ^ b * ∑ c ∈ Rg L_m, (if b + c < L_m then H_m (ix b c) else 0) * yy x ^ c = xx x ^ b * up_m (b + 3) (yy x) -/ simp [up_m,uk_m,uc_m,show ¬b+3<2 by omega,show ¬b+3≤1 by omega]
    rw [this,Finset.sum_range_succ',add_sub_assoc,add_comm,pow_zero,one_mul]
    --> ⊢ |up_m (0 + 3) (yy x) - cv_m 3 n + ∑ k ∈ Rg (L_m - 1), xx x ^ (k + 1) * up_m (k + 1 + 3) (yy x)| ≤ hr_m n
    refine norm_add_le_of_le (E:=ℝ) (u 3) (norm_sum_le_of_le _ fun b _=>norm_mul_le_of_le (by rw [norm_pow]; gcongr; exact hx') ?_)
    --> b : ℕ;  x✝ : b ∈ Rg (L_m - 1)
    --> ⊢ ‖up_m (b + 1 + 3) (yy x)‖ ≤ |cv_m (b + 1 + 3) n| + cr_m (b + 1 + 3) n
    exact norm_le_norm_add_const_of_dist_le (u _)
  have hd A : dl_m A n≤dz (zn_m A) x := by
    refine Real.sqrt_le_sqrt (max_le (Real.sqrt_pos.1 (hx A)).le ?_)
    --> ⊢ 2 - 2 * (|Ax_m A| * |xm n| + Ay_m A * (wm n - 1) + |Ay_m A| * (1 / ↑NC)) ≤ 2 - 2 * (wz (zn_m A) * zn_m A * xx x + (wz (zn_m A) - 1) * yy x)
    show _≤2-2*(Ax_m A*xx x+Ay_m A*(ww x-1))
    --> ⊢ … ≤ 2 - 2 * (Ax_m A * xx x + Ay_m A * (ww x - 1))
    have a := le_of_abs_le (norm_mul_le_of_le (le_refl ‖Ax_m A‖) (a₂:=xx x) (hx'.trans (le_abs_self _)))
    --> a : Ax_m A * xx x ≤ ‖Ax_m A‖ * |xm n|
    have b := le_of_abs_le (norm_mul_le_of_le (le_refl ‖Ay_m A‖) (a₂:=ww x-wm n) w)
    --> b : Ay_m A * (ww x - wm n) ≤ ‖Ay_m A‖ * (1 / ↑NC)
    simp only [Real.norm_eq_abs] at a b; /-> a : Ax_m A * xx x ≤ |Ax_m A| * |xm n|;  b : Ay_m A * (ww x - wm n) ≤ |Ay_m A| * (1 / ↑NC) -/ linarith
  have ws : |ww x^2-wm n^2|≤1/NC*(2*wm n+1/NC) := by
    have := nmul w w; rw [abs_of_nonneg (a:=wm n) (by unfold wm; positivity)] at this; rw [sq,sq]; linarith
  have he : |om x-up_m 0 (yy x)*ww x^2-ec_m n|≤er_m n := by
    have a := abs_le.1 (nmul (u 0) ws); have b := Real.sqrt_le_sqrt w1; have c := Real.sqrt_le_sqrt w2
    --> a : -(|cv_m 0 n| * (1 / ↑NC * (2 * wm n + 1 / ↑NC)) + cr_m 0 n * (|wm n ^ 2| + 1 / ↑NC * (2 * wm n + 1 / ↑NC))) ≤ up_m 0 (yy x) * ww x ^ 2 - cv_m 0 n * wm n ^ 2 ∧ up_m 0 (yy x) * ww x ^ 2 - cv_m 0 n * wm n ^ 2 ≤ |cv_m 0 n| * (1 / ↑NC * (2 * wm n + 1 / ↑NC)) + cr_m 0 n * (|wm n ^ 2| + 1 / ↑NC * (2 * wm n + 1 / ↑NC))
    --> b : √(wl n) ≤ √(ww x);  c : √(ww x) ≤ √(wl (n + 1))
    unfold ec_m er_m om; rw [abs_le]; constructor <;> linarith [a.1,a.2]
  obtain ⟨e0,-,-,s1,-⟩ := fa8_m H
  --> e0 : 0 < eps_m;  s1 : ∑ A ∈ Rg nn_m, sh_m A = 1
  have hU : ∑ A∈Rg nn_m, U_m A x=up_m 0 (yy x)*ev L_m H_m x+up_m 1 (yy x)-up_m 0 (yy x)*∑ A∈Rg nn_m, Zs_m A*(dz (zn_m A) x)⁻¹ := by
    simp only [U_m]; rw [Finset.sum_sub_distrib,←Finset.sum_mul,s1,one_mul,show Qp_m=fun t=>cnv K_m (fl_m 0) L_m H_m t+fl_m 1 t from rfl,ev_add,ev_cnv _ _ _ _ _ _ (by omega),fl_e_m 0,fl_e_m 1,Finset.mul_sum]
    --> ⊢ … - ∑ x_1 ∈ Rg nn_m, Zs_m x_1 * up_m 0 (yy x) * (dz (zn_m x_1) x)⁻¹ = up_m 0 (yy x) * ev L_m H_m x + up_m 1 (yy x) - ∑ i ∈ Rg nn_m, up_m 0 (yy x) * (Zs_m i * (dz (zn_m i) x)⁻¹)
    congr 1; sc; ring; all_goals omega
  have hV : Vn nuc_m x=om x*∑ A∈Rg nn_m, Zs_m A*(dz (zn_m A) x)⁻¹ := by
    rw [Vn,nuc_m,List.map_map,Finset.mul_sum]; show ∑ A∈Rg nn_m, Zn_m A/‖x-ax (zn_m A)‖=_
    --> ⊢ ∑ A ∈ Rg nn_m, Zn_m A / ‖x - ax (zn_m A)‖ = ∑ i ∈ Rg nn_m, om x * (Zs_m i * (dz (zn_m i) x)⁻¹)
    sc A _; have := wz_pos (zn_m A); have := om_pos x; rw [dz_eq,Zs_m,show wzz=wz from rfl]; /-> A : ℕ;  a✝ : A ∈ Rg nn_m;  this✝ : 0 < wz (zn_m A);  this : 0 < om x  ⊢ Zn_m A / ‖x - ax (zn_m A)‖ = om x * (Zn_m A * √(wz (zn_m A)) * (√(wz (zn_m A)) * om x * ‖x - ax (zn_m A)‖)⁻¹) -/ field_simp
  have B (c d : ℝ) (e : ℕ→ℝ) (h : c≤d) (k : ∀ A<nn_m, 0≤e A ∧ (0<e A∨0<dl_m A n)) : c*∑ A∈Rg nn_m, Zs_m A*(dz (zn_m A) x)⁻¹≤∑ A∈Rg nn_m, e A*(dz (zn_m A) x)⁻¹^2+∑ A∈Rg nn_m, bnd (max d 0.000000001*Zs_m A) (e A) (dl_m A n) := by
    rw [Finset.mul_sum,←Finset.sum_add_distrib]; refine Finset.sum_le_sum fun A a=>?_
    --> A : ℕ;  a : A ∈ Rg nn_m
    --> ⊢ c * (Zs_m A * (dz (zn_m A) x)⁻¹) ≤ e A * (dz (zn_m A) x)⁻¹ ^ 2 + bnd (max d 1e-9 * Zs_m A) (e A) (dl_m A n)
    have z := (fa9_m H A (mr a)).2.2; have := hx A
    --> z : 0 < Zs_m A;  this : 0 < dz (zn_m A) x
    refine le_trans ?_ (bnd_le (by positivity) (k A (mr a)).1 (hx A) (hd A) (k A (mr a)).2)
    --> ⊢ c * (Zs_m A * (dz (zn_m A) x)⁻¹) ≤ max d 1e-9 * Zs_m A * (dz (zn_m A) x)⁻¹
    rw [←mul_assoc]; gcongr; exact le_max_of_le_left h
  rw [Finset.sum_sub_distrib,Finset.sum_add_distrib,hU,hV,le_div_iff₀ (by positivity),←Finset.mul_sum]; constructor
  --> ⊢ (up_m 0 (yy x) * ev L_m H_m x + up_m 1 (yy x) - up_m 0 (yy x) * ∑ A ∈ Rg nn_m, Zs_m A * (dz (zn_m A) x)⁻¹ - eps_m * ∑ i ∈ Rg nn_m, (dz (zn_m i) x)⁻¹ ^ 2) * ww x ^ 2 ≤ V_m x - om x * ∑ A ∈ Rg nn_m, Zs_m A * (dz (zn_m A) x)⁻¹
  · have a := fa6_m H n hn
    --> a : 0 ≤ plo (ec_m n) (er_m n) (cv_m 3 n) (hr_m n) + nuu_m + plo (-p1_m / 2) 0 (wm n) (1 / ↑NC) + plo (-cv_m 1 n) (cr_m 1 n) (wm n ^ 2) (1 / ↑NC * (2 * wm n + 1 / ↑NC)) - ∑ A ∈ Rg nn_m, bnd (ep_m n * Zs_m A) (eps_m * wl n ^ 2) (dl_m A n)
    have b := B (om x-up_m 0 (yy x)*ww x^2) (ec_m n+er_m n) (fun _=>eps_m*wl n^2) (by linarith [le_of_abs_le he]) fun A a=>⟨by positivity,(fa5_m H n hn A a).imp_left fun _=>by positivity⟩
    --> b : (om x - up_m 0 (yy x) * ww x ^ 2) * ∑ A ∈ Rg nn_m, Zs_m A * (dz (zn_m A) x)⁻¹ ≤ ∑ A ∈ Rg nn_m, eps_m * wl n ^ 2 * (dz (zn_m A) x)⁻¹ ^ 2 + ∑ A ∈ Rg nn_m, bnd (max (ec_m n + er_m n) 1e-9 * Zs_m A) (eps_m * wl n ^ 2) (dl_m A n)
    rw [←Finset.mul_sum] at b
    --> b : … ≤ eps_m * wl n ^ 2 * ∑ i ∈ Rg nn_m, (dz (zn_m i) x)⁻¹ ^ 2 + …
    have c : eps_m*wl n^2*∑ A∈Rg nn_m, (dz (zn_m A) x)⁻¹^2≤eps_m*ww x^2*∑ A∈Rg nn_m, (dz (zn_m A) x)⁻¹^2 := by gcongr
    have d := plo_le (x:= -p1_m/2) (a:= -p1_m/2) (r:=0) (by simp) w
    --> d : plo (-p1_m / 2) 0 (wm n) (1 / ↑NC) ≤ -p1_m / 2 * ww x
    have e := plo_le (x:= -up_m 1 (yy x)) (a:= -cv_m 1 n) (r:=cr_m 1 n) (by rw [neg_sub_neg,abs_sub_comm]; exact u 1) ws
    --> e : plo (-cv_m 1 n) (cr_m 1 n) (wm n ^ 2) (1 / ↑NC * (2 * wm n + 1 / ↑NC)) ≤ -up_m 1 (yy x) * ww x ^ 2
    unfold ep_m at a; unfold V_m; /-> a : 0 ≤ … - ∑ A ∈ Rg nn_m, bnd (max (ec_m n + er_m n) 1e-9 * Zs_m A) (eps_m * wl n ^ 2) (dl_m A n)  ⊢ … ≤ om x * ev L_m H_m x - p1_m / 2 * ww x + nuu_m - … -/ linarith [plo_le he hH]
  --> ⊢ 0 ≤ up_m 0 (yy x) * ev L_m H_m x + up_m 1 (yy x) - up_m 0 (yy x) * ∑ A ∈ Rg nn_m, Zs_m A * (dz (zn_m A) x)⁻¹ + ∑ x_1 ∈ Rg nn_m, th_m x_1 * (dz (zn_m x_1) x)⁻¹ ^ 2 + MM_m
  · have b := B (up_m 0 (yy x)) (cv_m 0 n+cr_m 0 n) th_m (by linarith [le_of_abs_le (u 0)]) fun A a=>⟨(fa9_m H A a).1.le,.inl (fa9_m H A a).1⟩
    --> b : up_m 0 (yy x) * ∑ A ∈ Rg nn_m, Zs_m A * (dz (zn_m A) x)⁻¹ ≤ ∑ A ∈ Rg nn_m, th_m A * (dz (zn_m A) x)⁻¹ ^ 2 + ∑ A ∈ Rg nn_m, bnd (max (cv_m 0 n + cr_m 0 n) 1e-9 * Zs_m A) (th_m A) (dl_m A n)
    linarith [fa7_m H n hn,plo_le (u 0) hH,(abs_le.1 (u 1)).1]
lemma U_m_m (A) : MomR (U_m A) (SU_m A) ∧ MomR (fun x=>U_m A x^2) (ST_m A) := by
  have b e (h : e≤2) : Mom (fun x=>(dz (zn_m A) x)⁻¹^e) (Bm_m A e) := dz_m _ e h
  have u e (h : e≤1) : Mom (fun x=>U_m A x*(dz (zn_m A) x)⁻¹^e) (Um_m A e) := (((b e (by omega)).ml (K_m+L_m) Qp_m).lin ((b (e+1) (by omega)).ml K_m (fl_m 0)) (sh_m A) (Zs_m A)).eq (fun x=>by unfold U_m; ring) fun _=>rfl
  exact ⟨((u 0 (by omega)).eq (by simp) fun _=>rfl).R (SU_m_eq A),((((u 0 (by omega)).ml (K_m+L_m) Qp_m).lin ((u 1 le_rfl).ml K_m (fl_m 0)) (sh_m A) (Zs_m A)).eq (no:=U2_m A) (fun x=>by unfold U_m; ring) fun _=>rfl).R (ST_m_eq A)⟩
lemma Lb_m (H : Facts) {v y} (a : Dv v) (cs : HasCompactSupport v) (o : Perp D_m fun x=>v x-fam D_m D_m y x) :
    lz_m*∫ x, (v x-fam D_m D_m y x)^2 ∂nu+∑ μ∈JS D_m, NN μ.1*(ka_m*qf (tri (D_m-μ.1)) (y μ) (LM μ.1)+∑ A∈Rg nn_m, (qf (tri (D_m-μ.1)) (y μ) (fun r t=>SU_m A μ.1 (ad r t))-Res (SU_m A) (ST_m A) D_m D_m μ.1 (y μ) (y μ)/la_m A))≤tau_m/2*QQ v+∫ x, (V_m x-Vn nuc_m x)*(v x/ww x)^2 ∂nu := by
  have q := fam_Q a o
  --> q : QQ v = (QQ fun x => v x - fam D_m D_m y x) + ∑ μ ∈ JS D_m, NN μ.1 * qf (tri (D_m - μ.1)) (y μ) (LM μ.1)
  have g := gap a cs (fam_mem _ _) o
  --> g : lamb D_m * ∫ (x : Space), (v x - fam D_m D_m y x) ^ 2 ∂nu ≤ QQ fun x => v x - fam D_m D_m y x
  have dv := a.sub (PP_Dv (fam_mem D_m y))
  --> dv : Dv fun x => v x - fam D_m D_m y x
  obtain ⟨d,hd⟩ : ∃ d : Space→ℝ, ∀ x, v x-fam D_m D_m y x=d x := ⟨_,fun _=>rfl⟩
  simp only [hd] at q g dv o ⊢
  --> q : QQ v = (QQ fun x => d x) + ∑ μ ∈ JS D_m, NN μ.1 * qf (tri (D_m - μ.1)) (y μ) (LM μ.1)
  --> g : lamb D_m * ∫ (x : Space), d x ^ 2 ∂nu ≤ QQ fun x => d x;  dv : Dv fun x => d x
  --> o : Perp D_m fun x => d x  ⊢ lz_m * ∫ (x : Space), d x ^ 2 ∂nu + … ≤ …
  have db : BC d := dv.bc
  have ae := (ae_all_iff.2 fun A=>dz_ae (zn_m A)).mono (loc_m H)
  --> ae : ∀ᵐ (x : Space) ∂nu, ∑ A ∈ Rg nn_m, (U_m A x - eps_m * (dz (zn_m A) x)⁻¹ ^ 2) ≤ (V_m x - Vn nuc_m x) / ww x ^ 2 ∧ 0 ≤ ∑ A ∈ Rg nn_m, (U_m A x + th_m A * (dz (zn_m A) x)⁻¹ ^ 2) + MM_m
  obtain ⟨e0,-,k0,-,l⟩ := fa8_m H
  --> e0 : 0 < eps_m;  k0 : 0 ≤ kb_m
  --> l : MM_m + lz_m + ∑ A ∈ Rg nn_m, la_m A ≤ kb_m * ((↑D_m + 1) ^ 2 - 1 / 4)
  have UI A {f : Space→ℝ} (b : BC f) := BC.imul (U_m_m A).1.m.i b
  --> UI : ∀ (A : ℕ) {f : Space → ℝ}, BC f → Integrable (fun x => U_m A x * f x) nu
  have K {f} (b : Dv f) (c : ℕ→ℝ) : Integrable (fun x=>∑ A∈Rg nn_m, (U_m A x*f x^2+c A*((dz (zn_m A) x)⁻¹^2*f x^2))) nu ∧ ∫ x, ∑ A∈Rg nn_m, (U_m A x*f x^2+c A*((dz (zn_m A) x)⁻¹^2*f x^2)) ∂nu=∑ A∈Rg nn_m, (∫ x, U_m A x*f x^2 ∂nu+c A*∫ x, (dz (zn_m A) x)⁻¹^2*f x^2 ∂nu) := by
    have i A := (hardyS b (zn_m A)).1.const_mul (c A)
    --> i : ∀ (A : ℕ), Integrable (fun x => c A * ((dz (zn_m A) x)⁻¹ ^ 2 * f x ^ 2)) nu
    have j A := (UI A (b.bc.pow 2)).fun_add (i A)
    --> j : ∀ (A : ℕ), Integrable (fun i => U_m A i * f i ^ 2 + c A * ((dz (zn_m A) i)⁻¹ ^ 2 * f i ^ 2)) nu
    refine ⟨integrable_finset_sum _ fun A _=>j A,?_⟩
    --> ⊢ ∫ (x : Space), ∑ A ∈ Rg nn_m, (U_m A x * f x ^ 2 + c A * ((dz (zn_m A) x)⁻¹ ^ 2 * f x ^ 2)) ∂nu = ∑ A ∈ Rg nn_m, (∫ (x : Space), U_m A x * f x ^ 2 ∂nu + c A * ∫ (x : Space), (dz (zn_m A) x)⁻¹ ^ 2 * f x ^ 2 ∂nu)
    rw [integral_finset_sum _ fun A _=>j A]; sc A _; /-> A : ℕ;  a✝ : A ∈ Rg nn_m  ⊢ ∫ (a : Space), U_m A a * f a ^ 2 + c A * ((dz (zn_m A) a)⁻¹ ^ 2 * f a ^ 2) ∂nu = … + … -/ rw [integral_add (UI A (b.bc.pow 2)) (i A),integral_const_mul]
  have h1 := integral_mono_ae (K a fun _=> -eps_m).1 (BC.imul (V_b_m.int.sub' (Vn_I nuc_m)) ((BC.cs (f:=fun x=>v x/ww x) (a.bc.1.div ww_c fun x=>(ww_pos x).ne') (cs.mono fun x=>by simp +contextual)).pow 2)) (ae.mono fun x h=>by
    --> x : Space
    --> h : ∑ A ∈ Rg nn_m, (U_m A x - eps_m * (dz (zn_m A) x)⁻¹ ^ 2) ≤ (V_m x - Vn nuc_m x) / ww x ^ 2 ∧ 0 ≤ ∑ A ∈ Rg nn_m, (U_m A x + th_m A * (dz (zn_m A) x)⁻¹ ^ 2) + MM_m
    --> ⊢ (fun x => ∑ A ∈ Rg nn_m, (U_m A x * v x ^ 2 + -eps_m * ((dz (zn_m A) x)⁻¹ ^ 2 * v x ^ 2))) x ≤ (fun x => …) x
    refine le_trans (le_of_eq ?_) ((mul_le_mul_of_nonneg_right h.1 (sq_nonneg (v x))).trans_eq (by ring)); rw [Finset.sum_mul]; sc; /-> x✝¹ : ℕ;  x✝ : x✝¹ ∈ Rg nn_m  ⊢ U_m x✝¹ x * v x ^ 2 + -eps_m * ((dz (zn_m x✝¹) x)⁻¹ ^ 2 * v x ^ 2) = (U_m x✝¹ x - eps_m * (dz (zn_m x✝¹) x)⁻¹ ^ 2) * v x ^ 2 -/ ring)
  --> h1 : ∫ (x : Space), ∑ A ∈ Rg nn_m, (U_m A x * v x ^ 2 + -eps_m * ((dz (zn_m A) x)⁻¹ ^ 2 * v x ^ 2)) ∂nu ≤ ∫ (x : Space), (V_m x - Vn nuc_m x) * (v x / ww x) ^ 2 ∂nu
  have h2 := integral_nonneg_of_ae (f:=fun x=>∑ A∈Rg nn_m, (U_m A x*d x^2+th_m A*((dz (zn_m A) x)⁻¹^2*d x^2))+MM_m*d x^2) (ae.mono fun x h=>(mul_nonneg h.2 (sq_nonneg (d x))).trans_eq (by simp only [add_mul,Finset.sum_mul,mul_assoc]))
  --> h2 : 0 ≤ ∫ (x : Space), ∑ A ∈ Rg nn_m, (U_m A x * d x ^ 2 + th_m A * ((dz (zn_m A) x)⁻¹ ^ 2 * d x ^ 2)) + MM_m * d x ^ 2 ∂nu
  rw [(K a _).2] at h1; rw [integral_add (K dv _).1 (by bi),(K dv _).2,integral_const_mul] at h2
  --> h1 : ∑ A ∈ Rg nn_m, (∫ (x : Space), U_m A x * v x ^ 2 ∂nu + -eps_m * ∫ (x : Space), (dz (zn_m A) x)⁻¹ ^ 2 * v x ^ 2 ∂nu) ≤ …
  --> h2 : 0 ≤ ∑ A ∈ Rg nn_m, (∫ (x : Space), U_m A x * d x ^ 2 ∂nu + th_m A * ∫ (x : Space), (dz (zn_m A) x)⁻¹ ^ 2 * d x ^ 2 ∂nu) + MM_m * ∫ (a : Space), d a ^ 2 ∂nu
  have h3 : ∀ A∈Rg nn_m, (∫ x, U_m A x*d x^2 ∂nu+th_m A*∫ x, (dz (zn_m A) x)⁻¹^2*d x^2 ∂nu)+∑ μ∈JS D_m, NN μ.1*(qf (tri (D_m-μ.1)) (y μ) (fun r t=>SU_m A μ.1 (ad r t))-Res (SU_m A) (ST_m A) D_m D_m μ.1 (y μ) (y μ)/la_m A)≤(∫ x, U_m A x*v x^2 ∂nu+ -eps_m*∫ x, (dz (zn_m A) x)⁻¹^2*v x^2 ∂nu)+eps_m*(8/wz (zn_m A))*QQ v+th_m A*(8/wz (zn_m A))*QQ d+la_m A*∫ x, d x^2 ∂nu := by
    intro A h; obtain ⟨t,l,-⟩ := fa9_m H A (mr h)
    --> A : ℕ;  h : A ∈ Rg nn_m;  t : 0 < th_m A;  l : 0 < la_m A
    have r := resid (resOK H (fa0_m H).2.2.1) (U_m_m A).1 (U_m_m A).2 db o D_m y 1 l
    --> r : 0 ≤ 2 * 1 * ∫ (x : Space), U_m A x * (d x * fam D_m D_m y x) ∂nu + la_m A * ∫ (x : Space), d x ^ 2 ∂nu + 1 ^ 2 / la_m A * ∑ μ ∈ JS D_m, NN μ.1 * Res (SU_m A) (ST_m A) D_m D_m μ.1 (y μ) (y μ)
    have e x : U_m A x*v x^2=U_m A x*d x^2+2*(U_m A x*(d x*fam D_m D_m y x))+U_m A x*fam D_m D_m y x*fam D_m D_m y x := by rw [←hd]; /-> ⊢ U_m A x * v x ^ 2 = U_m A x * (v x - fam D_m D_m y x) ^ 2 + 2 * (U_m A x * ((v x - fam D_m D_m y x) * fam D_m D_m y x)) + … -/ ring
    have i := UI A (db.pow 2); have j := (UI A (db.mul (fam_b D_m D_m y))).const_mul 2
    --> i : Integrable (fun x => U_m A x * d x ^ 2) nu
    --> j : Integrable (fun x => 2 * (U_m A x * (d x * fam D_m D_m y x))) nu
    simp only [e]; rw [integral_add (i.fun_add j) (BC.imul (UI A (fam_b _ _ _)) (fam_b _ _ _)),integral_add i j,integral_const_mul,fam_fam (U_m_m A).1]
    --> ⊢ … ≤ ∫ (a : Space), U_m A a * d a ^ 2 ∂nu + 2 * ∫ (a : Space), U_m A a * (d a * fam D_m D_m y a) ∂nu + ∑ μ ∈ JS D_m, NN μ.1 * ∑ r ∈ Rg (tri (D_m - μ.1)), y μ r * tv (SU_m A) D_m μ.1 (y μ) r + … + eps_m * (8 / wz (zn_m A)) * QQ v + th_m A * (8 / wz (zn_m A)) * QQ d + la_m A * ∫ (x : Space), d x ^ 2 ∂nu
    simp only [mul_sub,Finset.sum_sub_distrib,←mul_div_assoc (NN _),←Finset.sum_div,qf,tv]
    linear_combination r+eps_m*(hardyS a (zn_m A)).2+th_m A*(hardyS (v:=d) dv (zn_m A)).2
  have h3 := Finset.sum_le_sum h3
  simp only [Finset.sum_add_distrib,←Finset.sum_mul] at h1 h2 h3
  --> h1 : ∑ x ∈ Rg nn_m, ∫ (x_1 : Space), U_m x x_1 * v x_1 ^ 2 ∂nu + ∑ x ∈ Rg nn_m, -eps_m * ∫ (x_1 : Space), (dz (zn_m x) x_1)⁻¹ ^ 2 * v x_1 ^ 2 ∂nu ≤ …
  --> h2 : 0 ≤ ∑ x ∈ Rg nn_m, ∫ (x_1 : Space), U_m x x_1 * d x_1 ^ 2 ∂nu + ∑ x ∈ Rg nn_m, th_m x * ∫ (x_1 : Space), (dz (zn_m x) x_1)⁻¹ ^ 2 * d x_1 ^ 2 ∂nu + MM_m * ∫ (a : Space), d a ^ 2 ∂nu
  rw [Finset.sum_comm] at h3
  simp only [mul_add,Finset.sum_add_distrib,mul_left_comm _ ka_m,←Finset.mul_sum _ _ ka_m,Finset.mul_sum (Rg nn_m)]
  --> ⊢ lz_m * ∫ (x : Space), d x ^ 2 ∂nu + (ka_m * ∑ i ∈ JS D_m, NN i.1 * qf (tri (D_m - i.1)) (y i) (LM i.1) + ∑ x ∈ JS D_m, ∑ i ∈ Rg nn_m, NN x.1 * ((qf (tri (D_m - x.1)) (y x) fun r t => SU_m i x.1 (ad r t)) - Res (SU_m i) (ST_m i) D_m D_m x.1 (y x) (y x) / la_m i)) ≤ …
  have l := mul_le_mul_of_nonneg_right l (by positivity : 0≤∫ x, d x^2 ∂nu)
  --> l : (MM_m + lz_m + ∑ A ∈ Rg nn_m, la_m A) * ∫ (x : Space), d x ^ 2 ∂nu ≤ kb_m * ((↑D_m + 1) ^ 2 - 1 / 4) * ∫ (x : Space), d x ^ 2 ∂nu
  have g := mul_le_mul_of_nonneg_left g k0
  --> g : kb_m * (lamb D_m * ∫ (x : Space), d x ^ 2 ∂nu) ≤ kb_m * QQ fun x => d x
  have q := congrArg (ka_m*·) q
  --> q : ka_m * QQ v = ka_m * ((QQ fun x => d x) + ∑ μ ∈ JS D_m, NN μ.1 * qf (tri (D_m - μ.1)) (y μ) (LM μ.1))
  simp only [kb_m,ka_m,lamb,show wzz=wz from rfl] at l g q ⊢
  --> l : … ≤ (tau_m / 2 - ∑ x ∈ Rg nn_m, eps_m * (8 / wz (zn_m x)) - ∑ x ∈ Rg nn_m, th_m x * (8 / wz (zn_m x))) * ((↑D_m + 1) ^ 2 - 1 / 4) * ∫ (x : Space), d x ^ 2 ∂nu
  --> g : (tau_m / 2 - ∑ x ∈ Rg nn_m, eps_m * (8 / wz (zn_m x)) - ∑ x ∈ Rg nn_m, th_m x * (8 / wz (zn_m x))) * (((↑D_m + 1) ^ 2 - 1 / 4) * ∫ (x : Space), d x ^ 2 ∂nu) ≤ (tau_m / 2 - ∑ x ∈ Rg nn_m, eps_m * (8 / wz (zn_m x)) - ∑ x ∈ Rg nn_m, th_m x * (8 / wz (zn_m x))) * QQ fun x => d x
  --> q : (tau_m / 2 - ∑ x ∈ Rg nn_m, eps_m * (8 / wz (zn_m x))) * QQ v = (tau_m / 2 - ∑ x ∈ Rg nn_m, eps_m * (8 / wz (zn_m x))) * …
  --> ⊢ lz_m * ∫ (x : Space), d x ^ 2 ∂nu + ((tau_m / 2 - ∑ x ∈ Rg nn_m, eps_m * (8 / wz (zn_m x))) * … + …) ≤ …
  linarith
def pv_m (a : ℕ) := ev (DE_m-am_m a) (P_m a)
def zv_m (a : ℕ) := ev (DE_m+L_m-am_m a) (ze_m a)
@[fun_prop] lemma pv_b_m (a) : BC (pv_m a) := ev_b _ _
@[fun_prop] lemma zv_b_m (a) : BC (zv_m a) := ev_b _ _
def ev_m (a : ℕ) : B1 := BC.b (f:=fun x=>Zm (q_m a-20) x*((ww x*pv_m a x:ℝ):ℂ)) (by fun_prop)
def zw_m (a : ℕ) : B1 := BC.b (f:=fun x=>Zm (q_m a-20) x*((ww x*(om x*zv_m a x):ℝ):ℂ)) (by fun_prop)
def et_m (a : ℕ) : B1 := zw_m a+∑ b∈Rg nE_m, Mb_m a b•ev_m b
lemma am_e_m (a) : am_m a=((q_m a:ℤ)-20).natAbs := df_e _ _
lemma Mb_z_m {a b} (h : q_m a≠q_m b) : Mb_m a b=0 := by
  have u i j : Sg_m i j*(2*X_m 0 a i b j+X_m 1 a i b j)=0 := by unfold Sg_m X_m; /-> ⊢ (if q_m i = q_m j then ∑ r ∈ Rg (tri (DE_m - am_m i)), P_m j r * PV_m i r else 0) * ((2 * if q_m a + q_m i = q_m b + q_m j then Xx_m 0 a i b j else 0) + if q_m a + q_m i = q_m b + q_m j then Xx_m 1 a i b j else 0) = 0 -/ split_ifs <;> first | omega | simp
  have v i j : Sg_m i j*X_m 1 i a j b=0 := by unfold Sg_m X_m; /-> ⊢ ((if q_m i = q_m j then ∑ r ∈ Rg (tri (DE_m - am_m i)), P_m j r * PV_m i r else 0) * if q_m i + q_m a = q_m j + q_m b then Xx_m 1 i a j b else 0) = 0 -/ split_ifs <;> first | omega | simp
  simp [Mb_m,u,v,show a≠b by grind]
lemma one_m (H : Facts) (v) (a : Dv v) (cs : HasCompactSupport v) : ∑ a∈Rg nE_m, (conj (ell (fun y=>v y/ww y) (et_m a))*ell (fun y=>v y/ww y) (ev_m a)).re≤tau_m/2*QQ v+∫ y, (V_m y-Vn nuc_m y)*(v y/ww y)^2 ∂nu := by
  have f0 := fa0_m H; have vb := a.bc
  --> f0 : nI_m ≤ nE_m ∧ DE_m ≤ D_m ∧ D_m ≤ DM ∧ 0 < L_m ∧ L_m ≤ 20 ∧ L_m ≤ DE_m ∧ 0 < K_m;  vb : BC v
  obtain ⟨u,hu,o⟩ := projP D_m vb
  --> u : Space → ℝ;  hu : u ∈ PP D_m;  o : Perp D_m fun x => v x - u x
  obtain ⟨y,rfl⟩ := fam_ex hu
  --> y : ℕ × ℕ → ℕ → ℝ;  hu : fam D_m D_m y ∈ PP D_m;  o : Perp D_m fun x => v x - fam D_m D_m y x
  refine le_trans ?_ (Lb_m H a cs o)
  --> ⊢ … ≤ lz_m * ∫ (x : Space), (v x - fam D_m D_m y x) ^ 2 ∂nu + ∑ μ ∈ JS D_m, NN μ.1 * (ka_m * qf (tri (D_m - μ.1)) (y μ) (LM μ.1) + ∑ A ∈ Rg nn_m, ((qf (tri (D_m - μ.1)) (y μ) fun r t => SU_m A μ.1 (ad r t)) - Res (SU_m A) (ST_m A) D_m D_m μ.1 (y μ) (y μ) / la_m A))
  let A (m : ℕ) := {a∈Rg nE_m | am_m a=m}
  have mA {m a} (h : a∈A m) : am_m a=m := (Finset.mem_filter.1 h).2
  obtain ⟨l,hl⟩ : ∃ l : ℕ×ℕ→ℕ→ℝ, ∀ μ a, l μ a=NN μ.1*∑ r∈Rg (tri (D_m-μ.1)), y μ r*PL_m a r := ⟨_,fun _ _=>rfl⟩
  have L {μ a} (h : μ∈JS D_m) (k : am_m a=μ.1) : ∫ x, Em μ x*(pv_m a x*v x) ∂nu=l μ a := by
    have := o _ (ev_mem f0.2.1 μ (P_m a))
    --> this : ∫ (x : Space), (fun x => v x - fam D_m D_m y x) x * (Em μ x * ev (DE_m - μ.1) (P_m a) x) ∂nu = 0
    simp only [hl,PL_m_eq,PL_mr,pv_m,k]; refine Eq.trans ?_ (fam_ev S0_m h D_m y DE_m (P_m a))
    --> ⊢ ∫ (x : Space), Em μ x * (ev (DE_m - μ.1) (P_m a) x * v x) ∂nu = ∫ (x : Space), 1 * fam D_m D_m y x * (Em μ x * ev (DE_m - μ.1) (P_m a) x) ∂nu
    rw [←sub_eq_zero,←integral_sub (by bi) (by bi),←this]; congr 1; ext; /-> x✝ : Space  ⊢ Em μ x✝ * (ev (DE_m - μ.1) (P_m a) x✝ * v x✝) - 1 * fam D_m D_m y x✝ * (Em μ x✝ * ev (DE_m - μ.1) (P_m a) x✝) = (fun x => v x - fam D_m D_m y x) x✝ * (Em μ x✝ * ev (DE_m - μ.1) (P_m a) x✝) -/ ring
  have r := resid (resOK H f0.2.2.1) SO_m SW_m (vb.sub (fam_b _ _ _)) o (DE_m+L_m) (fun μ t=>∑ a∈A μ.1, l μ a*ze_m a t) (-1/2) (fa8_m H).2.1
  --> r : 0 ≤ 2 * (-1 / 2) * ∫ (x : Space), om x * ((v x - fam D_m D_m y x) * fam D_m (DE_m + L_m) (fun μ t => ∑ a ∈ A μ.1, l μ a * ze_m a t) x) ∂nu + lz_m * ∫ (x : Space), (v x - fam D_m D_m y x) ^ 2 ∂nu + (-1 / 2) ^ 2 / lz_m * ∑ μ ∈ JS D_m, NN μ.1 * Res SO SW D_m (DE_m + L_m) μ.1 (fun t => ∑ a ∈ A μ.1, l μ a * ze_m a t) fun t => ∑ a ∈ A μ.1, l μ a * ze_m a t
  have e1 a (h : a∈Rg nE_m) : (conj (ell (fun y=>v y/ww y) (et_m a))*ell (fun y=>v y/ww y) (ev_m a)).re=∑ μ∈JS D_m, if am_m a=μ.1 then (∫ x, Em μ x*((om x*zv_m a x+∑ b∈A (am_m a), Mb_m a b*pv_m b x)*v x) ∂nu)*∫ x, Em μ x*(pv_m a x*v x) ∂nu else 0 := by
    have := (fa1_m H a (mr h)).1
    --> this : am_m a < L_m
    have w x : (ww x:ℂ)≠0 := by exact_mod_cast (ww_pos x).ne'
    rw [am_e_m] at this ⊢; rw [←gamE _ (by omega) (by fun_prop) (by fun_prop),←am_e_m]; unfold ell; congr 3
    --> this : (↑(q_m a) - 20).natAbs < L_m
    --> ⊢ ∫ (y : Space), (et_m a) y * ↑((fun y => v y / ww y) y) ∂nu = ∫ (x : Space), Zm (↑(q_m a) - 20) x * ↑… ∂nu
    · congr 1; ext x; have := w x
      --> x : Space;  this : ↑(ww x) ≠ 0  ⊢ (et_m a) x * ↑((fun y => v y / ww y) x) = …
      have : ∑ b∈Rg nE_m, (Mb_m a b:ℂ)*ev_m b x=Zm (q_m a-20) x*ww x*∑ b∈A (am_m a), (Mb_m a b:ℂ)*pv_m b x := by
        rw [Finset.mul_sum,Finset.sum_filter]; sc b _; by_cases e : q_m a=q_m b
        --> b : ℕ;  a✝ : b ∈ Rg nE_m;  e : q_m a = q_m b
        --> ⊢ ↑(Mb_m a b) * (ev_m b) x = if am_m b = am_m a then Zm (↑(q_m a) - 20) x * ↑(ww x) * (↑(Mb_m a b) * ↑(pv_m b x)) else 0
        · simp [am_m,e,ev_m]; /-> ⊢ ↑(Mb_m a b) * (Zm (↑(q_m b) - 20) x * (↑(ww x) * ↑(pv_m b x))) = Zm (↑(q_m b) - 20) x * ↑(ww x) * (↑(Mb_m a b) * ↑(pv_m b x)) -/ ring
        --> b : ℕ;  a✝ : b ∈ Rg nE_m;  e : ¬q_m a = q_m b
        --> ⊢ ↑(Mb_m a b) * (ev_m b) x = if am_m b = am_m a then Zm (↑(q_m a) - 20) x * ↑(ww x) * (↑(Mb_m a b) * ↑(pv_m b x)) else 0
        · simp [Mb_z_m e]
      simp [et_m,this,zw_m]; /-> ⊢ (Zm (↑(q_m a) - 20) x * (↑(ww x) * (↑(om x) * ↑(zv_m a x))) + Zm (↑(q_m a) - 20) x * ↑(ww x) * ∑ b ∈ A (am_m a), ↑(Mb_m a b) * ↑(pv_m b x)) * (↑(v x) / ↑(ww x)) = Zm (↑(q_m a) - 20) x * ((↑(om x) * ↑(zv_m a x) + ∑ b ∈ A (am_m a), ↑(Mb_m a b) * ↑(pv_m b x)) * ↑(v x)) -/ field_simp
    --> this : (↑(q_m a) - 20).natAbs < L_m
    --> ⊢ (fun y => (ev_m a) y * ↑((fun y => v y / ww y) y)) = fun x => Zm (↑(q_m a) - 20) x * ↑(pv_m a x * v x)
    · ext x; have := w x; simp [ev_m]; /-> x : Space;  this : ↑(ww x) ≠ 0  ⊢ Zm (↑(q_m a) - 20) x * (↑(ww x) * ↑(pv_m a x)) * (↑(v x) / ↑(ww x)) = Zm (↑(q_m a) - 20) x * (↑(pv_m a x) * ↑(v x)) -/ field_simp
  rw [Finset.sum_congr rfl e1,Finset.sum_comm]; simp only [←Finset.sum_filter]
  --> ⊢ ∑ x ∈ JS D_m, ∑ a ∈ Rg nE_m with am_m a = x.1, (∫ (x_1 : Space), Em x x_1 * ((om x_1 * zv_m a x_1 + ∑ b ∈ A (am_m a), Mb_m a b * pv_m b x_1) * v x_1) ∂nu) * ∫ (x_1 : Space), Em x x_1 * (pv_m a x_1 * v x_1) ∂nu ≤ …
  have e2 x : om x*((v x-fam D_m D_m y x)*fam D_m (DE_m+L_m) (fun μ t=>∑ a∈A μ.1, l μ a*ze_m a t) x)=∑ μ∈JS D_m, ∑ a∈A μ.1, l μ a*(om x*(v x-fam D_m D_m y x)*(Em μ x*zv_m a x)) := by
    generalize fam D_m D_m y x=t; simp only [fam,ev_sum,ev_mul,Finset.mul_sum]; sc; sc a h; rw [zv_m,mA h]; /-> t : ℝ;  x✝¹ : ℕ × ℕ;  x✝ : x✝¹ ∈ JS D_m;  a : ℕ;  h : a ∈ A x✝¹.1  ⊢ om x * ((v x - t) * (Em x✝¹ x * (l x✝¹ a * ev (DE_m + L_m - x✝¹.1) (ze_m a) x))) = l x✝¹ a * (om x * (v x - t) * (Em x✝¹ x * ev (DE_m + L_m - x✝¹.1) (ze_m a) x)) -/ ring
  simp only [e2] at r; rw [integral_finset_sum _ (by bi),Finset.mul_sum,Finset.mul_sum,add_right_comm,←Finset.sum_add_distrib] at r
  --> r : 0 ≤ ∑ x ∈ JS D_m, (2 * (-1 / 2) * ∫ (a : Space), ∑ a_1 ∈ A x.1, l x a_1 * (om a * (v a - fam D_m D_m y a) * (Em x a * zv_m a_1 a)) ∂nu + (-1 / 2) ^ 2 / lz_m * (NN x.1 * Res SO SW D_m (DE_m + L_m) x.1 (fun t => ∑ a ∈ A x.1, l x a * ze_m a t) fun t => ∑ a ∈ A x.1, l x a * ze_m a t)) + …
  refine (le_add_of_nonneg_right r).trans ?_; clear r e1 e2
  --> ⊢ … + (∑ x ∈ JS D_m, (2 * (-1 / 2) * ∫ (a : Space), ∑ a_1 ∈ A x.1, l x a_1 * (om a * (v a - fam D_m D_m y a) * (Em x a * zv_m a_1 a)) ∂nu + (-1 / 2) ^ 2 / lz_m * (NN x.1 * Res SO SW D_m (DE_m + L_m) x.1 (fun t => ∑ a ∈ A x.1, l x a * ze_m a t) fun t => ∑ a ∈ A x.1, l x a * ze_m a t)) + …) ≤ lz_m * ∫ (x : Space), (v x - fam D_m D_m y x) ^ 2 ∂nu + …
  rw [←add_assoc,add_comm,←Finset.sum_add_distrib]; refine add_le_add le_rfl (Finset.sum_le_sum fun μ h=>?_)
  --> μ : ℕ × ℕ;  h : μ ∈ JS D_m  ⊢ (long)
  have p := fa13_m H μ.1 (mJ.1 h).1 (y μ)
  --> p : 0 ≤ ∑ i ∈ Rg (tri (D_m - μ.1)), ∑ j ∈ Rg (tri (D_m - μ.1)), y μ i * (fun r t => Big_m μ.1 r t) i j * y μ j
  --> ⊢ (long)
  have e3 r t : (if μ.1<L_m then ∑ a∈Rg nE_m, (if am_m a=μ.1 then PL_m a r*Yv_m a t else 0) else 0)=∑ a∈A μ.1, PL_m a r*Yv_m a t := by
    rw [Finset.sum_filter]; split_ifs; rfl; /-> h✝ : ¬μ.1 < L_m  ⊢ 0 = ∑ a ∈ Rg nE_m, if am_m a = μ.1 then PL_m a r * Yv_m a t else 0 -/ exact (Finset.sum_eq_zero fun a k=>if_neg (by have := (fa1_m H a (mr k)).1; omega)).symm
  have e4 B : qf (tri (D_m-μ.1)) (y μ) (fun r t=>ST_m B μ.1 (ad r t))-qf (tri (D_m-μ.1)) (y μ) (fun r t=>if t<r then 2*Gr_m B μ.1 r t else if t=r then Gr_m B μ.1 r t else 0)=Res (SU_m B) (ST_m B) D_m D_m μ.1 (y μ) (y μ) := by
    rw [qf_tri _ _ _ fun i j=>by simp only [Gr_m,mul_comm],Res]; congr 1; unfold Gr_m; rw [qf_sum]; sc; rw [qf_one]; simp only [CU_m_eq,CU_mr]; rw [sw]; /-> x✝ : x✝¹ ∈ Rg (tri (D_m - μ.1))  ⊢ (∑ a ∈ Rg (cn x✝¹), Cc μ.1 x✝¹ a * ∑ i ∈ Rg (tri (D_m - μ.1)), y μ i * SU_m B μ.1 (ad (ci x✝¹ a) i)) * ∑ a ∈ Rg (cn x✝¹), Cc μ.1 x✝¹ a * ∑ i ∈ Rg (tri (D_m - μ.1)), y μ i * SU_m B μ.1 (ad (ci x✝¹ a) i) = cb μ.1 (tv (SU_m B) D_m μ.1 (y μ)) x✝¹ * cb μ.1 (tv (SU_m B) D_m μ.1 (y μ)) x✝¹ -/ rfl
  rw [←qf_e] at p; simp only [Big_m,e3] at p; rw [qf_sub,qf_add,qf_mul,qf_sum,qf_sum,sub_nonneg] at p; simp only [qf_sub,qf_div,e4,qf_one] at p
  --> p : ∑ x ∈ A μ.1, (∑ r ∈ Rg (tri (D_m - μ.1)), y μ r * PL_m x r) * ∑ r ∈ Rg (tri (D_m - μ.1)), y μ r * Yv_m x r ≤ ka_m * qf (tri (D_m - μ.1)) (y μ) (Lm_m μ.1) + ∑ x ∈ Rg nn_m, ((qf (tri (D_m - μ.1)) (y μ) fun r t => SU_m x μ.1 (ad r t)) - Res (SU_m x) (ST_m x) D_m D_m μ.1 (y μ) (y μ) / la_m x)
  --> ⊢ (long)
  refine le_trans (le_of_eq ?_) (mul_le_mul_of_nonneg_left p (NN_pos _).le)
  rw [Res_sum,integral_finset_sum _ (by bi)]; change ∑ a∈A μ.1, _+_=_
  rw [←mul_assoc,Finset.mul_sum,Finset.mul_sum,Finset.mul_sum,←Finset.sum_add_distrib,←Finset.sum_add_distrib]; sc a k
  --> a : ℕ;  k : a ∈ A μ.1  ⊢ (long)
  have m := mA k
  --> m : am_m a = μ.1  ⊢ (long)
  have e5 x : Em μ x*((om x*zv_m a x+∑ b∈A μ.1, Mb_m a b*pv_m b x)*v x)=om x*(v x-fam D_m D_m y x)*(Em μ x*zv_m a x)+om x*fam D_m D_m y x*(Em μ x*ev (DE_m+L_m-μ.1) (ze_m a) x)+∑ b∈A μ.1, Mb_m a b*(Em μ x*(pv_m b x*v x)) := by
    rw [add_mul,mul_add,Finset.sum_mul,Finset.mul_sum,zv_m,m]; congr 1; ring; sc; /-> x✝ : x✝¹ ∈ A μ.1  ⊢ Em μ x * (Mb_m a x✝¹ * pv_m x✝¹ x * v x) = Mb_m a x✝¹ * (Em μ x * (pv_m x✝¹ x * v x)) -/ ring
  have e6 : ∑ r∈Rg (tri (D_m-μ.1)), y μ r*Yv_m a r=NN μ.1*∑ r∈Rg (tri (D_m-μ.1)), y μ r*tv SO (DE_m+L_m) μ.1 (ze_m a) r+(∑ b∈A μ.1, ∫ x, Mb_m a b*(Em μ x*(pv_m b x*v x)) ∂nu+NN μ.1/(4*lz_m)*∑ b∈A μ.1, l μ b*Res SO SW D_m (DE_m+L_m) μ.1 (ze_m a) (ze_m b)) := by
    simp only [Yv_m_eq,Yv_mr,m,←Finset.sum_filter,show Nm_m=NN from rfl,mul_left_comm _ (NN _),←Finset.mul_sum,mul_add,Finset.sum_add_distrib]; congr 1
    --> ⊢ NN μ.1 * ∑ i ∈ Rg (tri (D_m - μ.1)), y μ i * zO_m a i = …
    · simp only [zO_m_eq,zO_mr,m,tv]
    --> ⊢ NN μ.1 * ∑ i ∈ Rg (tri (D_m - μ.1)), y μ i * ∑ a_1 ∈ Rg nE_m with am_m a_1 = μ.1, Mc_m a a_1 * PL_m a_1 i = … + …
    rw [sw,Finset.mul_sum,Finset.mul_sum,←Finset.sum_add_distrib]; sc b j
    --> b : ℕ;  j : b ∈ A μ.1
    --> ⊢ NN μ.1 * (Mc_m a b * ∑ i ∈ Rg (tri (D_m - μ.1)), y μ i * PL_m b i) = … + NN μ.1 / (4 * lz_m) * (l μ b * …)
    rw [integral_const_mul,L h (mA j),hl]; simp only [Mc_m,m,mA j,if_true,Res,cb,tv,zC_m_eq,zC_mr,zO_m_eq,zO_mr,zW_m_eq,zW_mr,show Nm_m=NN from rfl]; ring
  rw [L h m,←mul_assoc (NN _),←hl,e6,m]; simp only [e5]
  rw [integral_add (by bi) (by bi),integral_add (by bi) (by bi),integral_finset_sum _ (by bi),fam_ev SO_m h,integral_const_mul (l μ a)]; ring
lemma Sg_e_m (a b) : ∫ y, conj (ev_m a y)*ev_m b y ∂nu=(Sg_m a b:ℂ) := by
  have := Zm_i ((SV_m.m.ml (DE_m-am_m a) (P_m a)).ml (DE_m-am_m b) (P_m b)).a (S:=fun m=>∑ r∈Rg (tri (DE_m-am_m b)), P_m b r*∑ t∈Rg (tri (DE_m-am_m a)), P_m a t*SV m (ad r t)) (fun m=>by
    --> m : ℕ
    --> ⊢ ∫ (x : Space), ww x ^ 2 * ev (DE_m - am_m a) (P_m a) x * ev (DE_m - am_m b) (P_m b) x * rr x ^ m ∂nu = ∑ r ∈ Rg (tri (DE_m - am_m b)), P_m b r * ∑ t ∈ Rg (tri (DE_m - am_m a)), P_m a t * SV m (ad r t)
    rw [←((SV_m m).ml _ _).iev]; congr 1; ext; ring) (-(q_m a-20)) (q_m b-20)
  --> this : ∫ (x : Space), ↑(ww x ^ 2 * ev (DE_m - am_m a) (P_m a) x * ev (DE_m - am_m b) (P_m b) x) * (Zm (-(↑(q_m a) - 20)) x * Zm (↑(q_m b) - 20) x) ∂nu = if -(↑(q_m a) - 20) + (↑(q_m b) - 20) = 0 then ↑(∑ r ∈ Rg (tri (DE_m - am_m b)), P_m b r * ∑ t ∈ Rg (tri (DE_m - am_m a)), P_m a t * SV (-(↑(q_m a) - 20)).natAbs (ad r t)) else 0
  refine Eq.trans ?_ (this.trans ?_)
  --> ⊢ … = ∫ (x : Space), ↑(ww x ^ 2 * ev (DE_m - am_m a) (P_m a) x * ev (DE_m - am_m b) (P_m b) x) * (Zm (-(↑(q_m a) - 20)) x * Zm (↑(q_m b) - 20) x) ∂nu
  · congr 1; ext x; rw [←Zm_cj]; simp [ev_m,pv_m]; /-> x : Space  ⊢ (starRingEnd ℂ) (Zm (↑(q_m a) - 20) x) * (↑(ww x) * ↑(ev (DE_m - am_m a) (P_m a) x)) * (Zm (↑(q_m b) - 20) x * (↑(ww x) * ↑(ev (DE_m - am_m b) (P_m b) x))) = ↑(ww x) ^ 2 * ↑(ev (DE_m - am_m a) (P_m a) x) * ↑(ev (DE_m - am_m b) (P_m b) x) * ((starRingEnd ℂ) (Zm (↑(q_m a) - 20) x) * Zm (↑(q_m b) - 20) x) -/ ring
  --> ⊢ (if -(↑(q_m a) - 20) + (↑(q_m b) - 20) = 0 then ↑(∑ r ∈ Rg (tri (DE_m - am_m b)), P_m b r * ∑ t ∈ Rg (tri (DE_m - am_m a)), P_m a t * SV (-(↑(q_m a) - 20)).natAbs (ad r t)) else 0) = ↑(Sg_m a b)
  rw [Int.natAbs_neg,←am_e_m,Sg_m]; split_ifs with u v <;> try omega
  --> u : -(↑(q_m a) - 20) + (↑(q_m b) - 20) = 0;  v : q_m a = q_m b
  --> ⊢ ↑(∑ r ∈ Rg (tri (DE_m - am_m b)), P_m b r * ∑ t ∈ Rg (tri (DE_m - am_m a)), P_m a t * SV (am_m a) (ad r t)) = ↑(∑ r ∈ Rg (tri (DE_m - am_m a)), P_m b r * PV_m a r)
  · simp only [PV_m_eq,PV_mr,am_m,v]
  --> u : ¬-(↑(q_m a) - 20) + (↑(q_m b) - 20) = 0;  h✝ : ¬q_m a = q_m b  ⊢ 0 = ↑0
  · rfl
def KS_m := (Rg 81).sigma fun b=>Rg (tri (dF_m b))
def fv_m (k : Σ _:ℕ, ℕ) : B1 := BC.b (f:=fun x=>Zm (k.1-40) x*((om x*ev (dF_m k.1) (F_m k.1 k.2) x:ℝ):ℂ)) (by fun_prop)
def cw_m (k : Σ _:ℕ, ℕ) : ℝ := if k.1=40 then hc_m k.2 else 0
def KK_m {N} (x : Cfg N) : ℝ := (∑ k∈KS_m, Complex.normSq (∑ i, fv_m k (x i)-cw_m k))/2
lemma KS_s_m {M : Type} [AddCommMonoid M] (b) (h : b<81) (f : (Σ _:ℕ, ℕ)→M) : (∑ k∈KS_m, if k.1=b then f k else 0)=∑ k∈Rg (tri (dF_m b)), f ⟨b,k⟩ := by
  rw [KS_m,Finset.sum_sigma,Finset.sum_eq_single_of_mem b (by simpa) (by simp +contextual)]; /-> ⊢ (∑ s ∈ Rg (tri (dF_m b)), if ⟨b, s⟩.fst = b then f ⟨b, s⟩ else 0) = ∑ k ∈ Rg (tri (dF_m b)), f ⟨b, k⟩ -/ simp
lemma KK_b_m {N} : BC (KK_m (N:=N)) := by
  have k j : BC fun x:Cfg N=>∑ i, fv_m j (x i)-cw_m j := (BC.sum _ fun i=>bcf (at' i (fv_m j))).sub (.const _)
  exact (BC.sum _ fun j=>by simpa only [Complex.star_def,Complex.mul_conj,Complex.ofReal_re] using ((k j).mul (k j).star).re).mul (.const _)
lemma many_m (H : Facts) {N up} (Φ : BN N) (hr : star Φ=Φ) (p : PauliC up Φ) : 0≤∑ a∈Rg nE_m, Ga Φ (et_m a) (ev_m a)+∫ x, KK_m x*Complex.normSq (Φ x) ∂nuN N+(2*∑ a∈Rg nE_m, oc_m a*Sg_m a a)*ip Φ Φ := by
  have f0 := fa0_m H
  --> f0 : nI_m ≤ nE_m ∧ DE_m ≤ D_m ∧ D_m ≤ DM ∧ 0 < L_m ∧ L_m ≤ 20 ∧ L_m ≤ DE_m ∧ 0 < K_m
  have qa a (h : a<nE_m) := (fa1_m H a h).1
  --> qa : ∀ a < nE_m, am_m a < L_m
  have qi := fa2_m H
  --> qi : ∀ i < nI_m, am_m i ≤ 1
  simp only [am_m,df] at qa qi
  --> qa : ∀ a < nE_m, q_m a - 20 + (20 - q_m a) < L_m;  qi : ∀ i < nI_m, q_m i - 20 + (20 - q_m i) ≤ 1
  have qq {a i} (h : a<nE_m) (k : i<nI_m) : q_m a≤40 ∧ q_m i≤40 := by have := qa a h; have := qi i k; /-> this✝ : q_m a - 20 + (20 - q_m a) < L_m;  this : q_m i - 20 + (20 - q_m i) ≤ 1 -/ omega
  have s := sos hr p (Rg nE_m) (Rg nI_m) (Finset.range_mono f0.1) ev_m Sg_m (fun i _ j _=>Sg_e_m i j) (fun a b=>X_m 0 a.1 a.2 b.1 b.2) (fun a b=>X_m 1 a.1 a.2 b.1 b.2) KS_m fv_m cw_m (fun k a=>if k.1=q_m a.1+q_m a.2 then Z_m k.2 a.1 a.2 else 0) ?_ ?_
  rotate_left
  --> ⊢ PSD (Rg 2 ×ˢ Rg nE_m ×ˢ Rg nI_m) fun a b => (if a.1 = b.1 then (if a.1 = 0 then fun a b => X_m 0 a.1 a.2 b.1 b.2 else fun a b => X_m 1 a.1 a.2 b.1 b.2) a.2 b.2 else 0) - (if a.1 = b.1 then 2 else -2) * ∑ k ∈ KS_m, (if k.fst = q_m a.2.1 + q_m a.2.2 then Z_m k.snd a.2.1 a.2.2 else 0) * if k.fst = q_m b.2.1 + q_m b.2.2 then Z_m k.snd b.2.1 b.2.2 else 0
  · refine blocks _ _ (fun a=>q_m a.2.1+q_m a.2.2) (fun a=>2*po_m a.2.1 a.2.2+a.1) (fa10_m H) ?_ ?_ <;> simp only [Finset.mem_product,Finset.mem_range]
    --> ⊢ ∀ (a : ℕ × ℕ × ℕ), a.1 < 2 ∧ a.2.1 < nE_m ∧ a.2.2 < nI_m → q_m a.2.1 + q_m a.2.2 < 81 ∧ 2 * po_m a.2.1 a.2.2 + a.1 < 2 * sz_m (q_m a.2.1 + q_m a.2.2)
    · rintro ⟨u,a,i⟩ ⟨h,k,l⟩; have := qq k l; have := (fa12_m H _ k _ l).1; /-> u a i : ℕ;  h : (u, a, i).1 < 2;  k : (u, a, i).2.1 < nE_m;  l : (u, a, i).2.2 < nI_m;  this✝ : q_m (u, a, i).2.1 ≤ 40 ∧ q_m (u, a, i).2.2 ≤ 40;  this : po_m (u, a, i).2.1 (u, a, i).2.2 < sz_m (q_m (u, a, i).2.1 + q_m (u, a, i).2.2)  ⊢ q_m (u, a, i).2.1 + q_m (u, a, i).2.2 < 81 ∧ 2 * po_m (u, a, i).2.1 (u, a, i).2.2 + (u, a, i).1 < 2 * sz_m (q_m (u, a, i).2.1 + q_m (u, a, i).2.2) -/ omega
    rintro ⟨u,a,i⟩ ⟨h,k,l⟩ ⟨v,b,j⟩ ⟨h',k',l'⟩; simp only at *
    --> u a i : ℕ;  h : u < 2;  k : a < nE_m;  l : i < nI_m;  v b j : ℕ;  h' : v < 2;  k' : b < nE_m
    --> l' : j < nI_m  ⊢ (long)
    have := qq k l; obtain ⟨-,a1,a2,-⟩ := fa12_m H _ k _ l; obtain ⟨-,b1,b2,-⟩ := fa12_m H _ k' _ l'
    --> this : q_m a ≤ 40 ∧ q_m i ≤ 40;  a1 : ea_m (q_m a + q_m i) (po_m a i) = a
    --> a2 : ei_m (q_m a + q_m i) (po_m a i) = i;  b1 : ea_m (q_m b + q_m j) (po_m b j) = b
    --> b2 : ei_m (q_m b + q_m j) (po_m b j) = j  ⊢ (long)
    have d (n w) (h : w<2) : (2*n+w)%2=w ∧ (2*n+w)/2=n := by omega
    simp only [d _ _ h,d _ _ h',ite_zero_mul]; rw [KS_s_m _ (by omega),a1,a2]
    by_cases e : q_m a+q_m i=q_m b+q_m j
    --> e : q_m a + q_m i = q_m b + q_m j  ⊢ (long)
    · simp only [e,b1,b2,GG_m,X_m,if_true]; interval_cases u <;> simp [e]
    --> e : ¬q_m a + q_m i = q_m b + q_m j  ⊢ (long)
    · interval_cases u <;> simp [X_m,e]
  --> ⊢ PSD (Rg nE_m ×ˢ Rg nI_m) fun a b => X_m 0 (a.1, b.2).1 (a.1, b.2).2 (b.1, a.2).1 (b.1, a.2).2 + X_m 1 (a.1, b.2).1 (a.1, b.2).2 (b.1, a.2).1 (b.1, a.2).2
  · refine blocks _ _ (fun a=>q_m a.1+40-q_m a.2) (fun a=>tp_m a.1 a.2) (fa11_m H) ?_ ?_ <;> simp only [Finset.mem_product,Finset.mem_range]
    --> ⊢ ∀ (a : ℕ × ℕ), a.1 < nE_m ∧ a.2 < nI_m → q_m a.1 + 40 - q_m a.2 < 81 ∧ tp_m a.1 a.2 < tz_m (q_m a.1 + 40 - q_m a.2)
    · rintro a ⟨k,l⟩; have := qq k l; /-> a : ℕ × ℕ;  k : a.1 < nE_m;  l : a.2 < nI_m;  this : q_m a.1 ≤ 40 ∧ q_m a.2 ≤ 40 -/ exact ⟨by omega,(fa12_m H _ k _ l).2.2.2.1⟩
    rintro a ⟨k,l⟩ b ⟨k',l'⟩
    --> a : ℕ × ℕ;  k : a.1 < nE_m;  l : a.2 < nI_m;  b : ℕ × ℕ;  k' : b.1 < nE_m;  l' : b.2 < nI_m  ⊢ (long)
    have := qq k l; have := qq k' l'; obtain ⟨-,-,-,-,a1,a2⟩ := fa12_m H _ k _ l; obtain ⟨-,-,-,-,b1,b2⟩ := fa12_m H _ k' _ l'
    --> this✝ : q_m a.1 ≤ 40 ∧ q_m a.2 ≤ 40;  this : q_m b.1 ≤ 40 ∧ q_m b.2 ≤ 40
    --> a1 : ta_m (q_m a.1 + 40 - q_m a.2) (tp_m a.1 a.2) = a.1
    --> a2 : ti_m (q_m a.1 + 40 - q_m a.2) (tp_m a.1 a.2) = a.2
    --> b1 : ta_m (q_m b.1 + 40 - q_m b.2) (tp_m b.1 b.2) = b.1
    --> b2 : ti_m (q_m b.1 + 40 - q_m b.2) (tp_m b.1 b.2) = b.2  ⊢ (long)
    rw [a1,a2]; unfold X_m; split_ifs with e f <;> try omega
    --> e : q_m a.1 + q_m b.2 = q_m b.1 + q_m a.2;  f : q_m a.1 + 40 - q_m a.2 = q_m b.1 + 40 - q_m b.2
    --> ⊢ Xx_m 0 a.1 b.2 b.1 a.2 + Xx_m 1 a.1 b.2 b.1 a.2 = Xx_m 0 a.1 (ti_m (q_m a.1 + 40 - q_m a.2) (tp_m b.1 b.2)) (ta_m (q_m a.1 + 40 - q_m a.2) (tp_m b.1 b.2)) a.2 + Xx_m 1 a.1 (ti_m (q_m a.1 + 40 - q_m a.2) (tp_m b.1 b.2)) (ta_m (q_m a.1 + 40 - q_m a.2) (tp_m b.1 b.2)) a.2
    rw [f,b1,b2]; /-> e : ¬q_m a.1 + q_m b.2 = q_m b.1 + q_m a.2;  h✝ : ¬q_m a.1 + 40 - q_m a.2 = q_m b.1 + 40 - q_m b.2  ⊢ 0 + 0 = 0 -/ simp
  have e1 : (∑ k∈KS_m, ip ((∑ i, at' i (fv_m k))*Φ-cw_m k•Φ) ((∑ i, at' i (fv_m k))*Φ-cw_m k•Φ))/2=∫ x, KK_m x*Complex.normSq (Φ x) ∂nuN N := by
    simp only [ip_ap]; rw [←map_sum,II_ap,←integral_div]; refine congrArg _ (funext fun x=>?_)
    --> x : Cfg N
    --> ⊢ ((∑ x ∈ KS_m, star ((∑ i, at' i (fv_m x)) * Φ - cw_m x • Φ) * ((∑ i, at' i (fv_m x)) * Φ - cw_m x • Φ)) x).re / 2 = KK_m x * Complex.normSq (Φ x)
    rw [KK_m,div_mul_eq_mul_div,Finset.sum_mul KS_m,BoundedContinuousFunction.sum_apply,Complex.re_sum]; refine congrArg (·/(2:ℝ)) ?_; sc _ _
    --> x✝ : (_ : ℕ) × ℕ;  a✝ : x✝ ∈ KS_m
    --> ⊢ ((star ((∑ i, at' i (fv_m x✝)) * Φ - cw_m x✝ • Φ) * ((∑ i, at' i (fv_m x✝)) * Φ - cw_m x✝ • Φ)) x).re = Complex.normSq (∑ i, (fv_m x✝) (x i) - ↑(cw_m x✝)) * Complex.normSq (Φ x)
    rw [BoundedContinuousFunction.mul_apply,BoundedContinuousFunction.star_apply,Complex.star_def,←Complex.normSq_eq_conj_mul_self,Complex.ofReal_re,←map_mul]; congr 1; /-> ⊢ ((∑ i, at' i (fv_m x✝)) * Φ - cw_m x✝ • Φ) x = (∑ i, (fv_m x✝) (x i) - ↑(cw_m x✝)) * Φ x -/ simp [sub_mul]
  obtain ⟨g,hg⟩ : ∃ g : ℕ→ℕ→B1, ∀ a i, ∑ k∈KS_m, (if k.1=q_m a+q_m i then Z_m k.2 a i else 0)•fv_m k=g a i := ⟨_,fun _ _=>rfl⟩
  have G {a i} (h : a<nE_m) (k : i<nI_m) (c d) (e : c=a∧d=i∨c=i∧d=a) x : g a i x*conj (ev_m d x)=Zm (q_m c-20) x*((ww x*(om x*ev (DE_m+L_m-am_m c) (cnv (dF_m (q_m a+q_m i)+2*jz_m c d) (cnv (dF_m (q_m a+q_m i)) (gz_m a i) (2*jz_m c d+1) (Rho (jz_m c d))) (DE_m-am_m d) (P_m d)) x):ℝ):ℂ) := by
    have := qa a h; have := qi i k
    --> this✝ : q_m a - 20 + (20 - q_m a) < L_m;  this : q_m i - 20 + (20 - q_m i) ≤ 1
    have : g a i x=Zm ((q_m a+q_m i:ℕ)-40) x*((om x*ev (dF_m (q_m a+q_m i)) (gz_m a i) x:ℝ):ℂ) := by
      rw [←hg]; simp only [ite_smul,zero_smul]; rw [KS_s_m _ (by omega)]; unfold gz_m; simp [ev_sum,ev_mul,Finset.mul_sum,fv_m]; sc; /-> x✝ : x✝¹ ∈ Rg (tri (dF_m (q_m a + q_m i)))  ⊢ ↑(Z_m x✝¹ a i) * (Zm (↑(q_m a) + ↑(q_m i) - 40) x * (↑(om x) * ↑(ev (dF_m (q_m a + q_m i)) (F_m (q_m a + q_m i) x✝¹) x))) = Zm (↑(q_m a) + ↑(q_m i) - 40) x * (↑(om x) * (↑(Z_m x✝¹ a i) * ↑(ev (dF_m (q_m a + q_m i)) (F_m (q_m a + q_m i) x✝¹) x))) -/ ring
    have z := Zm_m ((q_m a+q_m i:ℕ)-40) (-(q_m d-20)) (q_m c-20) (jz_m c d) x (by grind) (by simp only [jz_m,am_m,df_e]; /-> ⊢ ((↑(q_m c + q_m d) - ↑40).natAbs + (↑(q_m d) - ↑20).natAbs - (↑(q_m c) - ↑20).natAbs) / 2 = ((↑(q_m a + q_m i) - 40).natAbs + (-(↑(q_m d) - 20)).natAbs - (↑(q_m c) - 20).natAbs) / 2 -/ rcases e with ⟨rfl,rfl⟩|⟨rfl,rfl⟩ <;> omega)
    --> z : Zm (↑(q_m a + q_m i) - 40) x * Zm (-(↑(q_m d) - 20)) x = Zm (↑(q_m c) - 20) x * ↑(rr x) ^ jz_m c d
    rw [this,ev_cnv _ _ _ _ _ _ (by simp only [jz_m,am_m,dF_m,df]; rcases e with ⟨rfl,rfl⟩|⟨rfl,rfl⟩ <;> omega),ev_cnv _ _ _ _ _ _ (by omega),ev_Rho]
    --> ⊢ Zm (↑(q_m a + q_m i) - 40) x * ↑(om x * ev (dF_m (q_m a + q_m i)) (gz_m a i) x) * (starRingEnd ℂ) ((ev_m d) x) = Zm (↑(q_m c) - 20) x * ↑(ww x * (om x * (ev (dF_m (q_m a + q_m i)) (gz_m a i) x * rr x ^ jz_m c d * ev (DE_m - am_m d) (P_m d) x)))
    simp only [ev_m,BC.b_ap,map_mul,Zm_cj,Complex.conj_ofReal,pv_m]; rw [mul_mul_mul_comm,z]; push_cast; /-> ⊢ Zm (↑(q_m c) - 20) x * ↑(rr x) ^ jz_m c d * (↑(om x) * ↑(ev (dF_m (q_m a + q_m i)) (gz_m a i) x) * (↑(ww x) * ↑(ev (DE_m - am_m d) (P_m d) x))) = Zm (↑(q_m c) - 20) x * (↑(ww x) * (↑(om x) * (↑(ev (dF_m (q_m a + q_m i)) (gz_m a i) x) * ↑(rr x) ^ jz_m c d * ↑(ev (DE_m - am_m d) (P_m d) x)))) -/ ring
  have Z a (h : a∈Rg nE_m) : zw_m a=(2:ℝ)•(∑ i∈Rg nI_m, g a i*star (ev_m i)-if a<nI_m then ∑ b∈Rg nE_m, g b a*star (ev_m b) else 0) := by
    ext x; have u i (k : i∈Rg nI_m) := G (mr h) (mr k) a i (by simp) x
    --> x : Space
    --> u : ∀ i ∈ Rg nI_m, (g a i) x * (starRingEnd ℂ) ((ev_m i) x) = Zm (↑(q_m a) - 20) x * ↑(ww x * (om x * ev (DE_m + L_m - am_m a) (cnv (dF_m (q_m a + q_m i) + 2 * jz_m a i) (cnv (dF_m (q_m a + q_m i)) (gz_m a i) (2 * jz_m a i + 1) (Rho (jz_m a i))) (DE_m - am_m i) (P_m i)) x))
    --> ⊢ (zw_m a) x = (2 • …) x
    simp only [zw_m,BC.b_ap,zv_m,funext (ze_m_eq a)]; unfold ze_mr; split_ifs with k
    --> k : a < nI_m  ⊢ (long)
    · have v b (l : b∈Rg nE_m) := G (mr l) k a b (by simp) x
      --> v : ∀ b ∈ Rg nE_m, (g b a) x * (starRingEnd ℂ) ((ev_m b) x) = Zm (↑(q_m a) - 20) x * ↑(ww x * (om x * ev (DE_m + L_m - am_m a) (cnv (dF_m (q_m b + q_m a) + 2 * jz_m a b) (cnv (dF_m (q_m b + q_m a)) (gz_m b a) (2 * jz_m a b + 1) (Rho (jz_m a b))) (DE_m - am_m b) (P_m b)) x))
      --> ⊢ (long)
      simp only [BoundedContinuousFunction.smul_apply,BoundedContinuousFunction.sub_apply,BoundedContinuousFunction.sum_apply,BoundedContinuousFunction.mul_apply,BoundedContinuousFunction.star_apply,Complex.star_def]
      rw [Finset.sum_congr rfl u,Finset.sum_congr rfl v,ev_sub,ev_mul,ev_mul,ev_sum,ev_sum]; push_cast; simp only [←Finset.mul_sum,Complex.real_smul]; unfold cnv g1_m g2_m; push_cast; ring
    --> k : ¬a < nI_m
    --> ⊢ Zm (↑(q_m a) - 20) x * ↑(ww x * (om x * ev (DE_m + L_m - am_m a) (fun t => (2 * ∑ i ∈ Rg nI_m, ∑ r ∈ Rg (tri (dF_m (q_m a + q_m i) + 2 * jz_m a i)), if bb r ≤ bb t ∧ cc r ≤ cc t ∧ dg t < dg r + (DE_m - am_m i) then g1_m a i r * P_m i (ix (bb t - bb r) (cc t - cc r)) else 0) - 0) x)) = (2 • (… - 0)) x
    · simp only [sub_zero,BoundedContinuousFunction.smul_apply,BoundedContinuousFunction.sum_apply,BoundedContinuousFunction.mul_apply,BoundedContinuousFunction.star_apply,Complex.star_def]
      --> ⊢ Zm (↑(q_m a) - 20) x * ↑(ww x * (om x * ev (DE_m + L_m - am_m a) (fun t => 2 * …) x)) = 2 • ∑ i ∈ Rg nI_m, (g a i) x * (starRingEnd ℂ) ((ev_m i) x)
      rw [Finset.sum_congr rfl u,ev_mul,ev_sum]; push_cast; simp only [←Finset.mul_sum,Complex.real_smul]; unfold cnv g1_m; push_cast; ring
  have R (f : ℕ→ℝ) : (∑ a∈Rg nE_m, if a<nI_m then f a else 0)=∑ a∈Rg nI_m, f a := by rw [←Finset.sum_filter]; congr 1; ext; simp; /-> ⊢ a✝ < nI_m → a✝ < nE_m -/ omega
  have e2 : 2*∑ a∈Rg nE_m×ˢRg nI_m, (Ga Φ (g a.1 a.2*star (ev_m a.2)) (ev_m a.1)-Ga Φ (g a.1 a.2*star (ev_m a.1)) (ev_m a.2))=∑ a∈Rg nE_m, Ga Φ (zw_m a) (ev_m a) := by
    rw [Finset.sum_sub_distrib,Finset.sum_product,Finset.sum_product_right,←R,←Finset.sum_sub_distrib,Finset.mul_sum]; sc a h; rw [Z a h]; /-> a : ℕ;  h : a ∈ Rg nE_m  ⊢ 2 * (∑ y ∈ Rg nI_m, ((Ga Φ) (g (a, y).1 (a, y).2 * star (ev_m (a, y).2))) (ev_m (a, y).1) - if a < nI_m then ∑ x ∈ Rg nE_m, ((Ga Φ) (g (x, a).1 (x, a).2 * star (ev_m (x, a).1))) (ev_m (x, a).2) else 0) = ((Ga Φ) (2 • (∑ i ∈ Rg nI_m, g a i * star (ev_m i) - if a < nI_m then ∑ b ∈ Rg nE_m, g b a * star (ev_m b) else 0))) (ev_m a) -/ split_ifs <;> simp
  simp only [hg] at s; rw [e1,e2] at s
  --> s : 0 ≤ ∫ (x : Cfg N), KK_m x * Complex.normSq (Φ x) ∂nuN N + ∑ a ∈ Rg nE_m, ((Ga Φ) (zw_m a)) (ev_m a) + ∑ a ∈ Rg nE_m ×ˢ Rg nI_m, ∑ b ∈ Rg nE_m ×ˢ Rg nI_m, (Sg_m a.2 b.2 * (2 * X_m 0 a.1 a.2 b.1 b.2 + X_m 1 a.1 a.2 b.1 b.2) * ((Ga Φ) (ev_m a.1)) (ev_m b.1) + Sg_m a.1 b.1 * X_m 1 a.1 a.2 b.1 b.2 * ((Ga Φ) (ev_m a.2)) (ev_m b.2))
  have e3 : ∑ a∈Rg nE_m, ∑ b∈Rg nE_m, Mb_m a b*Ga Φ (ev_m b) (ev_m a)=∑ a∈Rg nE_m×ˢRg nI_m, ∑ b∈Rg nE_m×ˢRg nI_m, (Sg_m a.2 b.2*(2*X_m 0 a.1 a.2 b.1 b.2+X_m 1 a.1 a.2 b.1 b.2)*Ga Φ (ev_m a.1) (ev_m b.1)+Sg_m a.1 b.1*X_m 1 a.1 a.2 b.1 b.2*Ga Φ (ev_m a.2) (ev_m b.2))-∑ a∈Rg nE_m, oc_m a*Ga Φ (ev_m a) (ev_m a) := by
    simp only [Mb_m,sub_mul,add_mul,Finset.sum_add_distrib,Finset.sum_sub_distrib]; congr 1; congr 1
    --> ⊢ ∑ x ∈ Rg nE_m, ∑ x_1 ∈ Rg nE_m, (∑ i ∈ Rg nI_m, ∑ j ∈ Rg nI_m, Sg_m i j * (2 * X_m 0 x i x_1 j + X_m 1 x i x_1 j)) * ((Ga Φ) (ev_m x_1)) (ev_m x) = ∑ x ∈ Rg nE_m ×ˢ Rg nI_m, ∑ x_1 ∈ Rg nE_m ×ˢ Rg nI_m, Sg_m x.2 x_1.2 * (2 * X_m 0 x.1 x.2 x_1.1 x_1.2 + X_m 1 x.1 x.2 x_1.1 x_1.2) * ((Ga Φ) (ev_m x.1)) (ev_m x_1.1)
    · simp only [Finset.sum_product,Finset.sum_mul]; sc a _; rw [Finset.sum_comm]; /-> a : ℕ;  a✝ : a ∈ Rg nE_m  ⊢ ∑ y ∈ Rg nI_m, ∑ x ∈ Rg nE_m, ∑ i ∈ Rg nI_m, Sg_m y i * (2 * X_m 0 a y x i + X_m 1 a y x i) * ((Ga Φ) (ev_m x)) (ev_m a) = ∑ x ∈ Rg nI_m, ∑ x_1 ∈ Rg nE_m, ∑ x_2 ∈ Rg nI_m, Sg_m x x_2 * (2 * X_m 0 a x x_1 x_2 + X_m 1 a x x_1 x_2) * ((Ga Φ) (ev_m a)) (ev_m x_1) -/ simp only [Ga_c Φ (ev_m a)]
    --> ⊢ ∑ x ∈ Rg nE_m, ∑ x_1 ∈ Rg nE_m, (if x < nI_m ∧ x_1 < nI_m then ∑ c ∈ Rg nE_m, ∑ d ∈ Rg nE_m, Sg_m c d * X_m 1 c x d x_1 else 0) * ((Ga Φ) (ev_m x_1)) (ev_m x) = ∑ x ∈ Rg nE_m ×ˢ Rg nI_m, ∑ x_1 ∈ Rg nE_m ×ˢ Rg nI_m, Sg_m x.1 x_1.1 * X_m 1 x.1 x.2 x_1.1 x_1.2 * ((Ga Φ) (ev_m x.2)) (ev_m x_1.2)
    · simp only [ite_and,ite_mul,zero_mul,Finset.sum_ite_irrel,Finset.sum_const_zero,R,Finset.sum_product_right,Finset.sum_mul]; sc a _; rw [Finset.sum_comm]; /-> a : ℕ;  a✝ : a ∈ Rg nI_m  ⊢ ∑ y ∈ Rg nE_m, ∑ x ∈ Rg nI_m, ∑ i ∈ Rg nE_m, Sg_m y i * X_m 1 y a i x * ((Ga Φ) (ev_m x)) (ev_m a) = ∑ x ∈ Rg nE_m, ∑ x_1 ∈ Rg nI_m, ∑ x_2 ∈ Rg nE_m, Sg_m x x_2 * X_m 1 x a x_2 x_1 * ((Ga Φ) (ev_m a)) (ev_m x_1) -/ simp only [Ga_c Φ (ev_m a)]
    --> ⊢ ∑ x ∈ Rg nE_m, ∑ x_1 ∈ Rg nE_m, (if x = x_1 then oc_m x else 0) * ((Ga Φ) (ev_m x_1)) (ev_m x) = …
    · sc a h; /-> a : ℕ;  h : a ∈ Rg nE_m  ⊢ ∑ x ∈ Rg nE_m, (if a = x then oc_m a else 0) * ((Ga Φ) (ev_m x)) (ev_m a) = oc_m a * ((Ga Φ) (ev_m a)) (ev_m a) -/ simp [mr h]
  have e4 : ∑ a∈Rg nE_m, oc_m a*Ga Φ (ev_m a) (ev_m a)≤(2*∑ a∈Rg nE_m, oc_m a*Sg_m a a)*ip Φ Φ := by
    rw [Finset.mul_sum,Finset.sum_mul]; /-> ⊢ ∑ a ∈ Rg nE_m, oc_m a * ((Ga Φ) (ev_m a)) (ev_m a) ≤ ∑ i ∈ Rg nE_m, 2 * (oc_m i * Sg_m i i) * (ip Φ) Φ -/ exact Finset.sum_le_sum fun a h=>(mul_le_mul_of_nonneg_left (pauli1 p _ (Sg_e_m a a)) (fa1_m H a (mr h)).2).trans_eq (by ring)
  simp only [et_m,map_add,map_sum,map_smul,LinearMap.add_apply,LinearMap.sum_apply,LinearMap.smul_apply,smul_eq_mul,Finset.sum_add_distrib]; /-> ⊢ 0 ≤ ∑ x ∈ Rg nE_m, ((Ga Φ) (zw_m x)) (ev_m x) + ∑ x ∈ Rg nE_m, ∑ x_1 ∈ Rg nE_m, Mb_m x x_1 * ((Ga Φ) (ev_m x_1)) (ev_m x) + … + … -/ linarith
lemma bd_m (H : Facts) (N up : ℕ) (hN : Ne_m=N) : Bd N up tau_m nuc_m En_m := by
  refine assemble up _ _ _ _ _ et_m ev_m V_m V_b_m KK_m KK_b_m (one_m H) (many_m H) fun x hx=>?_
  --> x : Cfg N;  hx : ∀ (i j : Fin N), i ≠ j → x i ≠ x j
  --> ⊢ KK_m x + ∑ i, V_m (x i) + 2 * ∑ a ∈ Rg nE_m, oc_m a * Sg_m a a + En_m ≤ Vee x
  have k := kern x L_m (fa0_m H).2.2.2.2.1 pk_m F_m (fa3_m H)
  --> k : ∑ b ∈ Rg 81, ∑ k ∈ Rg (tri (L_m - df b 40)), Complex.normSq (∑ a, Zm (↑b - 40) (x a) * ↑(om (x a) * ev (L_m - df b 40) (F_m b k) (x a))) ≤ ∑ a, ∑ c, om (x a) * om (x c) * ∑ n ∈ Rg L_m, pk_m n * dotS (x a) (x c) ^ n
  rw [half _ fun i j=>by rw [dotS_c,mul_comm (om _)]] at k
  --> k : … ≤ 2 * ∑ i, ∑ j < i, om (x i) * om (x j) * ∑ n ∈ Rg L_m, pk_m n * dotS (x i) (x j) ^ n + ∑ i, om (x i) * om (x i) * ∑ n ∈ Rg L_m, pk_m n * dotS (x i) (x i) ^ n
  have v : ∑ i, ∑ j∈Finset.Iio i, om (x i)*om (x j)*∑ n∈Rg L_m, pk_m n*dotS (x i) (x j)^n≤Vee x := Finset.sum_le_sum fun i _=>Finset.sum_le_sum fun j h=>by
    --> i : Fin N;  x✝ : i ∈ Finset.univ;  j : Fin N;  h : j ∈ Finset.Iio i
    --> ⊢ om (x i) * om (x j) * ∑ n ∈ Rg L_m, pk_m n * dotS (x i) (x j) ^ n ≤ 1 / ‖x i - x j‖
    have d := norm_sub_pos_iff.2 (hx i j (Finset.mem_Iio.1 h).ne')
    --> d : 0 < ‖x i - x j‖
    have e := dotS_e (x i) (x j); have := om_pos (x i); have := om_pos (x j)
    --> e : 2 - 2 * dotS (x i) (x j) = (om (x i) * om (x j) * ‖x i - x j‖) ^ 2;  this✝ : 0 < om (x i)
    --> this : 0 < om (x j)
    obtain ⟨n,hn,-,w1,-,w⟩ := cell H (w:=dotS (x i) (x j)+1) (by linarith [dotS_l (x i) (x j)]) (by nlinarith [sq_nonneg (om (x i)*om (x j)*‖x i-x j‖)])
    --> n : ℕ;  hn : n < NC;  w1 : wl n ≤ dotS (x i) (x j) + 1;  w : |dotS (x i) (x j) + 1 - wm n| ≤ 1 / ↑NC
    have u := le_of_abs_le (up_n_m H 2 w)
    --> u : up_m 2 (dotS (x i) (x j) + 1 - 1) - cv_m 2 n ≤ cr_m 2 n
    rw [show up_m 2 (dotS (x i) (x j)+1-1)=∑ n∈Rg L_m, pk_m n*dotS (x i) (x j)^n from Finset.sum_congr rfl fun c h=>by simp [uc_m,mr h]] at u
    --> u : ∑ n ∈ Rg L_m, pk_m n * dotS (x i) (x j) ^ n - cv_m 2 n ≤ cr_m 2 n
    generalize ∑ n∈Rg L_m, pk_m n*dotS (x i) (x j)^n=s at *
    --> s : ℝ;  u : s - cv_m 2 n ≤ cr_m 2 n  ⊢ om (x i) * om (x j) * s ≤ 1 / ‖x i - x j‖
    rw [le_div_iff₀ d]; by_cases z : s≤0; nlinarith [(by positivity : 0<om (x i)*om (x j)*‖x i-x j‖)]
    --> z : ¬s ≤ 0  ⊢ om (x i) * om (x j) * s * ‖x i - x j‖ ≤ 1
    rw [mul_right_comm,mul_comm]
    --> ⊢ s * (om (x i) * om (x j) * ‖x i - x j‖) ≤ 1
    exact (mul_le_mul (by linarith) (Real.le_sqrt_of_sq_le (by linarith)) (by positivity) (by linarith)).trans (fa4_m H n hn)
  simp only [dotS_s,one_pow,mul_one,←sq,om_sq,←Finset.sum_mul] at k
  --> k : … ≤ … + (∑ i, ww (x i)) * ∑ x ∈ Rg L_m, pk_m x
  have e j : Complex.normSq (∑ i, fv_m j (x i)-cw_m j)=Complex.normSq (∑ i, fv_m j (x i))+if j.1=40 then hc_m j.2^2-2*(hc_m j.2*(∑ i, fv_m j (x i)).re) else 0 := by
    generalize ∑ i, fv_m j (x i)=z; unfold cw_m; split_ifs <;> simp [Complex.normSq_apply]; /-> z : ℂ;  h✝ : j.fst = 40  ⊢ (z.re - hc_m j.snd) * (z.re - hc_m j.snd) + z.im * z.im = z.re * z.re + z.im * z.im + (hc_m j.snd ^ 2 - 2 * (hc_m j.snd * z.re)) -/ ring
  have f : ∑ k∈Rg (tri (dF_m 40)), hc_m k*(∑ i, fv_m ⟨40,k⟩ (x i)).re=∑ i, om (x i)*ev L_m H_m (x i) := by
    unfold H_m; simp only [ev_sum,ev_mul]; rw [sw]; /-> ⊢ … = ∑ a ∈ Rg (tri (dF_m 40)), hc_m a * ∑ i, om (x i) * ev L_m (F_m 40 a) (x i) -/ simp [fv_m,Zm,dF_m,df]
  simp only [KK_m,e,V_m,Finset.sum_add_distrib]; rw [KS_s_m 40 (by omega),KS_m,Finset.sum_sigma]
  --> ⊢ (∑ a ∈ Rg 81, ∑ s ∈ Rg (tri (dF_m a)), Complex.normSq (∑ i, (fv_m ⟨a, s⟩) (x i)) + ∑ k ∈ Rg (tri (dF_m 40)), (hc_m ⟨40, k⟩.snd ^ 2 - 2 * (hc_m ⟨40, k⟩.snd * (∑ i, (fv_m ⟨40, k⟩) (x i)).re))) / 2 + (∑ x_1, (om (x x_1) * ev L_m H_m (x x_1) - p1_m / 2 * ww (x x_1)) + ∑ x, nuu_m) + … + En_m ≤ Vee x
  simp only [Finset.sum_sub_distrib,←Finset.mul_sum,f,En_m,hN,p1_m,Finset.sum_const,Finset.card_univ,Fintype.card_fin,nsmul_eq_mul]
  --> ⊢ (… + (∑ x ∈ Rg (tri (dF_m 40)), hc_m x ^ 2 - 2 * ∑ i, om (x i) * ev L_m H_m (x i))) / 2 + (∑ i, om (x i) * ev L_m H_m (x i) - (∑ n ∈ Rg L_m, pk_m n) / 2 * ∑ i, ww (x i) + ↑N * nuu_m) + … + (-↑N * nuu_m - (∑ x ∈ Rg (tri (dF_m 40)), hc_m x ^ 2) / 2 - 2 * ∑ a ∈ Rg nE_m, oc_m a * Sg_m a a) ≤ Vee x
  simp only [fv_m,BC.b_ap,dF_m]; /-> ⊢ (∑ a ∈ Rg 81, ∑ s ∈ Rg (tri (L_m - df a 40)), Complex.normSq (∑ i, Zm (↑a - 40) (x i) * ↑(om (x i) * ev (L_m - df a 40) (F_m a s) (x i))) + (∑ x ∈ Rg (tri (L_m - df 40 40)), hc_m x ^ 2 - …)) / 2 + … + … + (-↑N * nuu_m - (∑ x ∈ Rg (tri (L_m - df 40 40)), hc_m x ^ 2) / 2 - …) ≤ Vee x -/ linarith
end
end

section
open MeasureTheory Filter Topology ComplexConjugate Numerics
set_option maxHeartbeats 1000000
set_option maxRecDepth 10000
noncomputable section
def up_s (p : ℕ) (y : ℝ) : ℝ := ∑ c∈Rg (uk_s p), uc_s p c*y^c
lemma up_n_s (H : Facts) (p) {n} {w : ℝ} (h : |w-wm n|≤1/NC) : |up_s p (w-1)-cv_s p n|≤cr_s p n :=
  encl (uk_s p) (by have := fa0_s H; unfold uk_s; split <;> omega) (uc_s p) (y0:=wm n-1) (by simpa using h)
lemma fl_e_s (p) (h : p<2) (D) (k : K_s≤D) (z : 0<D) (x) : ev D (fl_s p) x=up_s p (yy x) := by
  rw [ev_box,Finset.sum_eq_single_of_mem 0 (by simpa) (by simp +contextual [fl_s]),up_s,uk_s,if_pos h,pow_zero,one_mul,←Finset.sum_subset (Finset.range_mono k) (by intro c _ n; rw [Finset.mem_range] at n; /-> c : ℕ;  a✝ : c ∈ Rg D;  n : ¬c < K_s  ⊢ (if 0 + c < D then fl_s p (ix 0 c) else 0) * yy x ^ c = 0 -/ simp [fl_s,n])]
  --> ⊢ ∑ x_1 ∈ Rg K_s, (if 0 + x_1 < D then fl_s p (ix 0 x_1) else 0) * yy x ^ x_1 = ∑ c ∈ Rg K_s, uc_s p c * yy x ^ c
  sc c a; /-> c : ℕ;  a : c ∈ Rg K_s  ⊢ (if 0 + c < D then fl_s p (ix 0 c) else 0) * yy x ^ c = uc_s p c * yy x ^ c -/ simp [fl_s,mr a,(mr a).trans_le k]
def U_s (A : ℕ) (x : Space) : ℝ := sh_s A*ev (K_s+L_s) Qp_s x-Zs_s A*ev K_s (fl_s 0) x*(dz (zn_s A) x)⁻¹
def V_s (x : Space) : ℝ := om x*ev L_s H_s x-p1_s/2*ww x+nuu_s
lemma V_b_s : BC V_s := by unfold V_s; /-> ⊢ BC fun x => om x * ev L_s H_s x - p1_s / 2 * ww x + nuu_s -/ fun_prop
def nuc_s : List (ℝ×Space) := (List.range nn_s).map fun A=>(Zn_s A,ax (zn_s A))
lemma loc_s (H : Facts) (x) (hx : ∀ A, 0<dz (zn_s A) x) : ∑ A∈Rg nn_s, (U_s A x-eps_s*(dz (zn_s A) x)⁻¹^2)≤(V_s x-Vn nuc_s x)/ww x^2 ∧ 0≤∑ A∈Rg nn_s, (U_s A x+th_s A*(dz (zn_s A) x)⁻¹^2)+MM_s := by
  have f0 := fa0_s H
  --> f0 : nI_s ≤ nE_s ∧ DE_s ≤ D_s ∧ D_s ≤ DM ∧ 0 < L_s ∧ L_s ≤ 20 ∧ L_s ≤ DE_s ∧ 0 < K_s
  have wp := ww_pos x
  --> wp : 0 < ww x
  obtain ⟨n,hn,w0,w1,w2,w⟩ := cell H wp.le (ww_le x)
  --> n : ℕ;  hn : n < NC;  w0 : 0 ≤ wl n;  w1 : wl n ≤ ww x;  w2 : ww x ≤ wl (n + 1)
  --> w : |ww x - wm n| ≤ 1 / ↑NC
  have u p : |up_s p (yy x)-cv_s p n|≤cr_s p n := up_n_s H p w
  have hx' : |xx x|≤xm n := Real.abs_le_sqrt (by
    --> ⊢ xx x ^ 2 ≤ wl (n + 1) * (2 - wl n)
    have := rr_eq x; unfold rr yy at this
    --> this : 1 - xx x ^ 2 - (ww x - 1) ^ 2 = (ww x * x.ofLp 0) ^ 2 + (ww x * x.ofLp 1) ^ 2
    nlinarith [mul_le_mul w2 (sub_le_sub_left w1 2) (by linarith [ww_le x]) (by linarith),sq_nonneg (ww x*x 0),sq_nonneg (ww x*x 1)])
  have hH : |ev L_s H_s x-cv_s 3 n|≤hr_s n := by
    have : ev L_s H_s x=∑ b∈Rg (L_s-1+1), xx x^b*up_s (b+3) (yy x) := by rw [ev_box,Nat.sub_add_cancel (by omega)]; sc b _; /-> b : ℕ;  a✝ : b ∈ Rg L_s  ⊢ xx x ^ b * ∑ c ∈ Rg L_s, (if b + c < L_s then H_s (ix b c) else 0) * yy x ^ c = xx x ^ b * up_s (b + 3) (yy x) -/ simp [up_s,uk_s,uc_s,show ¬b+3<2 by omega,show ¬b+3≤1 by omega]
    rw [this,Finset.sum_range_succ',add_sub_assoc,add_comm,pow_zero,one_mul]
    --> ⊢ |up_s (0 + 3) (yy x) - cv_s 3 n + ∑ k ∈ Rg (L_s - 1), xx x ^ (k + 1) * up_s (k + 1 + 3) (yy x)| ≤ hr_s n
    refine norm_add_le_of_le (E:=ℝ) (u 3) (norm_sum_le_of_le _ fun b _=>norm_mul_le_of_le (by rw [norm_pow]; gcongr; exact hx') ?_)
    --> b : ℕ;  x✝ : b ∈ Rg (L_s - 1)
    --> ⊢ ‖up_s (b + 1 + 3) (yy x)‖ ≤ |cv_s (b + 1 + 3) n| + cr_s (b + 1 + 3) n
    exact norm_le_norm_add_const_of_dist_le (u _)
  have hd A : dl_s A n≤dz (zn_s A) x := by
    refine Real.sqrt_le_sqrt (max_le (Real.sqrt_pos.1 (hx A)).le ?_)
    --> ⊢ 2 - 2 * (|Ax_s A| * |xm n| + Ay_s A * (wm n - 1) + |Ay_s A| * (1 / ↑NC)) ≤ 2 - 2 * (wz (zn_s A) * zn_s A * xx x + (wz (zn_s A) - 1) * yy x)
    show _≤2-2*(Ax_s A*xx x+Ay_s A*(ww x-1))
    --> ⊢ … ≤ 2 - 2 * (Ax_s A * xx x + Ay_s A * (ww x - 1))
    have a := le_of_abs_le (norm_mul_le_of_le (le_refl ‖Ax_s A‖) (a₂:=xx x) (hx'.trans (le_abs_self _)))
    --> a : Ax_s A * xx x ≤ ‖Ax_s A‖ * |xm n|
    have b := le_of_abs_le (norm_mul_le_of_le (le_refl ‖Ay_s A‖) (a₂:=ww x-wm n) w)
    --> b : Ay_s A * (ww x - wm n) ≤ ‖Ay_s A‖ * (1 / ↑NC)
    simp only [Real.norm_eq_abs] at a b; /-> a : Ax_s A * xx x ≤ |Ax_s A| * |xm n|;  b : Ay_s A * (ww x - wm n) ≤ |Ay_s A| * (1 / ↑NC) -/ linarith
  have ws : |ww x^2-wm n^2|≤1/NC*(2*wm n+1/NC) := by
    have := nmul w w; rw [abs_of_nonneg (a:=wm n) (by unfold wm; positivity)] at this; rw [sq,sq]; linarith
  have he : |om x-up_s 0 (yy x)*ww x^2-ec_s n|≤er_s n := by
    have a := abs_le.1 (nmul (u 0) ws); have b := Real.sqrt_le_sqrt w1; have c := Real.sqrt_le_sqrt w2
    --> a : -(|cv_s 0 n| * (1 / ↑NC * (2 * wm n + 1 / ↑NC)) + cr_s 0 n * (|wm n ^ 2| + 1 / ↑NC * (2 * wm n + 1 / ↑NC))) ≤ up_s 0 (yy x) * ww x ^ 2 - cv_s 0 n * wm n ^ 2 ∧ up_s 0 (yy x) * ww x ^ 2 - cv_s 0 n * wm n ^ 2 ≤ |cv_s 0 n| * (1 / ↑NC * (2 * wm n + 1 / ↑NC)) + cr_s 0 n * (|wm n ^ 2| + 1 / ↑NC * (2 * wm n + 1 / ↑NC))
    --> b : √(wl n) ≤ √(ww x);  c : √(ww x) ≤ √(wl (n + 1))
    unfold ec_s er_s om; rw [abs_le]; constructor <;> linarith [a.1,a.2]
  obtain ⟨e0,-,-,s1,-⟩ := fa8_s H
  --> e0 : 0 < eps_s;  s1 : ∑ A ∈ Rg nn_s, sh_s A = 1
  have hU : ∑ A∈Rg nn_s, U_s A x=up_s 0 (yy x)*ev L_s H_s x+up_s 1 (yy x)-up_s 0 (yy x)*∑ A∈Rg nn_s, Zs_s A*(dz (zn_s A) x)⁻¹ := by
    simp only [U_s]; rw [Finset.sum_sub_distrib,←Finset.sum_mul,s1,one_mul,show Qp_s=fun t=>cnv K_s (fl_s 0) L_s H_s t+fl_s 1 t from rfl,ev_add,ev_cnv _ _ _ _ _ _ (by omega),fl_e_s 0,fl_e_s 1,Finset.mul_sum]
    --> ⊢ … - ∑ x_1 ∈ Rg nn_s, Zs_s x_1 * up_s 0 (yy x) * (dz (zn_s x_1) x)⁻¹ = up_s 0 (yy x) * ev L_s H_s x + up_s 1 (yy x) - ∑ i ∈ Rg nn_s, up_s 0 (yy x) * (Zs_s i * (dz (zn_s i) x)⁻¹)
    congr 1; sc; ring; all_goals omega
  have hV : Vn nuc_s x=om x*∑ A∈Rg nn_s, Zs_s A*(dz (zn_s A) x)⁻¹ := by
    rw [Vn,nuc_s,List.map_map,Finset.mul_sum]; show ∑ A∈Rg nn_s, Zn_s A/‖x-ax (zn_s A)‖=_
    --> ⊢ ∑ A ∈ Rg nn_s, Zn_s A / ‖x - ax (zn_s A)‖ = ∑ i ∈ Rg nn_s, om x * (Zs_s i * (dz (zn_s i) x)⁻¹)
    sc A _; have := wz_pos (zn_s A); have := om_pos x; rw [dz_eq,Zs_s,show wzz=wz from rfl]; /-> A : ℕ;  a✝ : A ∈ Rg nn_s;  this✝ : 0 < wz (zn_s A);  this : 0 < om x  ⊢ Zn_s A / ‖x - ax (zn_s A)‖ = om x * (Zn_s A * √(wz (zn_s A)) * (√(wz (zn_s A)) * om x * ‖x - ax (zn_s A)‖)⁻¹) -/ field_simp
  have B (c d : ℝ) (e : ℕ→ℝ) (h : c≤d) (k : ∀ A<nn_s, 0≤e A ∧ (0<e A∨0<dl_s A n)) : c*∑ A∈Rg nn_s, Zs_s A*(dz (zn_s A) x)⁻¹≤∑ A∈Rg nn_s, e A*(dz (zn_s A) x)⁻¹^2+∑ A∈Rg nn_s, bnd (max d 0.000000001*Zs_s A) (e A) (dl_s A n) := by
    rw [Finset.mul_sum,←Finset.sum_add_distrib]; refine Finset.sum_le_sum fun A a=>?_
    --> A : ℕ;  a : A ∈ Rg nn_s
    --> ⊢ c * (Zs_s A * (dz (zn_s A) x)⁻¹) ≤ e A * (dz (zn_s A) x)⁻¹ ^ 2 + bnd (max d 1e-9 * Zs_s A) (e A) (dl_s A n)
    have z := (fa9_s H A (mr a)).2.2; have := hx A
    --> z : 0 < Zs_s A;  this : 0 < dz (zn_s A) x
    refine le_trans ?_ (bnd_le (by positivity) (k A (mr a)).1 (hx A) (hd A) (k A (mr a)).2)
    --> ⊢ c * (Zs_s A * (dz (zn_s A) x)⁻¹) ≤ max d 1e-9 * Zs_s A * (dz (zn_s A) x)⁻¹
    rw [←mul_assoc]; gcongr; exact le_max_of_le_left h
  rw [Finset.sum_sub_distrib,Finset.sum_add_distrib,hU,hV,le_div_iff₀ (by positivity),←Finset.mul_sum]; constructor
  --> ⊢ (up_s 0 (yy x) * ev L_s H_s x + up_s 1 (yy x) - up_s 0 (yy x) * ∑ A ∈ Rg nn_s, Zs_s A * (dz (zn_s A) x)⁻¹ - eps_s * ∑ i ∈ Rg nn_s, (dz (zn_s i) x)⁻¹ ^ 2) * ww x ^ 2 ≤ V_s x - om x * ∑ A ∈ Rg nn_s, Zs_s A * (dz (zn_s A) x)⁻¹
  · have a := fa6_s H n hn
    --> a : 0 ≤ plo (ec_s n) (er_s n) (cv_s 3 n) (hr_s n) + nuu_s + plo (-p1_s / 2) 0 (wm n) (1 / ↑NC) + plo (-cv_s 1 n) (cr_s 1 n) (wm n ^ 2) (1 / ↑NC * (2 * wm n + 1 / ↑NC)) - ∑ A ∈ Rg nn_s, bnd (ep_s n * Zs_s A) (eps_s * wl n ^ 2) (dl_s A n)
    have b := B (om x-up_s 0 (yy x)*ww x^2) (ec_s n+er_s n) (fun _=>eps_s*wl n^2) (by linarith [le_of_abs_le he]) fun A a=>⟨by positivity,(fa5_s H n hn A a).imp_left fun _=>by positivity⟩
    --> b : (om x - up_s 0 (yy x) * ww x ^ 2) * ∑ A ∈ Rg nn_s, Zs_s A * (dz (zn_s A) x)⁻¹ ≤ ∑ A ∈ Rg nn_s, eps_s * wl n ^ 2 * (dz (zn_s A) x)⁻¹ ^ 2 + ∑ A ∈ Rg nn_s, bnd (max (ec_s n + er_s n) 1e-9 * Zs_s A) (eps_s * wl n ^ 2) (dl_s A n)
    rw [←Finset.mul_sum] at b
    --> b : … ≤ eps_s * wl n ^ 2 * ∑ i ∈ Rg nn_s, (dz (zn_s i) x)⁻¹ ^ 2 + …
    have c : eps_s*wl n^2*∑ A∈Rg nn_s, (dz (zn_s A) x)⁻¹^2≤eps_s*ww x^2*∑ A∈Rg nn_s, (dz (zn_s A) x)⁻¹^2 := by gcongr
    have d := plo_le (x:= -p1_s/2) (a:= -p1_s/2) (r:=0) (by simp) w
    --> d : plo (-p1_s / 2) 0 (wm n) (1 / ↑NC) ≤ -p1_s / 2 * ww x
    have e := plo_le (x:= -up_s 1 (yy x)) (a:= -cv_s 1 n) (r:=cr_s 1 n) (by rw [neg_sub_neg,abs_sub_comm]; exact u 1) ws
    --> e : plo (-cv_s 1 n) (cr_s 1 n) (wm n ^ 2) (1 / ↑NC * (2 * wm n + 1 / ↑NC)) ≤ -up_s 1 (yy x) * ww x ^ 2
    unfold ep_s at a; unfold V_s; /-> a : 0 ≤ … - ∑ A ∈ Rg nn_s, bnd (max (ec_s n + er_s n) 1e-9 * Zs_s A) (eps_s * wl n ^ 2) (dl_s A n)  ⊢ … ≤ om x * ev L_s H_s x - p1_s / 2 * ww x + nuu_s - … -/ linarith [plo_le he hH]
  --> ⊢ 0 ≤ up_s 0 (yy x) * ev L_s H_s x + up_s 1 (yy x) - up_s 0 (yy x) * ∑ A ∈ Rg nn_s, Zs_s A * (dz (zn_s A) x)⁻¹ + ∑ x_1 ∈ Rg nn_s, th_s x_1 * (dz (zn_s x_1) x)⁻¹ ^ 2 + MM_s
  · have b := B (up_s 0 (yy x)) (cv_s 0 n+cr_s 0 n) th_s (by linarith [le_of_abs_le (u 0)]) fun A a=>⟨(fa9_s H A a).1.le,.inl (fa9_s H A a).1⟩
    --> b : up_s 0 (yy x) * ∑ A ∈ Rg nn_s, Zs_s A * (dz (zn_s A) x)⁻¹ ≤ ∑ A ∈ Rg nn_s, th_s A * (dz (zn_s A) x)⁻¹ ^ 2 + ∑ A ∈ Rg nn_s, bnd (max (cv_s 0 n + cr_s 0 n) 1e-9 * Zs_s A) (th_s A) (dl_s A n)
    linarith [fa7_s H n hn,plo_le (u 0) hH,(abs_le.1 (u 1)).1]
lemma U_m_s (A) : MomR (U_s A) (SU_s A) ∧ MomR (fun x=>U_s A x^2) (ST_s A) := by
  have b e (h : e≤2) : Mom (fun x=>(dz (zn_s A) x)⁻¹^e) (Bm_s A e) := dz_m _ e h
  have u e (h : e≤1) : Mom (fun x=>U_s A x*(dz (zn_s A) x)⁻¹^e) (Um_s A e) := (((b e (by omega)).ml (K_s+L_s) Qp_s).lin ((b (e+1) (by omega)).ml K_s (fl_s 0)) (sh_s A) (Zs_s A)).eq (fun x=>by unfold U_s; ring) fun _=>rfl
  exact ⟨((u 0 (by omega)).eq (by simp) fun _=>rfl).R (SU_s_eq A),((((u 0 (by omega)).ml (K_s+L_s) Qp_s).lin ((u 1 le_rfl).ml K_s (fl_s 0)) (sh_s A) (Zs_s A)).eq (no:=U2_s A) (fun x=>by unfold U_s; ring) fun _=>rfl).R (ST_s_eq A)⟩
lemma Lb_s (H : Facts) {v y} (a : Dv v) (cs : HasCompactSupport v) (o : Perp D_s fun x=>v x-fam D_s D_s y x) :
    lz_s*∫ x, (v x-fam D_s D_s y x)^2 ∂nu+∑ μ∈JS D_s, NN μ.1*(ka_s*qf (tri (D_s-μ.1)) (y μ) (LM μ.1)+∑ A∈Rg nn_s, (qf (tri (D_s-μ.1)) (y μ) (fun r t=>SU_s A μ.1 (ad r t))-Res (SU_s A) (ST_s A) D_s D_s μ.1 (y μ) (y μ)/la_s A))≤tau_s/2*QQ v+∫ x, (V_s x-Vn nuc_s x)*(v x/ww x)^2 ∂nu := by
  have q := fam_Q a o
  --> q : QQ v = (QQ fun x => v x - fam D_s D_s y x) + ∑ μ ∈ JS D_s, NN μ.1 * qf (tri (D_s - μ.1)) (y μ) (LM μ.1)
  have g := gap a cs (fam_mem _ _) o
  --> g : lamb D_s * ∫ (x : Space), (v x - fam D_s D_s y x) ^ 2 ∂nu ≤ QQ fun x => v x - fam D_s D_s y x
  have dv := a.sub (PP_Dv (fam_mem D_s y))
  --> dv : Dv fun x => v x - fam D_s D_s y x
  obtain ⟨d,hd⟩ : ∃ d : Space→ℝ, ∀ x, v x-fam D_s D_s y x=d x := ⟨_,fun _=>rfl⟩
  simp only [hd] at q g dv o ⊢
  --> q : QQ v = (QQ fun x => d x) + ∑ μ ∈ JS D_s, NN μ.1 * qf (tri (D_s - μ.1)) (y μ) (LM μ.1)
  --> g : lamb D_s * ∫ (x : Space), d x ^ 2 ∂nu ≤ QQ fun x => d x;  dv : Dv fun x => d x
  --> o : Perp D_s fun x => d x  ⊢ lz_s * ∫ (x : Space), d x ^ 2 ∂nu + … ≤ …
  have db : BC d := dv.bc
  have ae := (ae_all_iff.2 fun A=>dz_ae (zn_s A)).mono (loc_s H)
  --> ae : ∀ᵐ (x : Space) ∂nu, ∑ A ∈ Rg nn_s, (U_s A x - eps_s * (dz (zn_s A) x)⁻¹ ^ 2) ≤ (V_s x - Vn nuc_s x) / ww x ^ 2 ∧ 0 ≤ ∑ A ∈ Rg nn_s, (U_s A x + th_s A * (dz (zn_s A) x)⁻¹ ^ 2) + MM_s
  obtain ⟨e0,-,k0,-,l⟩ := fa8_s H
  --> e0 : 0 < eps_s;  k0 : 0 ≤ kb_s
  --> l : MM_s + lz_s + ∑ A ∈ Rg nn_s, la_s A ≤ kb_s * ((↑D_s + 1) ^ 2 - 1 / 4)
  have UI A {f : Space→ℝ} (b : BC f) := BC.imul (U_m_s A).1.m.i b
  --> UI : ∀ (A : ℕ) {f : Space → ℝ}, BC f → Integrable (fun x => U_s A x * f x) nu
  have K {f} (b : Dv f) (c : ℕ→ℝ) : Integrable (fun x=>∑ A∈Rg nn_s, (U_s A x*f x^2+c A*((dz (zn_s A) x)⁻¹^2*f x^2))) nu ∧ ∫ x, ∑ A∈Rg nn_s, (U_s A x*f x^2+c A*((dz (zn_s A) x)⁻¹^2*f x^2)) ∂nu=∑ A∈Rg nn_s, (∫ x, U_s A x*f x^2 ∂nu+c A*∫ x, (dz (zn_s A) x)⁻¹^2*f x^2 ∂nu) := by
    have i A := (hardyS b (zn_s A)).1.const_mul (c A)
    --> i : ∀ (A : ℕ), Integrable (fun x => c A * ((dz (zn_s A) x)⁻¹ ^ 2 * f x ^ 2)) nu
    have j A := (UI A (b.bc.pow 2)).fun_add (i A)
    --> j : ∀ (A : ℕ), Integrable (fun i => U_s A i * f i ^ 2 + c A * ((dz (zn_s A) i)⁻¹ ^ 2 * f i ^ 2)) nu
    refine ⟨integrable_finset_sum _ fun A _=>j A,?_⟩
    --> ⊢ ∫ (x : Space), ∑ A ∈ Rg nn_s, (U_s A x * f x ^ 2 + c A * ((dz (zn_s A) x)⁻¹ ^ 2 * f x ^ 2)) ∂nu = ∑ A ∈ Rg nn_s, (∫ (x : Space), U_s A x * f x ^ 2 ∂nu + c A * ∫ (x : Space), (dz (zn_s A) x)⁻¹ ^ 2 * f x ^ 2 ∂nu)
    rw [integral_finset_sum _ fun A _=>j A]; sc A _; /-> A : ℕ;  a✝ : A ∈ Rg nn_s  ⊢ ∫ (a : Space), U_s A a * f a ^ 2 + c A * ((dz (zn_s A) a)⁻¹ ^ 2 * f a ^ 2) ∂nu = … + … -/ rw [integral_add (UI A (b.bc.pow 2)) (i A),integral_const_mul]
  have h1 := integral_mono_ae (K a fun _=> -eps_s).1 (BC.imul (V_b_s.int.sub' (Vn_I nuc_s)) ((BC.cs (f:=fun x=>v x/ww x) (a.bc.1.div ww_c fun x=>(ww_pos x).ne') (cs.mono fun x=>by simp +contextual)).pow 2)) (ae.mono fun x h=>by
    --> x : Space
    --> h : ∑ A ∈ Rg nn_s, (U_s A x - eps_s * (dz (zn_s A) x)⁻¹ ^ 2) ≤ (V_s x - Vn nuc_s x) / ww x ^ 2 ∧ 0 ≤ ∑ A ∈ Rg nn_s, (U_s A x + th_s A * (dz (zn_s A) x)⁻¹ ^ 2) + MM_s
    --> ⊢ (fun x => ∑ A ∈ Rg nn_s, (U_s A x * v x ^ 2 + -eps_s * ((dz (zn_s A) x)⁻¹ ^ 2 * v x ^ 2))) x ≤ (fun x => …) x
    refine le_trans (le_of_eq ?_) ((mul_le_mul_of_nonneg_right h.1 (sq_nonneg (v x))).trans_eq (by ring)); rw [Finset.sum_mul]; sc; /-> x✝¹ : ℕ;  x✝ : x✝¹ ∈ Rg nn_s  ⊢ U_s x✝¹ x * v x ^ 2 + -eps_s * ((dz (zn_s x✝¹) x)⁻¹ ^ 2 * v x ^ 2) = (U_s x✝¹ x - eps_s * (dz (zn_s x✝¹) x)⁻¹ ^ 2) * v x ^ 2 -/ ring)
  --> h1 : ∫ (x : Space), ∑ A ∈ Rg nn_s, (U_s A x * v x ^ 2 + -eps_s * ((dz (zn_s A) x)⁻¹ ^ 2 * v x ^ 2)) ∂nu ≤ ∫ (x : Space), (V_s x - Vn nuc_s x) * (v x / ww x) ^ 2 ∂nu
  have h2 := integral_nonneg_of_ae (f:=fun x=>∑ A∈Rg nn_s, (U_s A x*d x^2+th_s A*((dz (zn_s A) x)⁻¹^2*d x^2))+MM_s*d x^2) (ae.mono fun x h=>(mul_nonneg h.2 (sq_nonneg (d x))).trans_eq (by simp only [add_mul,Finset.sum_mul,mul_assoc]))
  --> h2 : 0 ≤ ∫ (x : Space), ∑ A ∈ Rg nn_s, (U_s A x * d x ^ 2 + th_s A * ((dz (zn_s A) x)⁻¹ ^ 2 * d x ^ 2)) + MM_s * d x ^ 2 ∂nu
  rw [(K a _).2] at h1; rw [integral_add (K dv _).1 (by bi),(K dv _).2,integral_const_mul] at h2
  --> h1 : ∑ A ∈ Rg nn_s, (∫ (x : Space), U_s A x * v x ^ 2 ∂nu + -eps_s * ∫ (x : Space), (dz (zn_s A) x)⁻¹ ^ 2 * v x ^ 2 ∂nu) ≤ …
  --> h2 : 0 ≤ ∑ A ∈ Rg nn_s, (∫ (x : Space), U_s A x * d x ^ 2 ∂nu + th_s A * ∫ (x : Space), (dz (zn_s A) x)⁻¹ ^ 2 * d x ^ 2 ∂nu) + MM_s * ∫ (a : Space), d a ^ 2 ∂nu
  have h3 : ∀ A∈Rg nn_s, (∫ x, U_s A x*d x^2 ∂nu+th_s A*∫ x, (dz (zn_s A) x)⁻¹^2*d x^2 ∂nu)+∑ μ∈JS D_s, NN μ.1*(qf (tri (D_s-μ.1)) (y μ) (fun r t=>SU_s A μ.1 (ad r t))-Res (SU_s A) (ST_s A) D_s D_s μ.1 (y μ) (y μ)/la_s A)≤(∫ x, U_s A x*v x^2 ∂nu+ -eps_s*∫ x, (dz (zn_s A) x)⁻¹^2*v x^2 ∂nu)+eps_s*(8/wz (zn_s A))*QQ v+th_s A*(8/wz (zn_s A))*QQ d+la_s A*∫ x, d x^2 ∂nu := by
    intro A h; obtain ⟨t,l,-⟩ := fa9_s H A (mr h)
    --> A : ℕ;  h : A ∈ Rg nn_s;  t : 0 < th_s A;  l : 0 < la_s A
    have r := resid (resOK H (fa0_s H).2.2.1) (U_m_s A).1 (U_m_s A).2 db o D_s y 1 l
    --> r : 0 ≤ 2 * 1 * ∫ (x : Space), U_s A x * (d x * fam D_s D_s y x) ∂nu + la_s A * ∫ (x : Space), d x ^ 2 ∂nu + 1 ^ 2 / la_s A * ∑ μ ∈ JS D_s, NN μ.1 * Res (SU_s A) (ST_s A) D_s D_s μ.1 (y μ) (y μ)
    have e x : U_s A x*v x^2=U_s A x*d x^2+2*(U_s A x*(d x*fam D_s D_s y x))+U_s A x*fam D_s D_s y x*fam D_s D_s y x := by rw [←hd]; /-> ⊢ U_s A x * v x ^ 2 = U_s A x * (v x - fam D_s D_s y x) ^ 2 + 2 * (U_s A x * ((v x - fam D_s D_s y x) * fam D_s D_s y x)) + … -/ ring
    have i := UI A (db.pow 2); have j := (UI A (db.mul (fam_b D_s D_s y))).const_mul 2
    --> i : Integrable (fun x => U_s A x * d x ^ 2) nu
    --> j : Integrable (fun x => 2 * (U_s A x * (d x * fam D_s D_s y x))) nu
    simp only [e]; rw [integral_add (i.fun_add j) (BC.imul (UI A (fam_b _ _ _)) (fam_b _ _ _)),integral_add i j,integral_const_mul,fam_fam (U_m_s A).1]
    --> ⊢ … ≤ ∫ (a : Space), U_s A a * d a ^ 2 ∂nu + 2 * ∫ (a : Space), U_s A a * (d a * fam D_s D_s y a) ∂nu + ∑ μ ∈ JS D_s, NN μ.1 * ∑ r ∈ Rg (tri (D_s - μ.1)), y μ r * tv (SU_s A) D_s μ.1 (y μ) r + … + eps_s * (8 / wz (zn_s A)) * QQ v + th_s A * (8 / wz (zn_s A)) * QQ d + la_s A * ∫ (x : Space), d x ^ 2 ∂nu
    simp only [mul_sub,Finset.sum_sub_distrib,←mul_div_assoc (NN _),←Finset.sum_div,qf,tv]
    linear_combination r+eps_s*(hardyS a (zn_s A)).2+th_s A*(hardyS (v:=d) dv (zn_s A)).2
  have h3 := Finset.sum_le_sum h3
  simp only [Finset.sum_add_distrib,←Finset.sum_mul] at h1 h2 h3
  --> h1 : ∑ x ∈ Rg nn_s, ∫ (x_1 : Space), U_s x x_1 * v x_1 ^ 2 ∂nu + ∑ x ∈ Rg nn_s, -eps_s * ∫ (x_1 : Space), (dz (zn_s x) x_1)⁻¹ ^ 2 * v x_1 ^ 2 ∂nu ≤ …
  --> h2 : 0 ≤ ∑ x ∈ Rg nn_s, ∫ (x_1 : Space), U_s x x_1 * d x_1 ^ 2 ∂nu + ∑ x ∈ Rg nn_s, th_s x * ∫ (x_1 : Space), (dz (zn_s x) x_1)⁻¹ ^ 2 * d x_1 ^ 2 ∂nu + MM_s * ∫ (a : Space), d a ^ 2 ∂nu
  rw [Finset.sum_comm] at h3
  simp only [mul_add,Finset.sum_add_distrib,mul_left_comm _ ka_s,←Finset.mul_sum _ _ ka_s,Finset.mul_sum (Rg nn_s)]
  --> ⊢ lz_s * ∫ (x : Space), d x ^ 2 ∂nu + (ka_s * ∑ i ∈ JS D_s, NN i.1 * qf (tri (D_s - i.1)) (y i) (LM i.1) + ∑ x ∈ JS D_s, ∑ i ∈ Rg nn_s, NN x.1 * ((qf (tri (D_s - x.1)) (y x) fun r t => SU_s i x.1 (ad r t)) - Res (SU_s i) (ST_s i) D_s D_s x.1 (y x) (y x) / la_s i)) ≤ …
  have l := mul_le_mul_of_nonneg_right l (by positivity : 0≤∫ x, d x^2 ∂nu)
  --> l : (MM_s + lz_s + ∑ A ∈ Rg nn_s, la_s A) * ∫ (x : Space), d x ^ 2 ∂nu ≤ kb_s * ((↑D_s + 1) ^ 2 - 1 / 4) * ∫ (x : Space), d x ^ 2 ∂nu
  have g := mul_le_mul_of_nonneg_left g k0
  --> g : kb_s * (lamb D_s * ∫ (x : Space), d x ^ 2 ∂nu) ≤ kb_s * QQ fun x => d x
  have q := congrArg (ka_s*·) q
  --> q : ka_s * QQ v = ka_s * ((QQ fun x => d x) + ∑ μ ∈ JS D_s, NN μ.1 * qf (tri (D_s - μ.1)) (y μ) (LM μ.1))
  simp only [kb_s,ka_s,lamb,show wzz=wz from rfl] at l g q ⊢
  --> l : … ≤ (tau_s / 2 - ∑ x ∈ Rg nn_s, eps_s * (8 / wz (zn_s x)) - ∑ x ∈ Rg nn_s, th_s x * (8 / wz (zn_s x))) * ((↑D_s + 1) ^ 2 - 1 / 4) * ∫ (x : Space), d x ^ 2 ∂nu
  --> g : (tau_s / 2 - ∑ x ∈ Rg nn_s, eps_s * (8 / wz (zn_s x)) - ∑ x ∈ Rg nn_s, th_s x * (8 / wz (zn_s x))) * (((↑D_s + 1) ^ 2 - 1 / 4) * ∫ (x : Space), d x ^ 2 ∂nu) ≤ (tau_s / 2 - ∑ x ∈ Rg nn_s, eps_s * (8 / wz (zn_s x)) - ∑ x ∈ Rg nn_s, th_s x * (8 / wz (zn_s x))) * QQ fun x => d x
  --> q : (tau_s / 2 - ∑ x ∈ Rg nn_s, eps_s * (8 / wz (zn_s x))) * QQ v = (tau_s / 2 - ∑ x ∈ Rg nn_s, eps_s * (8 / wz (zn_s x))) * …
  --> ⊢ lz_s * ∫ (x : Space), d x ^ 2 ∂nu + ((tau_s / 2 - ∑ x ∈ Rg nn_s, eps_s * (8 / wz (zn_s x))) * … + …) ≤ …
  linarith
def pv_s (a : ℕ) := ev (DE_s-am_s a) (P_s a)
def zv_s (a : ℕ) := ev (DE_s+L_s-am_s a) (ze_s a)
@[fun_prop] lemma pv_b_s (a) : BC (pv_s a) := ev_b _ _
@[fun_prop] lemma zv_b_s (a) : BC (zv_s a) := ev_b _ _
def ev_s (a : ℕ) : B1 := BC.b (f:=fun x=>Zm (q_s a-20) x*((ww x*pv_s a x:ℝ):ℂ)) (by fun_prop)
def zw_s (a : ℕ) : B1 := BC.b (f:=fun x=>Zm (q_s a-20) x*((ww x*(om x*zv_s a x):ℝ):ℂ)) (by fun_prop)
def et_s (a : ℕ) : B1 := zw_s a+∑ b∈Rg nE_s, Mb_s a b•ev_s b
lemma am_e_s (a) : am_s a=((q_s a:ℤ)-20).natAbs := df_e _ _
lemma Mb_z_s {a b} (h : q_s a≠q_s b) : Mb_s a b=0 := by
  have u i j : Sg_s i j*(2*X_s 0 a i b j+X_s 1 a i b j)=0 := by unfold Sg_s X_s; /-> ⊢ (if q_s i = q_s j then ∑ r ∈ Rg (tri (DE_s - am_s i)), P_s j r * PV_s i r else 0) * ((2 * if q_s a + q_s i = q_s b + q_s j then Xx_s 0 a i b j else 0) + if q_s a + q_s i = q_s b + q_s j then Xx_s 1 a i b j else 0) = 0 -/ split_ifs <;> first | omega | simp
  have v i j : Sg_s i j*X_s 1 i a j b=0 := by unfold Sg_s X_s; /-> ⊢ ((if q_s i = q_s j then ∑ r ∈ Rg (tri (DE_s - am_s i)), P_s j r * PV_s i r else 0) * if q_s i + q_s a = q_s j + q_s b then Xx_s 1 i a j b else 0) = 0 -/ split_ifs <;> first | omega | simp
  simp [Mb_s,u,v,show a≠b by grind]
lemma one_s (H : Facts) (v) (a : Dv v) (cs : HasCompactSupport v) : ∑ a∈Rg nE_s, (conj (ell (fun y=>v y/ww y) (et_s a))*ell (fun y=>v y/ww y) (ev_s a)).re≤tau_s/2*QQ v+∫ y, (V_s y-Vn nuc_s y)*(v y/ww y)^2 ∂nu := by
  have f0 := fa0_s H; have vb := a.bc
  --> f0 : nI_s ≤ nE_s ∧ DE_s ≤ D_s ∧ D_s ≤ DM ∧ 0 < L_s ∧ L_s ≤ 20 ∧ L_s ≤ DE_s ∧ 0 < K_s;  vb : BC v
  obtain ⟨u,hu,o⟩ := projP D_s vb
  --> u : Space → ℝ;  hu : u ∈ PP D_s;  o : Perp D_s fun x => v x - u x
  obtain ⟨y,rfl⟩ := fam_ex hu
  --> y : ℕ × ℕ → ℕ → ℝ;  hu : fam D_s D_s y ∈ PP D_s;  o : Perp D_s fun x => v x - fam D_s D_s y x
  refine le_trans ?_ (Lb_s H a cs o)
  --> ⊢ … ≤ lz_s * ∫ (x : Space), (v x - fam D_s D_s y x) ^ 2 ∂nu + ∑ μ ∈ JS D_s, NN μ.1 * (ka_s * qf (tri (D_s - μ.1)) (y μ) (LM μ.1) + ∑ A ∈ Rg nn_s, ((qf (tri (D_s - μ.1)) (y μ) fun r t => SU_s A μ.1 (ad r t)) - Res (SU_s A) (ST_s A) D_s D_s μ.1 (y μ) (y μ) / la_s A))
  let A (m : ℕ) := {a∈Rg nE_s | am_s a=m}
  have mA {m a} (h : a∈A m) : am_s a=m := (Finset.mem_filter.1 h).2
  obtain ⟨l,hl⟩ : ∃ l : ℕ×ℕ→ℕ→ℝ, ∀ μ a, l μ a=NN μ.1*∑ r∈Rg (tri (D_s-μ.1)), y μ r*PL_s a r := ⟨_,fun _ _=>rfl⟩
  have L {μ a} (h : μ∈JS D_s) (k : am_s a=μ.1) : ∫ x, Em μ x*(pv_s a x*v x) ∂nu=l μ a := by
    have := o _ (ev_mem f0.2.1 μ (P_s a))
    --> this : ∫ (x : Space), (fun x => v x - fam D_s D_s y x) x * (Em μ x * ev (DE_s - μ.1) (P_s a) x) ∂nu = 0
    simp only [hl,PL_s_eq,PL_sr,pv_s,k]; refine Eq.trans ?_ (fam_ev S0_m h D_s y DE_s (P_s a))
    --> ⊢ ∫ (x : Space), Em μ x * (ev (DE_s - μ.1) (P_s a) x * v x) ∂nu = ∫ (x : Space), 1 * fam D_s D_s y x * (Em μ x * ev (DE_s - μ.1) (P_s a) x) ∂nu
    rw [←sub_eq_zero,←integral_sub (by bi) (by bi),←this]; congr 1; ext; /-> x✝ : Space  ⊢ Em μ x✝ * (ev (DE_s - μ.1) (P_s a) x✝ * v x✝) - 1 * fam D_s D_s y x✝ * (Em μ x✝ * ev (DE_s - μ.1) (P_s a) x✝) = (fun x => v x - fam D_s D_s y x) x✝ * (Em μ x✝ * ev (DE_s - μ.1) (P_s a) x✝) -/ ring
  have r := resid (resOK H f0.2.2.1) SO_m SW_m (vb.sub (fam_b _ _ _)) o (DE_s+L_s) (fun μ t=>∑ a∈A μ.1, l μ a*ze_s a t) (-1/2) (fa8_s H).2.1
  --> r : 0 ≤ 2 * (-1 / 2) * ∫ (x : Space), om x * ((v x - fam D_s D_s y x) * fam D_s (DE_s + L_s) (fun μ t => ∑ a ∈ A μ.1, l μ a * ze_s a t) x) ∂nu + lz_s * ∫ (x : Space), (v x - fam D_s D_s y x) ^ 2 ∂nu + (-1 / 2) ^ 2 / lz_s * ∑ μ ∈ JS D_s, NN μ.1 * Res SO SW D_s (DE_s + L_s) μ.1 (fun t => ∑ a ∈ A μ.1, l μ a * ze_s a t) fun t => ∑ a ∈ A μ.1, l μ a * ze_s a t
  have e1 a (h : a∈Rg nE_s) : (conj (ell (fun y=>v y/ww y) (et_s a))*ell (fun y=>v y/ww y) (ev_s a)).re=∑ μ∈JS D_s, if am_s a=μ.1 then (∫ x, Em μ x*((om x*zv_s a x+∑ b∈A (am_s a), Mb_s a b*pv_s b x)*v x) ∂nu)*∫ x, Em μ x*(pv_s a x*v x) ∂nu else 0 := by
    have := (fa1_s H a (mr h)).1
    --> this : am_s a < L_s
    have w x : (ww x:ℂ)≠0 := by exact_mod_cast (ww_pos x).ne'
    rw [am_e_s] at this ⊢; rw [←gamE _ (by omega) (by fun_prop) (by fun_prop),←am_e_s]; unfold ell; congr 3
    --> this : (↑(q_s a) - 20).natAbs < L_s
    --> ⊢ ∫ (y : Space), (et_s a) y * ↑((fun y => v y / ww y) y) ∂nu = ∫ (x : Space), Zm (↑(q_s a) - 20) x * ↑… ∂nu
    · congr 1; ext x; have := w x
      --> x : Space;  this : ↑(ww x) ≠ 0  ⊢ (et_s a) x * ↑((fun y => v y / ww y) x) = …
      have : ∑ b∈Rg nE_s, (Mb_s a b:ℂ)*ev_s b x=Zm (q_s a-20) x*ww x*∑ b∈A (am_s a), (Mb_s a b:ℂ)*pv_s b x := by
        rw [Finset.mul_sum,Finset.sum_filter]; sc b _; by_cases e : q_s a=q_s b
        --> b : ℕ;  a✝ : b ∈ Rg nE_s;  e : q_s a = q_s b
        --> ⊢ ↑(Mb_s a b) * (ev_s b) x = if am_s b = am_s a then Zm (↑(q_s a) - 20) x * ↑(ww x) * (↑(Mb_s a b) * ↑(pv_s b x)) else 0
        · simp [am_s,e,ev_s]; /-> ⊢ ↑(Mb_s a b) * (Zm (↑(q_s b) - 20) x * (↑(ww x) * ↑(pv_s b x))) = Zm (↑(q_s b) - 20) x * ↑(ww x) * (↑(Mb_s a b) * ↑(pv_s b x)) -/ ring
        --> b : ℕ;  a✝ : b ∈ Rg nE_s;  e : ¬q_s a = q_s b
        --> ⊢ ↑(Mb_s a b) * (ev_s b) x = if am_s b = am_s a then Zm (↑(q_s a) - 20) x * ↑(ww x) * (↑(Mb_s a b) * ↑(pv_s b x)) else 0
        · simp [Mb_z_s e]
      simp [et_s,this,zw_s]; /-> ⊢ (Zm (↑(q_s a) - 20) x * (↑(ww x) * (↑(om x) * ↑(zv_s a x))) + Zm (↑(q_s a) - 20) x * ↑(ww x) * ∑ b ∈ A (am_s a), ↑(Mb_s a b) * ↑(pv_s b x)) * (↑(v x) / ↑(ww x)) = Zm (↑(q_s a) - 20) x * ((↑(om x) * ↑(zv_s a x) + ∑ b ∈ A (am_s a), ↑(Mb_s a b) * ↑(pv_s b x)) * ↑(v x)) -/ field_simp
    --> this : (↑(q_s a) - 20).natAbs < L_s
    --> ⊢ (fun y => (ev_s a) y * ↑((fun y => v y / ww y) y)) = fun x => Zm (↑(q_s a) - 20) x * ↑(pv_s a x * v x)
    · ext x; have := w x; simp [ev_s]; /-> x : Space;  this : ↑(ww x) ≠ 0  ⊢ Zm (↑(q_s a) - 20) x * (↑(ww x) * ↑(pv_s a x)) * (↑(v x) / ↑(ww x)) = Zm (↑(q_s a) - 20) x * (↑(pv_s a x) * ↑(v x)) -/ field_simp
  rw [Finset.sum_congr rfl e1,Finset.sum_comm]; simp only [←Finset.sum_filter]
  --> ⊢ ∑ x ∈ JS D_s, ∑ a ∈ Rg nE_s with am_s a = x.1, (∫ (x_1 : Space), Em x x_1 * ((om x_1 * zv_s a x_1 + ∑ b ∈ A (am_s a), Mb_s a b * pv_s b x_1) * v x_1) ∂nu) * ∫ (x_1 : Space), Em x x_1 * (pv_s a x_1 * v x_1) ∂nu ≤ …
  have e2 x : om x*((v x-fam D_s D_s y x)*fam D_s (DE_s+L_s) (fun μ t=>∑ a∈A μ.1, l μ a*ze_s a t) x)=∑ μ∈JS D_s, ∑ a∈A μ.1, l μ a*(om x*(v x-fam D_s D_s y x)*(Em μ x*zv_s a x)) := by
    generalize fam D_s D_s y x=t; simp only [fam,ev_sum,ev_mul,Finset.mul_sum]; sc; sc a h; rw [zv_s,mA h]; /-> t : ℝ;  x✝¹ : ℕ × ℕ;  x✝ : x✝¹ ∈ JS D_s;  a : ℕ;  h : a ∈ A x✝¹.1  ⊢ om x * ((v x - t) * (Em x✝¹ x * (l x✝¹ a * ev (DE_s + L_s - x✝¹.1) (ze_s a) x))) = l x✝¹ a * (om x * (v x - t) * (Em x✝¹ x * ev (DE_s + L_s - x✝¹.1) (ze_s a) x)) -/ ring
  simp only [e2] at r; rw [integral_finset_sum _ (by bi),Finset.mul_sum,Finset.mul_sum,add_right_comm,←Finset.sum_add_distrib] at r
  --> r : 0 ≤ ∑ x ∈ JS D_s, (2 * (-1 / 2) * ∫ (a : Space), ∑ a_1 ∈ A x.1, l x a_1 * (om a * (v a - fam D_s D_s y a) * (Em x a * zv_s a_1 a)) ∂nu + (-1 / 2) ^ 2 / lz_s * (NN x.1 * Res SO SW D_s (DE_s + L_s) x.1 (fun t => ∑ a ∈ A x.1, l x a * ze_s a t) fun t => ∑ a ∈ A x.1, l x a * ze_s a t)) + …
  refine (le_add_of_nonneg_right r).trans ?_; clear r e1 e2
  --> ⊢ … + (∑ x ∈ JS D_s, (2 * (-1 / 2) * ∫ (a : Space), ∑ a_1 ∈ A x.1, l x a_1 * (om a * (v a - fam D_s D_s y a) * (Em x a * zv_s a_1 a)) ∂nu + (-1 / 2) ^ 2 / lz_s * (NN x.1 * Res SO SW D_s (DE_s + L_s) x.1 (fun t => ∑ a ∈ A x.1, l x a * ze_s a t) fun t => ∑ a ∈ A x.1, l x a * ze_s a t)) + …) ≤ lz_s * ∫ (x : Space), (v x - fam D_s D_s y x) ^ 2 ∂nu + …
  rw [←add_assoc,add_comm,←Finset.sum_add_distrib]; refine add_le_add le_rfl (Finset.sum_le_sum fun μ h=>?_)
  --> μ : ℕ × ℕ;  h : μ ∈ JS D_s  ⊢ (long)
  have p := fa13_s H μ.1 (mJ.1 h).1 (y μ)
  --> p : 0 ≤ ∑ i ∈ Rg (tri (D_s - μ.1)), ∑ j ∈ Rg (tri (D_s - μ.1)), y μ i * (fun r t => Big_s μ.1 r t) i j * y μ j
  --> ⊢ (long)
  have e3 r t : (if μ.1<L_s then ∑ a∈Rg nE_s, (if am_s a=μ.1 then PL_s a r*Yv_s a t else 0) else 0)=∑ a∈A μ.1, PL_s a r*Yv_s a t := by
    rw [Finset.sum_filter]; split_ifs; rfl; /-> h✝ : ¬μ.1 < L_s  ⊢ 0 = ∑ a ∈ Rg nE_s, if am_s a = μ.1 then PL_s a r * Yv_s a t else 0 -/ exact (Finset.sum_eq_zero fun a k=>if_neg (by have := (fa1_s H a (mr k)).1; omega)).symm
  have e4 B : qf (tri (D_s-μ.1)) (y μ) (fun r t=>ST_s B μ.1 (ad r t))-qf (tri (D_s-μ.1)) (y μ) (fun r t=>if t<r then 2*Gr_s B μ.1 r t else if t=r then Gr_s B μ.1 r t else 0)=Res (SU_s B) (ST_s B) D_s D_s μ.1 (y μ) (y μ) := by
    rw [qf_tri _ _ _ fun i j=>by simp only [Gr_s,mul_comm],Res]; congr 1; unfold Gr_s; rw [qf_sum]; sc; rw [qf_one]; simp only [CU_s_eq,CU_sr]; rw [sw]; /-> x✝ : x✝¹ ∈ Rg (tri (D_s - μ.1))  ⊢ (∑ a ∈ Rg (cn x✝¹), Cc μ.1 x✝¹ a * ∑ i ∈ Rg (tri (D_s - μ.1)), y μ i * SU_s B μ.1 (ad (ci x✝¹ a) i)) * ∑ a ∈ Rg (cn x✝¹), Cc μ.1 x✝¹ a * ∑ i ∈ Rg (tri (D_s - μ.1)), y μ i * SU_s B μ.1 (ad (ci x✝¹ a) i) = cb μ.1 (tv (SU_s B) D_s μ.1 (y μ)) x✝¹ * cb μ.1 (tv (SU_s B) D_s μ.1 (y μ)) x✝¹ -/ rfl
  rw [←qf_e] at p; simp only [Big_s,e3] at p; rw [qf_sub,qf_add,qf_mul,qf_sum,qf_sum,sub_nonneg] at p; simp only [qf_sub,qf_div,e4,qf_one] at p
  --> p : ∑ x ∈ A μ.1, (∑ r ∈ Rg (tri (D_s - μ.1)), y μ r * PL_s x r) * ∑ r ∈ Rg (tri (D_s - μ.1)), y μ r * Yv_s x r ≤ ka_s * qf (tri (D_s - μ.1)) (y μ) (Lm_s μ.1) + ∑ x ∈ Rg nn_s, ((qf (tri (D_s - μ.1)) (y μ) fun r t => SU_s x μ.1 (ad r t)) - Res (SU_s x) (ST_s x) D_s D_s μ.1 (y μ) (y μ) / la_s x)
  --> ⊢ (long)
  refine le_trans (le_of_eq ?_) (mul_le_mul_of_nonneg_left p (NN_pos _).le)
  rw [Res_sum,integral_finset_sum _ (by bi)]; change ∑ a∈A μ.1, _+_=_
  rw [←mul_assoc,Finset.mul_sum,Finset.mul_sum,Finset.mul_sum,←Finset.sum_add_distrib,←Finset.sum_add_distrib]; sc a k
  --> a : ℕ;  k : a ∈ A μ.1  ⊢ (long)
  have m := mA k
  --> m : am_s a = μ.1  ⊢ (long)
  have e5 x : Em μ x*((om x*zv_s a x+∑ b∈A μ.1, Mb_s a b*pv_s b x)*v x)=om x*(v x-fam D_s D_s y x)*(Em μ x*zv_s a x)+om x*fam D_s D_s y x*(Em μ x*ev (DE_s+L_s-μ.1) (ze_s a) x)+∑ b∈A μ.1, Mb_s a b*(Em μ x*(pv_s b x*v x)) := by
    rw [add_mul,mul_add,Finset.sum_mul,Finset.mul_sum,zv_s,m]; congr 1; ring; sc; /-> x✝ : x✝¹ ∈ A μ.1  ⊢ Em μ x * (Mb_s a x✝¹ * pv_s x✝¹ x * v x) = Mb_s a x✝¹ * (Em μ x * (pv_s x✝¹ x * v x)) -/ ring
  have e6 : ∑ r∈Rg (tri (D_s-μ.1)), y μ r*Yv_s a r=NN μ.1*∑ r∈Rg (tri (D_s-μ.1)), y μ r*tv SO (DE_s+L_s) μ.1 (ze_s a) r+(∑ b∈A μ.1, ∫ x, Mb_s a b*(Em μ x*(pv_s b x*v x)) ∂nu+NN μ.1/(4*lz_s)*∑ b∈A μ.1, l μ b*Res SO SW D_s (DE_s+L_s) μ.1 (ze_s a) (ze_s b)) := by
    simp only [Yv_s_eq,Yv_sr,m,←Finset.sum_filter,show Nm_s=NN from rfl,mul_left_comm _ (NN _),←Finset.mul_sum,mul_add,Finset.sum_add_distrib]; congr 1
    --> ⊢ NN μ.1 * ∑ i ∈ Rg (tri (D_s - μ.1)), y μ i * zO_s a i = …
    · simp only [zO_s_eq,zO_sr,m,tv]
    --> ⊢ NN μ.1 * ∑ i ∈ Rg (tri (D_s - μ.1)), y μ i * ∑ a_1 ∈ Rg nE_s with am_s a_1 = μ.1, Mc_s a a_1 * PL_s a_1 i = … + …
    rw [sw,Finset.mul_sum,Finset.mul_sum,←Finset.sum_add_distrib]; sc b j
    --> b : ℕ;  j : b ∈ A μ.1
    --> ⊢ NN μ.1 * (Mc_s a b * ∑ i ∈ Rg (tri (D_s - μ.1)), y μ i * PL_s b i) = … + NN μ.1 / (4 * lz_s) * (l μ b * …)
    rw [integral_const_mul,L h (mA j),hl]; simp only [Mc_s,m,mA j,if_true,Res,cb,tv,zC_s_eq,zC_sr,zO_s_eq,zO_sr,zW_s_eq,zW_sr,show Nm_s=NN from rfl]; ring
  rw [L h m,←mul_assoc (NN _),←hl,e6,m]; simp only [e5]
  rw [integral_add (by bi) (by bi),integral_add (by bi) (by bi),integral_finset_sum _ (by bi),fam_ev SO_m h,integral_const_mul (l μ a)]; ring
lemma Sg_e_s (a b) : ∫ y, conj (ev_s a y)*ev_s b y ∂nu=(Sg_s a b:ℂ) := by
  have := Zm_i ((SV_m.m.ml (DE_s-am_s a) (P_s a)).ml (DE_s-am_s b) (P_s b)).a (S:=fun m=>∑ r∈Rg (tri (DE_s-am_s b)), P_s b r*∑ t∈Rg (tri (DE_s-am_s a)), P_s a t*SV m (ad r t)) (fun m=>by
    --> m : ℕ
    --> ⊢ ∫ (x : Space), ww x ^ 2 * ev (DE_s - am_s a) (P_s a) x * ev (DE_s - am_s b) (P_s b) x * rr x ^ m ∂nu = ∑ r ∈ Rg (tri (DE_s - am_s b)), P_s b r * ∑ t ∈ Rg (tri (DE_s - am_s a)), P_s a t * SV m (ad r t)
    rw [←((SV_m m).ml _ _).iev]; congr 1; ext; ring) (-(q_s a-20)) (q_s b-20)
  --> this : ∫ (x : Space), ↑(ww x ^ 2 * ev (DE_s - am_s a) (P_s a) x * ev (DE_s - am_s b) (P_s b) x) * (Zm (-(↑(q_s a) - 20)) x * Zm (↑(q_s b) - 20) x) ∂nu = if -(↑(q_s a) - 20) + (↑(q_s b) - 20) = 0 then ↑(∑ r ∈ Rg (tri (DE_s - am_s b)), P_s b r * ∑ t ∈ Rg (tri (DE_s - am_s a)), P_s a t * SV (-(↑(q_s a) - 20)).natAbs (ad r t)) else 0
  refine Eq.trans ?_ (this.trans ?_)
  --> ⊢ … = ∫ (x : Space), ↑(ww x ^ 2 * ev (DE_s - am_s a) (P_s a) x * ev (DE_s - am_s b) (P_s b) x) * (Zm (-(↑(q_s a) - 20)) x * Zm (↑(q_s b) - 20) x) ∂nu
  · congr 1; ext x; rw [←Zm_cj]; simp [ev_s,pv_s]; /-> x : Space  ⊢ (starRingEnd ℂ) (Zm (↑(q_s a) - 20) x) * (↑(ww x) * ↑(ev (DE_s - am_s a) (P_s a) x)) * (Zm (↑(q_s b) - 20) x * (↑(ww x) * ↑(ev (DE_s - am_s b) (P_s b) x))) = ↑(ww x) ^ 2 * ↑(ev (DE_s - am_s a) (P_s a) x) * ↑(ev (DE_s - am_s b) (P_s b) x) * ((starRingEnd ℂ) (Zm (↑(q_s a) - 20) x) * Zm (↑(q_s b) - 20) x) -/ ring
  --> ⊢ (if -(↑(q_s a) - 20) + (↑(q_s b) - 20) = 0 then ↑(∑ r ∈ Rg (tri (DE_s - am_s b)), P_s b r * ∑ t ∈ Rg (tri (DE_s - am_s a)), P_s a t * SV (-(↑(q_s a) - 20)).natAbs (ad r t)) else 0) = ↑(Sg_s a b)
  rw [Int.natAbs_neg,←am_e_s,Sg_s]; split_ifs with u v <;> try omega
  --> u : -(↑(q_s a) - 20) + (↑(q_s b) - 20) = 0;  v : q_s a = q_s b
  --> ⊢ ↑(∑ r ∈ Rg (tri (DE_s - am_s b)), P_s b r * ∑ t ∈ Rg (tri (DE_s - am_s a)), P_s a t * SV (am_s a) (ad r t)) = ↑(∑ r ∈ Rg (tri (DE_s - am_s a)), P_s b r * PV_s a r)
  · simp only [PV_s_eq,PV_sr,am_s,v]
  --> u : ¬-(↑(q_s a) - 20) + (↑(q_s b) - 20) = 0;  h✝ : ¬q_s a = q_s b  ⊢ 0 = ↑0
  · rfl
def KS_s := (Rg 81).sigma fun b=>Rg (tri (dF_s b))
def fv_s (k : Σ _:ℕ, ℕ) : B1 := BC.b (f:=fun x=>Zm (k.1-40) x*((om x*ev (dF_s k.1) (F_s k.1 k.2) x:ℝ):ℂ)) (by fun_prop)
def cw_s (k : Σ _:ℕ, ℕ) : ℝ := if k.1=40 then hc_s k.2 else 0
def KK_s {N} (x : Cfg N) : ℝ := (∑ k∈KS_s, Complex.normSq (∑ i, fv_s k (x i)-cw_s k))/2
lemma KS_s_s {M : Type} [AddCommMonoid M] (b) (h : b<81) (f : (Σ _:ℕ, ℕ)→M) : (∑ k∈KS_s, if k.1=b then f k else 0)=∑ k∈Rg (tri (dF_s b)), f ⟨b,k⟩ := by
  rw [KS_s,Finset.sum_sigma,Finset.sum_eq_single_of_mem b (by simpa) (by simp +contextual)]; /-> ⊢ (∑ s ∈ Rg (tri (dF_s b)), if ⟨b, s⟩.fst = b then f ⟨b, s⟩ else 0) = ∑ k ∈ Rg (tri (dF_s b)), f ⟨b, k⟩ -/ simp
lemma KK_b_s {N} : BC (KK_s (N:=N)) := by
  have k j : BC fun x:Cfg N=>∑ i, fv_s j (x i)-cw_s j := (BC.sum _ fun i=>bcf (at' i (fv_s j))).sub (.const _)
  exact (BC.sum _ fun j=>by simpa only [Complex.star_def,Complex.mul_conj,Complex.ofReal_re] using ((k j).mul (k j).star).re).mul (.const _)
lemma many_s (H : Facts) {N up} (Φ : BN N) (hr : star Φ=Φ) (p : PauliC up Φ) : 0≤∑ a∈Rg nE_s, Ga Φ (et_s a) (ev_s a)+∫ x, KK_s x*Complex.normSq (Φ x) ∂nuN N+(2*∑ a∈Rg nE_s, oc_s a*Sg_s a a)*ip Φ Φ := by
  have f0 := fa0_s H
  --> f0 : nI_s ≤ nE_s ∧ DE_s ≤ D_s ∧ D_s ≤ DM ∧ 0 < L_s ∧ L_s ≤ 20 ∧ L_s ≤ DE_s ∧ 0 < K_s
  have qa a (h : a<nE_s) := (fa1_s H a h).1
  --> qa : ∀ a < nE_s, am_s a < L_s
  have qi := fa2_s H
  --> qi : ∀ i < nI_s, am_s i ≤ 1
  simp only [am_s,df] at qa qi
  --> qa : ∀ a < nE_s, q_s a - 20 + (20 - q_s a) < L_s;  qi : ∀ i < nI_s, q_s i - 20 + (20 - q_s i) ≤ 1
  have qq {a i} (h : a<nE_s) (k : i<nI_s) : q_s a≤40 ∧ q_s i≤40 := by have := qa a h; have := qi i k; /-> this✝ : q_s a - 20 + (20 - q_s a) < L_s;  this : q_s i - 20 + (20 - q_s i) ≤ 1 -/ omega
  have s := sos hr p (Rg nE_s) (Rg nI_s) (Finset.range_mono f0.1) ev_s Sg_s (fun i _ j _=>Sg_e_s i j) (fun a b=>X_s 0 a.1 a.2 b.1 b.2) (fun a b=>X_s 1 a.1 a.2 b.1 b.2) KS_s fv_s cw_s (fun k a=>if k.1=q_s a.1+q_s a.2 then Z_s k.2 a.1 a.2 else 0) ?_ ?_
  rotate_left
  --> ⊢ PSD (Rg 2 ×ˢ Rg nE_s ×ˢ Rg nI_s) fun a b => (if a.1 = b.1 then (if a.1 = 0 then fun a b => X_s 0 a.1 a.2 b.1 b.2 else fun a b => X_s 1 a.1 a.2 b.1 b.2) a.2 b.2 else 0) - (if a.1 = b.1 then 2 else -2) * ∑ k ∈ KS_s, (if k.fst = q_s a.2.1 + q_s a.2.2 then Z_s k.snd a.2.1 a.2.2 else 0) * if k.fst = q_s b.2.1 + q_s b.2.2 then Z_s k.snd b.2.1 b.2.2 else 0
  · refine blocks _ _ (fun a=>q_s a.2.1+q_s a.2.2) (fun a=>2*po_s a.2.1 a.2.2+a.1) (fa10_s H) ?_ ?_ <;> simp only [Finset.mem_product,Finset.mem_range]
    --> ⊢ ∀ (a : ℕ × ℕ × ℕ), a.1 < 2 ∧ a.2.1 < nE_s ∧ a.2.2 < nI_s → q_s a.2.1 + q_s a.2.2 < 81 ∧ 2 * po_s a.2.1 a.2.2 + a.1 < 2 * sz_s (q_s a.2.1 + q_s a.2.2)
    · rintro ⟨u,a,i⟩ ⟨h,k,l⟩; have := qq k l; have := (fa12_s H _ k _ l).1; /-> u a i : ℕ;  h : (u, a, i).1 < 2;  k : (u, a, i).2.1 < nE_s;  l : (u, a, i).2.2 < nI_s;  this✝ : q_s (u, a, i).2.1 ≤ 40 ∧ q_s (u, a, i).2.2 ≤ 40;  this : po_s (u, a, i).2.1 (u, a, i).2.2 < sz_s (q_s (u, a, i).2.1 + q_s (u, a, i).2.2)  ⊢ q_s (u, a, i).2.1 + q_s (u, a, i).2.2 < 81 ∧ 2 * po_s (u, a, i).2.1 (u, a, i).2.2 + (u, a, i).1 < 2 * sz_s (q_s (u, a, i).2.1 + q_s (u, a, i).2.2) -/ omega
    rintro ⟨u,a,i⟩ ⟨h,k,l⟩ ⟨v,b,j⟩ ⟨h',k',l'⟩; simp only at *
    --> u a i : ℕ;  h : u < 2;  k : a < nE_s;  l : i < nI_s;  v b j : ℕ;  h' : v < 2;  k' : b < nE_s
    --> l' : j < nI_s  ⊢ (long)
    have := qq k l; obtain ⟨-,a1,a2,-⟩ := fa12_s H _ k _ l; obtain ⟨-,b1,b2,-⟩ := fa12_s H _ k' _ l'
    --> this : q_s a ≤ 40 ∧ q_s i ≤ 40;  a1 : ea_s (q_s a + q_s i) (po_s a i) = a
    --> a2 : ei_s (q_s a + q_s i) (po_s a i) = i;  b1 : ea_s (q_s b + q_s j) (po_s b j) = b
    --> b2 : ei_s (q_s b + q_s j) (po_s b j) = j  ⊢ (long)
    have d (n w) (h : w<2) : (2*n+w)%2=w ∧ (2*n+w)/2=n := by omega
    simp only [d _ _ h,d _ _ h',ite_zero_mul]; rw [KS_s_s _ (by omega),a1,a2]
    by_cases e : q_s a+q_s i=q_s b+q_s j
    --> e : q_s a + q_s i = q_s b + q_s j  ⊢ (long)
    · simp only [e,b1,b2,GG_s,X_s,if_true]; interval_cases u <;> simp [e]
    --> e : ¬q_s a + q_s i = q_s b + q_s j  ⊢ (long)
    · interval_cases u <;> simp [X_s,e]
  --> ⊢ PSD (Rg nE_s ×ˢ Rg nI_s) fun a b => X_s 0 (a.1, b.2).1 (a.1, b.2).2 (b.1, a.2).1 (b.1, a.2).2 + X_s 1 (a.1, b.2).1 (a.1, b.2).2 (b.1, a.2).1 (b.1, a.2).2
  · refine blocks _ _ (fun a=>q_s a.1+40-q_s a.2) (fun a=>tp_s a.1 a.2) (fa11_s H) ?_ ?_ <;> simp only [Finset.mem_product,Finset.mem_range]
    --> ⊢ ∀ (a : ℕ × ℕ), a.1 < nE_s ∧ a.2 < nI_s → q_s a.1 + 40 - q_s a.2 < 81 ∧ tp_s a.1 a.2 < tz_s (q_s a.1 + 40 - q_s a.2)
    · rintro a ⟨k,l⟩; have := qq k l; /-> a : ℕ × ℕ;  k : a.1 < nE_s;  l : a.2 < nI_s;  this : q_s a.1 ≤ 40 ∧ q_s a.2 ≤ 40 -/ exact ⟨by omega,(fa12_s H _ k _ l).2.2.2.1⟩
    rintro a ⟨k,l⟩ b ⟨k',l'⟩
    --> a : ℕ × ℕ;  k : a.1 < nE_s;  l : a.2 < nI_s;  b : ℕ × ℕ;  k' : b.1 < nE_s;  l' : b.2 < nI_s  ⊢ (long)
    have := qq k l; have := qq k' l'; obtain ⟨-,-,-,-,a1,a2⟩ := fa12_s H _ k _ l; obtain ⟨-,-,-,-,b1,b2⟩ := fa12_s H _ k' _ l'
    --> this✝ : q_s a.1 ≤ 40 ∧ q_s a.2 ≤ 40;  this : q_s b.1 ≤ 40 ∧ q_s b.2 ≤ 40
    --> a1 : ta_s (q_s a.1 + 40 - q_s a.2) (tp_s a.1 a.2) = a.1
    --> a2 : ti_s (q_s a.1 + 40 - q_s a.2) (tp_s a.1 a.2) = a.2
    --> b1 : ta_s (q_s b.1 + 40 - q_s b.2) (tp_s b.1 b.2) = b.1
    --> b2 : ti_s (q_s b.1 + 40 - q_s b.2) (tp_s b.1 b.2) = b.2  ⊢ (long)
    rw [a1,a2]; unfold X_s; split_ifs with e f <;> try omega
    --> e : q_s a.1 + q_s b.2 = q_s b.1 + q_s a.2;  f : q_s a.1 + 40 - q_s a.2 = q_s b.1 + 40 - q_s b.2
    --> ⊢ Xx_s 0 a.1 b.2 b.1 a.2 + Xx_s 1 a.1 b.2 b.1 a.2 = Xx_s 0 a.1 (ti_s (q_s a.1 + 40 - q_s a.2) (tp_s b.1 b.2)) (ta_s (q_s a.1 + 40 - q_s a.2) (tp_s b.1 b.2)) a.2 + Xx_s 1 a.1 (ti_s (q_s a.1 + 40 - q_s a.2) (tp_s b.1 b.2)) (ta_s (q_s a.1 + 40 - q_s a.2) (tp_s b.1 b.2)) a.2
    rw [f,b1,b2]; /-> e : ¬q_s a.1 + q_s b.2 = q_s b.1 + q_s a.2;  h✝ : ¬q_s a.1 + 40 - q_s a.2 = q_s b.1 + 40 - q_s b.2  ⊢ 0 + 0 = 0 -/ simp
  have e1 : (∑ k∈KS_s, ip ((∑ i, at' i (fv_s k))*Φ-cw_s k•Φ) ((∑ i, at' i (fv_s k))*Φ-cw_s k•Φ))/2=∫ x, KK_s x*Complex.normSq (Φ x) ∂nuN N := by
    simp only [ip_ap]; rw [←map_sum,II_ap,←integral_div]; refine congrArg _ (funext fun x=>?_)
    --> x : Cfg N
    --> ⊢ ((∑ x ∈ KS_s, star ((∑ i, at' i (fv_s x)) * Φ - cw_s x • Φ) * ((∑ i, at' i (fv_s x)) * Φ - cw_s x • Φ)) x).re / 2 = KK_s x * Complex.normSq (Φ x)
    rw [KK_s,div_mul_eq_mul_div,Finset.sum_mul KS_s,BoundedContinuousFunction.sum_apply,Complex.re_sum]; refine congrArg (·/(2:ℝ)) ?_; sc _ _
    --> x✝ : (_ : ℕ) × ℕ;  a✝ : x✝ ∈ KS_s
    --> ⊢ ((star ((∑ i, at' i (fv_s x✝)) * Φ - cw_s x✝ • Φ) * ((∑ i, at' i (fv_s x✝)) * Φ - cw_s x✝ • Φ)) x).re = Complex.normSq (∑ i, (fv_s x✝) (x i) - ↑(cw_s x✝)) * Complex.normSq (Φ x)
    rw [BoundedContinuousFunction.mul_apply,BoundedContinuousFunction.star_apply,Complex.star_def,←Complex.normSq_eq_conj_mul_self,Complex.ofReal_re,←map_mul]; congr 1; /-> ⊢ ((∑ i, at' i (fv_s x✝)) * Φ - cw_s x✝ • Φ) x = (∑ i, (fv_s x✝) (x i) - ↑(cw_s x✝)) * Φ x -/ simp [sub_mul]
  obtain ⟨g,hg⟩ : ∃ g : ℕ→ℕ→B1, ∀ a i, ∑ k∈KS_s, (if k.1=q_s a+q_s i then Z_s k.2 a i else 0)•fv_s k=g a i := ⟨_,fun _ _=>rfl⟩
  have G {a i} (h : a<nE_s) (k : i<nI_s) (c d) (e : c=a∧d=i∨c=i∧d=a) x : g a i x*conj (ev_s d x)=Zm (q_s c-20) x*((ww x*(om x*ev (DE_s+L_s-am_s c) (cnv (dF_s (q_s a+q_s i)+2*jz_s c d) (cnv (dF_s (q_s a+q_s i)) (gz_s a i) (2*jz_s c d+1) (Rho (jz_s c d))) (DE_s-am_s d) (P_s d)) x):ℝ):ℂ) := by
    have := qa a h; have := qi i k
    --> this✝ : q_s a - 20 + (20 - q_s a) < L_s;  this : q_s i - 20 + (20 - q_s i) ≤ 1
    have : g a i x=Zm ((q_s a+q_s i:ℕ)-40) x*((om x*ev (dF_s (q_s a+q_s i)) (gz_s a i) x:ℝ):ℂ) := by
      rw [←hg]; simp only [ite_smul,zero_smul]; rw [KS_s_s _ (by omega)]; unfold gz_s; simp [ev_sum,ev_mul,Finset.mul_sum,fv_s]; sc; /-> x✝ : x✝¹ ∈ Rg (tri (dF_s (q_s a + q_s i)))  ⊢ ↑(Z_s x✝¹ a i) * (Zm (↑(q_s a) + ↑(q_s i) - 40) x * (↑(om x) * ↑(ev (dF_s (q_s a + q_s i)) (F_s (q_s a + q_s i) x✝¹) x))) = Zm (↑(q_s a) + ↑(q_s i) - 40) x * (↑(om x) * (↑(Z_s x✝¹ a i) * ↑(ev (dF_s (q_s a + q_s i)) (F_s (q_s a + q_s i) x✝¹) x))) -/ ring
    have z := Zm_m ((q_s a+q_s i:ℕ)-40) (-(q_s d-20)) (q_s c-20) (jz_s c d) x (by grind) (by simp only [jz_s,am_s,df_e]; /-> ⊢ ((↑(q_s c + q_s d) - ↑40).natAbs + (↑(q_s d) - ↑20).natAbs - (↑(q_s c) - ↑20).natAbs) / 2 = ((↑(q_s a + q_s i) - 40).natAbs + (-(↑(q_s d) - 20)).natAbs - (↑(q_s c) - 20).natAbs) / 2 -/ rcases e with ⟨rfl,rfl⟩|⟨rfl,rfl⟩ <;> omega)
    --> z : Zm (↑(q_s a + q_s i) - 40) x * Zm (-(↑(q_s d) - 20)) x = Zm (↑(q_s c) - 20) x * ↑(rr x) ^ jz_s c d
    rw [this,ev_cnv _ _ _ _ _ _ (by simp only [jz_s,am_s,dF_s,df]; rcases e with ⟨rfl,rfl⟩|⟨rfl,rfl⟩ <;> omega),ev_cnv _ _ _ _ _ _ (by omega),ev_Rho]
    --> ⊢ Zm (↑(q_s a + q_s i) - 40) x * ↑(om x * ev (dF_s (q_s a + q_s i)) (gz_s a i) x) * (starRingEnd ℂ) ((ev_s d) x) = Zm (↑(q_s c) - 20) x * ↑(ww x * (om x * (ev (dF_s (q_s a + q_s i)) (gz_s a i) x * rr x ^ jz_s c d * ev (DE_s - am_s d) (P_s d) x)))
    simp only [ev_s,BC.b_ap,map_mul,Zm_cj,Complex.conj_ofReal,pv_s]; rw [mul_mul_mul_comm,z]; push_cast; /-> ⊢ Zm (↑(q_s c) - 20) x * ↑(rr x) ^ jz_s c d * (↑(om x) * ↑(ev (dF_s (q_s a + q_s i)) (gz_s a i) x) * (↑(ww x) * ↑(ev (DE_s - am_s d) (P_s d) x))) = Zm (↑(q_s c) - 20) x * (↑(ww x) * (↑(om x) * (↑(ev (dF_s (q_s a + q_s i)) (gz_s a i) x) * ↑(rr x) ^ jz_s c d * ↑(ev (DE_s - am_s d) (P_s d) x)))) -/ ring
  have Z a (h : a∈Rg nE_s) : zw_s a=(2:ℝ)•(∑ i∈Rg nI_s, g a i*star (ev_s i)-if a<nI_s then ∑ b∈Rg nE_s, g b a*star (ev_s b) else 0) := by
    ext x; have u i (k : i∈Rg nI_s) := G (mr h) (mr k) a i (by simp) x
    --> x : Space
    --> u : ∀ i ∈ Rg nI_s, (g a i) x * (starRingEnd ℂ) ((ev_s i) x) = Zm (↑(q_s a) - 20) x * ↑(ww x * (om x * ev (DE_s + L_s - am_s a) (cnv (dF_s (q_s a + q_s i) + 2 * jz_s a i) (cnv (dF_s (q_s a + q_s i)) (gz_s a i) (2 * jz_s a i + 1) (Rho (jz_s a i))) (DE_s - am_s i) (P_s i)) x))
    --> ⊢ (zw_s a) x = (2 • …) x
    simp only [zw_s,BC.b_ap,zv_s,funext (ze_s_eq a)]; unfold ze_sr; split_ifs with k
    --> k : a < nI_s  ⊢ (long)
    · have v b (l : b∈Rg nE_s) := G (mr l) k a b (by simp) x
      --> v : ∀ b ∈ Rg nE_s, (g b a) x * (starRingEnd ℂ) ((ev_s b) x) = Zm (↑(q_s a) - 20) x * ↑(ww x * (om x * ev (DE_s + L_s - am_s a) (cnv (dF_s (q_s b + q_s a) + 2 * jz_s a b) (cnv (dF_s (q_s b + q_s a)) (gz_s b a) (2 * jz_s a b + 1) (Rho (jz_s a b))) (DE_s - am_s b) (P_s b)) x))
      --> ⊢ (long)
      simp only [BoundedContinuousFunction.smul_apply,BoundedContinuousFunction.sub_apply,BoundedContinuousFunction.sum_apply,BoundedContinuousFunction.mul_apply,BoundedContinuousFunction.star_apply,Complex.star_def]
      rw [Finset.sum_congr rfl u,Finset.sum_congr rfl v,ev_sub,ev_mul,ev_mul,ev_sum,ev_sum]; push_cast; simp only [←Finset.mul_sum,Complex.real_smul]; unfold cnv g1_s g2_s; push_cast; ring
    --> k : ¬a < nI_s
    --> ⊢ Zm (↑(q_s a) - 20) x * ↑(ww x * (om x * ev (DE_s + L_s - am_s a) (fun t => (2 * ∑ i ∈ Rg nI_s, ∑ r ∈ Rg (tri (dF_s (q_s a + q_s i) + 2 * jz_s a i)), if bb r ≤ bb t ∧ cc r ≤ cc t ∧ dg t < dg r + (DE_s - am_s i) then g1_s a i r * P_s i (ix (bb t - bb r) (cc t - cc r)) else 0) - 0) x)) = (2 • (… - 0)) x
    · simp only [sub_zero,BoundedContinuousFunction.smul_apply,BoundedContinuousFunction.sum_apply,BoundedContinuousFunction.mul_apply,BoundedContinuousFunction.star_apply,Complex.star_def]
      --> ⊢ Zm (↑(q_s a) - 20) x * ↑(ww x * (om x * ev (DE_s + L_s - am_s a) (fun t => 2 * …) x)) = 2 • ∑ i ∈ Rg nI_s, (g a i) x * (starRingEnd ℂ) ((ev_s i) x)
      rw [Finset.sum_congr rfl u,ev_mul,ev_sum]; push_cast; simp only [←Finset.mul_sum,Complex.real_smul]; unfold cnv g1_s; push_cast; ring
  have R (f : ℕ→ℝ) : (∑ a∈Rg nE_s, if a<nI_s then f a else 0)=∑ a∈Rg nI_s, f a := by rw [←Finset.sum_filter]; congr 1; ext; simp; /-> ⊢ a✝ < nI_s → a✝ < nE_s -/ omega
  have e2 : 2*∑ a∈Rg nE_s×ˢRg nI_s, (Ga Φ (g a.1 a.2*star (ev_s a.2)) (ev_s a.1)-Ga Φ (g a.1 a.2*star (ev_s a.1)) (ev_s a.2))=∑ a∈Rg nE_s, Ga Φ (zw_s a) (ev_s a) := by
    rw [Finset.sum_sub_distrib,Finset.sum_product,Finset.sum_product_right,←R,←Finset.sum_sub_distrib,Finset.mul_sum]; sc a h; rw [Z a h]; /-> a : ℕ;  h : a ∈ Rg nE_s  ⊢ 2 * (∑ y ∈ Rg nI_s, ((Ga Φ) (g (a, y).1 (a, y).2 * star (ev_s (a, y).2))) (ev_s (a, y).1) - if a < nI_s then ∑ x ∈ Rg nE_s, ((Ga Φ) (g (x, a).1 (x, a).2 * star (ev_s (x, a).1))) (ev_s (x, a).2) else 0) = ((Ga Φ) (2 • (∑ i ∈ Rg nI_s, g a i * star (ev_s i) - if a < nI_s then ∑ b ∈ Rg nE_s, g b a * star (ev_s b) else 0))) (ev_s a) -/ split_ifs <;> simp
  simp only [hg] at s; rw [e1,e2] at s
  --> s : 0 ≤ ∫ (x : Cfg N), KK_s x * Complex.normSq (Φ x) ∂nuN N + ∑ a ∈ Rg nE_s, ((Ga Φ) (zw_s a)) (ev_s a) + ∑ a ∈ Rg nE_s ×ˢ Rg nI_s, ∑ b ∈ Rg nE_s ×ˢ Rg nI_s, (Sg_s a.2 b.2 * (2 * X_s 0 a.1 a.2 b.1 b.2 + X_s 1 a.1 a.2 b.1 b.2) * ((Ga Φ) (ev_s a.1)) (ev_s b.1) + Sg_s a.1 b.1 * X_s 1 a.1 a.2 b.1 b.2 * ((Ga Φ) (ev_s a.2)) (ev_s b.2))
  have e3 : ∑ a∈Rg nE_s, ∑ b∈Rg nE_s, Mb_s a b*Ga Φ (ev_s b) (ev_s a)=∑ a∈Rg nE_s×ˢRg nI_s, ∑ b∈Rg nE_s×ˢRg nI_s, (Sg_s a.2 b.2*(2*X_s 0 a.1 a.2 b.1 b.2+X_s 1 a.1 a.2 b.1 b.2)*Ga Φ (ev_s a.1) (ev_s b.1)+Sg_s a.1 b.1*X_s 1 a.1 a.2 b.1 b.2*Ga Φ (ev_s a.2) (ev_s b.2))-∑ a∈Rg nE_s, oc_s a*Ga Φ (ev_s a) (ev_s a) := by
    simp only [Mb_s,sub_mul,add_mul,Finset.sum_add_distrib,Finset.sum_sub_distrib]; congr 1; congr 1
    --> ⊢ ∑ x ∈ Rg nE_s, ∑ x_1 ∈ Rg nE_s, (∑ i ∈ Rg nI_s, ∑ j ∈ Rg nI_s, Sg_s i j * (2 * X_s 0 x i x_1 j + X_s 1 x i x_1 j)) * ((Ga Φ) (ev_s x_1)) (ev_s x) = ∑ x ∈ Rg nE_s ×ˢ Rg nI_s, ∑ x_1 ∈ Rg nE_s ×ˢ Rg nI_s, Sg_s x.2 x_1.2 * (2 * X_s 0 x.1 x.2 x_1.1 x_1.2 + X_s 1 x.1 x.2 x_1.1 x_1.2) * ((Ga Φ) (ev_s x.1)) (ev_s x_1.1)
    · simp only [Finset.sum_product,Finset.sum_mul]; sc a _; rw [Finset.sum_comm]; /-> a : ℕ;  a✝ : a ∈ Rg nE_s  ⊢ ∑ y ∈ Rg nI_s, ∑ x ∈ Rg nE_s, ∑ i ∈ Rg nI_s, Sg_s y i * (2 * X_s 0 a y x i + X_s 1 a y x i) * ((Ga Φ) (ev_s x)) (ev_s a) = ∑ x ∈ Rg nI_s, ∑ x_1 ∈ Rg nE_s, ∑ x_2 ∈ Rg nI_s, Sg_s x x_2 * (2 * X_s 0 a x x_1 x_2 + X_s 1 a x x_1 x_2) * ((Ga Φ) (ev_s a)) (ev_s x_1) -/ simp only [Ga_c Φ (ev_s a)]
    --> ⊢ ∑ x ∈ Rg nE_s, ∑ x_1 ∈ Rg nE_s, (if x < nI_s ∧ x_1 < nI_s then ∑ c ∈ Rg nE_s, ∑ d ∈ Rg nE_s, Sg_s c d * X_s 1 c x d x_1 else 0) * ((Ga Φ) (ev_s x_1)) (ev_s x) = ∑ x ∈ Rg nE_s ×ˢ Rg nI_s, ∑ x_1 ∈ Rg nE_s ×ˢ Rg nI_s, Sg_s x.1 x_1.1 * X_s 1 x.1 x.2 x_1.1 x_1.2 * ((Ga Φ) (ev_s x.2)) (ev_s x_1.2)
    · simp only [ite_and,ite_mul,zero_mul,Finset.sum_ite_irrel,Finset.sum_const_zero,R,Finset.sum_product_right,Finset.sum_mul]; sc a _; rw [Finset.sum_comm]; /-> a : ℕ;  a✝ : a ∈ Rg nI_s  ⊢ ∑ y ∈ Rg nE_s, ∑ x ∈ Rg nI_s, ∑ i ∈ Rg nE_s, Sg_s y i * X_s 1 y a i x * ((Ga Φ) (ev_s x)) (ev_s a) = ∑ x ∈ Rg nE_s, ∑ x_1 ∈ Rg nI_s, ∑ x_2 ∈ Rg nE_s, Sg_s x x_2 * X_s 1 x a x_2 x_1 * ((Ga Φ) (ev_s a)) (ev_s x_1) -/ simp only [Ga_c Φ (ev_s a)]
    --> ⊢ ∑ x ∈ Rg nE_s, ∑ x_1 ∈ Rg nE_s, (if x = x_1 then oc_s x else 0) * ((Ga Φ) (ev_s x_1)) (ev_s x) = …
    · sc a h; /-> a : ℕ;  h : a ∈ Rg nE_s  ⊢ ∑ x ∈ Rg nE_s, (if a = x then oc_s a else 0) * ((Ga Φ) (ev_s x)) (ev_s a) = oc_s a * ((Ga Φ) (ev_s a)) (ev_s a) -/ simp [mr h]
  have e4 : ∑ a∈Rg nE_s, oc_s a*Ga Φ (ev_s a) (ev_s a)≤(2*∑ a∈Rg nE_s, oc_s a*Sg_s a a)*ip Φ Φ := by
    rw [Finset.mul_sum,Finset.sum_mul]; /-> ⊢ ∑ a ∈ Rg nE_s, oc_s a * ((Ga Φ) (ev_s a)) (ev_s a) ≤ ∑ i ∈ Rg nE_s, 2 * (oc_s i * Sg_s i i) * (ip Φ) Φ -/ exact Finset.sum_le_sum fun a h=>(mul_le_mul_of_nonneg_left (pauli1 p _ (Sg_e_s a a)) (fa1_s H a (mr h)).2).trans_eq (by ring)
  simp only [et_s,map_add,map_sum,map_smul,LinearMap.add_apply,LinearMap.sum_apply,LinearMap.smul_apply,smul_eq_mul,Finset.sum_add_distrib]; /-> ⊢ 0 ≤ ∑ x ∈ Rg nE_s, ((Ga Φ) (zw_s x)) (ev_s x) + ∑ x ∈ Rg nE_s, ∑ x_1 ∈ Rg nE_s, Mb_s x x_1 * ((Ga Φ) (ev_s x_1)) (ev_s x) + … + … -/ linarith
lemma bd_s (H : Facts) (N up : ℕ) (hN : Ne_s=N) : Bd N up tau_s nuc_s En_s := by
  refine assemble up _ _ _ _ _ et_s ev_s V_s V_b_s KK_s KK_b_s (one_s H) (many_s H) fun x hx=>?_
  --> x : Cfg N;  hx : ∀ (i j : Fin N), i ≠ j → x i ≠ x j
  --> ⊢ KK_s x + ∑ i, V_s (x i) + 2 * ∑ a ∈ Rg nE_s, oc_s a * Sg_s a a + En_s ≤ Vee x
  have k := kern x L_s (fa0_s H).2.2.2.2.1 pk_s F_s (fa3_s H)
  --> k : ∑ b ∈ Rg 81, ∑ k ∈ Rg (tri (L_s - df b 40)), Complex.normSq (∑ a, Zm (↑b - 40) (x a) * ↑(om (x a) * ev (L_s - df b 40) (F_s b k) (x a))) ≤ ∑ a, ∑ c, om (x a) * om (x c) * ∑ n ∈ Rg L_s, pk_s n * dotS (x a) (x c) ^ n
  rw [half _ fun i j=>by rw [dotS_c,mul_comm (om _)]] at k
  --> k : … ≤ 2 * ∑ i, ∑ j < i, om (x i) * om (x j) * ∑ n ∈ Rg L_s, pk_s n * dotS (x i) (x j) ^ n + ∑ i, om (x i) * om (x i) * ∑ n ∈ Rg L_s, pk_s n * dotS (x i) (x i) ^ n
  have v : ∑ i, ∑ j∈Finset.Iio i, om (x i)*om (x j)*∑ n∈Rg L_s, pk_s n*dotS (x i) (x j)^n≤Vee x := Finset.sum_le_sum fun i _=>Finset.sum_le_sum fun j h=>by
    --> i : Fin N;  x✝ : i ∈ Finset.univ;  j : Fin N;  h : j ∈ Finset.Iio i
    --> ⊢ om (x i) * om (x j) * ∑ n ∈ Rg L_s, pk_s n * dotS (x i) (x j) ^ n ≤ 1 / ‖x i - x j‖
    have d := norm_sub_pos_iff.2 (hx i j (Finset.mem_Iio.1 h).ne')
    --> d : 0 < ‖x i - x j‖
    have e := dotS_e (x i) (x j); have := om_pos (x i); have := om_pos (x j)
    --> e : 2 - 2 * dotS (x i) (x j) = (om (x i) * om (x j) * ‖x i - x j‖) ^ 2;  this✝ : 0 < om (x i)
    --> this : 0 < om (x j)
    obtain ⟨n,hn,-,w1,-,w⟩ := cell H (w:=dotS (x i) (x j)+1) (by linarith [dotS_l (x i) (x j)]) (by nlinarith [sq_nonneg (om (x i)*om (x j)*‖x i-x j‖)])
    --> n : ℕ;  hn : n < NC;  w1 : wl n ≤ dotS (x i) (x j) + 1;  w : |dotS (x i) (x j) + 1 - wm n| ≤ 1 / ↑NC
    have u := le_of_abs_le (up_n_s H 2 w)
    --> u : up_s 2 (dotS (x i) (x j) + 1 - 1) - cv_s 2 n ≤ cr_s 2 n
    rw [show up_s 2 (dotS (x i) (x j)+1-1)=∑ n∈Rg L_s, pk_s n*dotS (x i) (x j)^n from Finset.sum_congr rfl fun c h=>by simp [uc_s,mr h]] at u
    --> u : ∑ n ∈ Rg L_s, pk_s n * dotS (x i) (x j) ^ n - cv_s 2 n ≤ cr_s 2 n
    generalize ∑ n∈Rg L_s, pk_s n*dotS (x i) (x j)^n=s at *
    --> s : ℝ;  u : s - cv_s 2 n ≤ cr_s 2 n  ⊢ om (x i) * om (x j) * s ≤ 1 / ‖x i - x j‖
    rw [le_div_iff₀ d]; by_cases z : s≤0; nlinarith [(by positivity : 0<om (x i)*om (x j)*‖x i-x j‖)]
    --> z : ¬s ≤ 0  ⊢ om (x i) * om (x j) * s * ‖x i - x j‖ ≤ 1
    rw [mul_right_comm,mul_comm]
    --> ⊢ s * (om (x i) * om (x j) * ‖x i - x j‖) ≤ 1
    exact (mul_le_mul (by linarith) (Real.le_sqrt_of_sq_le (by linarith)) (by positivity) (by linarith)).trans (fa4_s H n hn)
  simp only [dotS_s,one_pow,mul_one,←sq,om_sq,←Finset.sum_mul] at k
  --> k : … ≤ … + (∑ i, ww (x i)) * ∑ x ∈ Rg L_s, pk_s x
  have e j : Complex.normSq (∑ i, fv_s j (x i)-cw_s j)=Complex.normSq (∑ i, fv_s j (x i))+if j.1=40 then hc_s j.2^2-2*(hc_s j.2*(∑ i, fv_s j (x i)).re) else 0 := by
    generalize ∑ i, fv_s j (x i)=z; unfold cw_s; split_ifs <;> simp [Complex.normSq_apply]; /-> z : ℂ;  h✝ : j.fst = 40  ⊢ (z.re - hc_s j.snd) * (z.re - hc_s j.snd) + z.im * z.im = z.re * z.re + z.im * z.im + (hc_s j.snd ^ 2 - 2 * (hc_s j.snd * z.re)) -/ ring
  have f : ∑ k∈Rg (tri (dF_s 40)), hc_s k*(∑ i, fv_s ⟨40,k⟩ (x i)).re=∑ i, om (x i)*ev L_s H_s (x i) := by
    unfold H_s; simp only [ev_sum,ev_mul]; rw [sw]; /-> ⊢ … = ∑ a ∈ Rg (tri (dF_s 40)), hc_s a * ∑ i, om (x i) * ev L_s (F_s 40 a) (x i) -/ simp [fv_s,Zm,dF_s,df]
  simp only [KK_s,e,V_s,Finset.sum_add_distrib]; rw [KS_s_s 40 (by omega),KS_s,Finset.sum_sigma]
  --> ⊢ (∑ a ∈ Rg 81, ∑ s ∈ Rg (tri (dF_s a)), Complex.normSq (∑ i, (fv_s ⟨a, s⟩) (x i)) + ∑ k ∈ Rg (tri (dF_s 40)), (hc_s ⟨40, k⟩.snd ^ 2 - 2 * (hc_s ⟨40, k⟩.snd * (∑ i, (fv_s ⟨40, k⟩) (x i)).re))) / 2 + (∑ x_1, (om (x x_1) * ev L_s H_s (x x_1) - p1_s / 2 * ww (x x_1)) + ∑ x, nuu_s) + … + En_s ≤ Vee x
  simp only [Finset.sum_sub_distrib,←Finset.mul_sum,f,En_s,hN,p1_s,Finset.sum_const,Finset.card_univ,Fintype.card_fin,nsmul_eq_mul]
  --> ⊢ (… + (∑ x ∈ Rg (tri (dF_s 40)), hc_s x ^ 2 - 2 * ∑ i, om (x i) * ev L_s H_s (x i))) / 2 + (∑ i, om (x i) * ev L_s H_s (x i) - (∑ n ∈ Rg L_s, pk_s n) / 2 * ∑ i, ww (x i) + ↑N * nuu_s) + … + (-↑N * nuu_s - (∑ x ∈ Rg (tri (dF_s 40)), hc_s x ^ 2) / 2 - 2 * ∑ a ∈ Rg nE_s, oc_s a * Sg_s a a) ≤ Vee x
  simp only [fv_s,BC.b_ap,dF_s]; /-> ⊢ (∑ a ∈ Rg 81, ∑ s ∈ Rg (tri (L_s - df a 40)), Complex.normSq (∑ i, Zm (↑a - 40) (x i) * ↑(om (x i) * ev (L_s - df a 40) (F_s a s) (x i))) + (∑ x ∈ Rg (tri (L_s - df 40 40)), hc_s x ^ 2 - …)) / 2 + … + … + (-↑N * nuu_s - (∑ x ∈ Rg (tri (L_s - df 40 40)), hc_s x ^ 2) / 2 - …) ≤ Vee x -/ linarith
end
end

open Numerics in
lemma both (H : Facts) : 0.3178 ≤ quantity ∧ quantity ≤ 0.3457 := by
  obtain ⟨nn,nc,nm,ns,tn,tc,tm,ts⟩ := ff0 H
  --> nn : nn_n = 1;  nc : nn_c = 1;  nm : nn_m = 2;  ns : nn_s = 2;  tn : 0 < tau_n;  tc : 0 < tau_c
  --> tm : 0 < tau_m;  ts : 0 < tau_s
  obtain ⟨c2,c3,c4⟩ := ff2 H
  --> c2 : Emax < En_m * tau_m + 60 / 0.3178;  c3 : 0 ≤ En_s * tau_s + 60 / 0.17;  c4 : Emax < 0
  have bm : Bd 16 8 (1/0.3178) (dia 0 1) (En_m*tau_m*0.3178) :=
    Bd.dia (z:= -0.25) (w:= -0.25+0.3178*tau_m) (τ:=tau_m) (E:=En_m) ((bd_m H 16 8 (by simp [Ne_m])).same (by simp [nuc_m,nm,List.range_succ,dia,Zn_m,zn_m])) (a:=(0.3178*tau_m)⁻¹) (by positivity) (by field_simp; ring) (by field_simp) (by field_simp)
  have bs : Bd 16 8 (1/0.17) (dia 0 1) (En_s*tau_s*0.17) :=
    Bd.dia (z:= -0.25) (w:= -0.25+0.17*tau_s) (τ:=tau_s) (E:=En_s) ((bd_s H 16 8 (by simp [Ne_s])).same (by simp [nuc_s,ns,List.range_succ,dia,Zn_s,zn_s])) (a:=(0.17*tau_s)⁻¹) (by positivity) (by field_simp; ring) (by field_simp) (by field_simp)
  exact final (by norm_num) (by norm_num) (by norm_num) bs bm (Bd.atom ((bd_n H 10 5 (by simp [Ne_n])).same (by simp [nuc_n,nn,Zn_n,zn_n])) tn) (Bd.atom ((bd_c H 6 3 (by simp [Ne_c])).same (by simp [nuc_c,nc,Zn_c,zn_c])) tc)
    (fun E h=>hf H 0 (by omega) (h.same (by simp [hZ,hz,Vn,ax0]))) (fun E h=>hf H 1 (by omega) (h.same (by simp [hZ,hz,Vn,ax0])))
    (fun E h=>hf H 2 (by omega) (h.same (by simp [hZ,hz,dia]))) (ff1 H) c2 c3 c4 (by norm_num)
theorem main : Facts → Claim (0.3178) ∧ ¬Claim (0.345700001) :=
  fun H=>⟨(both H).1,fun h=>absurd (le_trans h (both H).2) (by norm_num)⟩
```
